# An excited level of the stadium billiard: bounds proved in Lean

## Problem

I want a rigorous lower bound on the 15th energy level, counted from the lowest with multiplicity, of a particle in Bunimovich's stadium. The stadium is a square of side 2 with half-discs of radius 1 on two opposite sides, and it has hard walls. The Hamiltonian is −∇², in units where ħ²/2m = 1. The classical motion is chaotic, which has made these levels a standard test of theories of quantum chaos. The known value, from my own finite-element calculation, is 34.53599257.

Please use the Lehmann–Maehly method, in Goerisch's form if you like, and give the tightest bound that you can get from it.

## Result

The exact value is 34.53599257228300909740800094729722904329438343928234031015985214308434596506024… The proved lower and upper bounds agree to 2190 decimal places. The bounds differ by 1.6e-2192 of the upper one. The known value quoted above is only approximate. The proof may go beyond the method asked for, which alone could give a much weaker bound.

## The claim in Lean 4

```lean
import Mathlib

open MeasureTheory

abbrev Space := EuclideanSpace ℝ (Fin 2)

/-- Which level is meant. The ground state is the first. -/
abbrev level : ℕ := 15

/-- Half the length of the straight sides. -/
noncomputable def halfLength : ℝ := 1

/-- The square of the gradient of `ψ` at `x`. -/
noncomputable def gradSq (ψ : Space → ℝ) (x : Space) : ℝ :=
  ∑ k, fderiv ℝ ψ x (EuclideanSpace.single k 1) ^ 2

/-- `ψ` is a smooth wavefunction that vanishes outside `region` and near its walls. -/
def IsState (region : Set Space) (ψ : Space → ℝ) : Prop :=
  ContDiff ℝ (⊤ : ℕ∞) ψ ∧ HasCompactSupport ψ ∧ tsupport ψ ⊆ region

/-- A rectangle with a half-disc of radius 1 at each end. -/
def stadium : Set Space :=
  {x | (max (|x 0| - halfLength) 0) ^ 2 + x 1 ^ 2 < 1}

/-- Any `level` states have a combination whose energy is at least `bound`. By the min–max
principle, this says that eigenvalue number `level` is at least `bound`. -/
def Claim (bound : ℝ) : Prop :=
  ∀ φ : Fin level → Space → ℝ, (∀ i, IsState stadium (φ i)) →
    ∃ c : Fin level → ℝ, c ≠ 0 ∧
      let ψ : Space → ℝ := fun x => ∑ i, c i * φ i x
      bound * ∫ x, ψ x ^ 2 ≤ ∫ x, gradSq ψ x
```

## Numerical facts

These assertions were checked in ball arithmetic. The proof assumes them, as the proposition `Facts` about exact real numbers, with their definitions in the namespace `Numerics`. A body of `...` stands for an array in the certificate.

```python
# Written by solver/run.sh.  solver/README.md explains the argument.
bits = 10240
hl = 1 / 1  # half the length of the straight sides
hh = real(1)  # the height of the four singular centres; they are the junctions unless the stadium is a disc

# chop(x, big) is x.  Its only use is to make the checker forget digits that don't matter, which saves time.
def chop(x: Real, big: Real) -> Real:
    return x + big - big
def two(k: Nat) -> Real:
    return real(2) ** (k - 1000000) * 0.5 ** (1000000 - k)
@table(17)
def step(k: Nat) -> Real:
    return 0.5 ** (2 ** k)
def nearby(x: Real, k: Nat) -> Real:  # a power of two near x <= 1
    return 1 if k == 0 else step(k - 1) * nearby(x / step(k - 1), k - 1) if x < step(k - 1) else nearby(x, k - 1)
def sg(k: Nat) -> Real:
    return 1 if k % 2 == 0 else -1

# Long numbers are stored as 64-bit words.
def word(k: Nat) -> Nat: ...
def wordStart(k: Nat) -> Nat: ...
def wordScale(k: Nat) -> Nat: ...
def number(k: Nat) -> Real:
    return sg(wordScale(k)) * sum(word(wordStart(k) + j) * two(wordScale(k) // 2 + 64 * j) for j in range(wordStart(k + 1) - wordStart(k)))

# Quadrature rules on [-a, a].  ruleErr bounds the error for functions that are analytic and at most 1 in the unit disc.
def rules() -> Nat: ...
def maxHalf() -> Nat: ...
def maxRoot() -> Nat: ...
def ruleA(r: Nat) -> Real: ...
def ruleHalf(r: Nat) -> Nat: ...
def ruleRoot(r: Nat) -> Nat: ...
def rulePos(r: Nat) -> Nat: ...
@table(rules(), maxHalf())
def ruleX(r: Nat, k: Nat) -> Real:
    return number(rulePos(r) + 2 * k) if k < ruleHalf(r) else 0
@table(rules(), maxHalf())
def ruleW(r: Nat, k: Nat) -> Real:
    return number(rulePos(r) + 2 * k + 1) if k < ruleHalf(r) else 0
assert all(0 < ruleA(r) and ruleA(r) < 1 and all(abs(ruleX(r, k)) <= ruleA(r) for k in range(ruleHalf(r))) for r in range(rules()))
def momentErr(r: Nat) -> Real:
    @table(ruleRoot(r), ruleHalf(r))
    def low(n: Nat, k: Nat) -> Real:
        return ruleX(r, k) ** (2 * n)
    def part(b: Nat) -> Real:
        @table(ruleHalf(r))
        def high(k: Nat) -> Real:
            return chop(ruleW(r, k) * ruleX(r, k) ** (2 * (ruleRoot(r) * b)), 1)
        return sum(2 * abs(ruleA(r) ** (2 * (ruleRoot(r) * b + n) + 1) / (2 * (ruleRoot(r) * b + n) + 1) - sum(high(k) * low(n, k) for k in range(ruleHalf(r)))) for n in range(ruleRoot(r)))
    return sum(part(b) for b in range(ruleRoot(r)))
@table(rules())
def ruleErr(r: Nat) -> Real:
    return momentErr(r) + (2 + 2 * sum(abs(ruleW(r, k)) for k in range(ruleHalf(r)))) * (ruleA(r) ** (2 * (ruleRoot(r) * ruleRoot(r))) / (1 - ruleA(r)))

# gam(n, m) is the coefficient of d^m in 1 / ((1 + d) ... (n + d)).
def gamRows() -> Nat: ...
def gamCols() -> Nat: ...
@table(gamRows(), gamCols())
def gam(n: Nat, m: Nat) -> Real:
    return (real(1) if m == 0 else 0) if n == 0 else (gam(n - 1, m) - (0 if m == 0 else gam(n, m - 1))) / n

# A quarter of the wall.  Side 0 is straight, side 1 is the arc, and t is the distance along it from the junction.
def sideLen(e: Nat) -> Real:
    return hl if e == 0 else pi / 2
def wallX(e: Nat, t: Real) -> Real:
    return hl - t if e == 0 else hl + sin(t)
def wallY(e: Nat, t: Real) -> Real:
    return 1 if e == 0 else cos(t)
def slope(e: Nat, t: Real) -> Real:
    return pi if e == 0 else -t
def reach(e: Nat, radius: Real) -> Real:
    return radius if e == 0 else exp(radius) - 1

# Coordinates about source q.  Sources 0 to 3 are the junctions, and source 4 is the centre.
def flipX(q: Nat) -> Real:
    return -1 if q == 0 or q == 2 else 1
def flipY(q: Nat) -> Real:
    return -1 if q < 2 else 1
def locX(q: Nat, x: Real) -> Real:
    return (hl if q < 4 else 0) + flipX(q) * x
def locY(q: Nat, y: Real) -> Real:
    return (hh if q < 4 else 0) + flipY(q) * y
def away(q: Nat, e: Nat, t: Real) -> Real:
    return sqrt(locX(q, wallX(e, t)) ** 2 + locY(q, wallY(e, t)) ** 2)

# On side e, with y the complex coordinate about its junction, y^n is the sum of red(e, n, c, d) |y|^(2d) (1, i, y, iy)[c].
def redRows() -> Nat: ...
@table(2, redRows(), 4, redRows())
def red(e: Nat, n: Nat, c: Nat, d: Nat) -> Real:
    return (real(1) if c == 0 and d == 0 else 0) if n == 0 else (0 if d == 0 else red(e, n - 1, c + 2, d - 1)) if c < 2 else red(e, n - 1, c - 2, d) - (0 if d == 0 else sg(c) * e * red(e, n - 1, 5 - c, d - 1))
def redEnd(e: Nat, n: Nat, c: Nat) -> Nat:
    return 0 if (n + (c + 1) // 2) % 2 == 1 else n // 2 + 1 if e == 0 else n + 1
assert all(red(e, n, c, d) == 0 or (n // 2 <= d and d < redEnd(e, n, c)) for n in range(redRows()) for e in range(2) for c in range(4) for d in range(n + 1))

# ---- Trial functions with suffix _r.  Each solves the Helmholtz equation exactly, with eigenvalue 4 kap^2. ----
def count_r() -> Nat: ...
def dim_r(k: Nat) -> Nat: ...  # the sizes of the tables
def kapPos_r(i: Nat) -> Nat: ...
def parX_r(i: Nat) -> Nat: ...
def parY_r(i: Nat) -> Nat: ...
def rows_r(i: Nat, s: Nat) -> Nat: ...
def cols_r(i: Nat, s: Nat) -> Nat: ...
def mult_r(i: Nat, s: Nat, n: Nat) -> Nat: ...
def coefPos_r(i: Nat, s: Nat, n: Nat) -> Nat: ...
def scales_r(i: Nat, k: Nat) -> Nat: ...
@table(count_r())
def kap_r(i: Nat) -> Real:
    return number(kapPos_r(i))
@table(count_r(), 3)
def big_r(i: Nat, d: Nat) -> Real:
    return two(scales_r(i, min(d, 1)))
@table(count_r(), 3)
def tol_r(i: Nat, d: Nat) -> Real:
    return two(scales_r(i, 2 + min(d, 1)))
# The coefficient of the Bessel function of order n + 1, differentiated m times by its order, at the junctions (s = 0) or centre.
@table(count_r(), 2, dim_r(0), dim_r(1))
def coef_r(i: Nat, s: Nat, n: Nat, m: Nat) -> Real:
    return number(coefPos_r(i, s, n) + m) if m < mult_r(i, s, n) else 0
assert all(0.5 < kap_r(i) and parX_r(i) < 2 and parY_r(i) < 2 and cols_r(i, 1) <= 1 and rows_r(i, 0) + 2 <= redRows()
    and all(mult_r(i, s, n) <= n + 1 and mult_r(i, s, n) <= cols_r(i, s) for s in range(2) for n in range(rows_r(i, s)))
    and all(mult_r(i, 1, n) == 0 or (n + parX_r(i) + parY_r(i)) % 2 == 1 for n in range(rows_r(i, 1))) for i in range(count_r()))
def sign_r(i: Nat, q: Nat) -> Real:
    return (-flipX(q)) ** parX_r(i) * (-flipY(q)) ** parY_r(i) if q < 4 else 1

# Bounds on the analytic continuation to complex t.
def major_r(i: Nat, s: Nat, R: Real, turn: Real) -> Real:
    lam = 1 / R + R + (turn + 7) + 2
    return sum(R ** n * ((real(n) + 1) / factorial(n)) * sum(abs(coef_r(i, s, n, m)) * lam ** m for m in range(mult_r(i, s, n))) for n in range(rows_r(i, s))) * exp(3 * R) * (1 + 2 * R) ** 2
def size_r(i: Nat, q: Nat, e: Nat, c: Real, radius: Real) -> Real:
    return kap_r(i) * (away(q, e, c) + reach(e, radius))
def bound_r(i: Nat, first: Nat, e: Nat, c: Real, radius: Real, turn: Real) -> Real:
    return (1 + 2 * kap_r(i)) * (exp(radius) * sum(0 if q < first else 2 * major_r(i, q // 4, size_r(i, q, e, c, radius), turn if q == 0 else 0) for q in range(5)))

# Patches.  On each, the sources from number pFirst onward are replaced by one Taylor polynomial.
def patches_r(i: Nat) -> Nat: ...
def pSide_r(i: Nat, p: Nat) -> Nat: ...
def pFirst_r(i: Nat, p: Nat) -> Nat: ...
def pMid_r(i: Nat, p: Nat) -> Real: ...
def pHalf_r(i: Nat, p: Nat) -> Real: ...
def pRad_r(i: Nat, p: Nat) -> Real: ...
def pTerms_r(i: Nat, p: Nat, d: Nat) -> Nat: ...
def pDown_r(i: Nat, p: Nat) -> Nat: ...
def pUp_r(i: Nat, p: Nat) -> Nat: ...
def pSeries_r(i: Nat, p: Nat, q: Nat) -> Nat: ...
def ladTerms_r(i: Nat, e: Nat, f: Nat) -> Nat: ...
def cutRadial_r(i: Nat, p: Nat, q: Nat, k: Nat) -> Nat: ...
def cutJet_r(i: Nat, p: Nat, f: Nat, j: Nat) -> Nat: ...
def cutLad_r(i: Nat, e: Nat, a: Nat, k: Nat) -> Nat: ...
assert all(pSide_r(i, p) < 2 and pFirst_r(i, p) < 2 and 0 < pHalf_r(i, p) and pHalf_r(i, p) < pRad_r(i, p)
    and all(pTerms_r(i, p, d) + 2 <= pDown_r(i, p) and pTerms_r(i, p, d) < ladTerms_r(i, pSide_r(i, p), d // 2) for d in range(3))
    and all(q < pFirst_r(i, p) or (0 < away(q, pSide_r(i, p), pMid_r(i, p)) + locX(q, wallX(pSide_r(i, p), pMid_r(i, p)))
        and (cols_r(i, q // 4) <= 1 or reach(pSide_r(i, p), pRad_r(i, p)) < away(q, pSide_r(i, p), pMid_r(i, p)))) for q in range(5))
    for i in range(count_r()) for p in range(patches_r(i)))

# Quadrature panels.  A panel with a pole maps [-a, a] to log t by a Moebius map, and the others map it linearly to t.
def panels_r(i: Nat, e: Nat) -> Nat: ...
def logBreak_r(i: Nat, e: Nat, P: Nat) -> Real: ...
def rule_r(i: Nat, e: Nat, P: Nat) -> Nat: ...
def pole_r(i: Nat, e: Nat, P: Nat) -> Real: ...
def patch_r(i: Nat, e: Nat, P: Nat, k: Nat) -> Nat: ...
def terms_r(i: Nat, e: Nat, P: Nat, k: Nat, d: Nat) -> Nat: ...
@table(count_r(), 2, dim_r(7) + 1)
def brk_r(i: Nat, e: Nat, P: Nat) -> Real:
    return exp(logBreak_r(i, e, P)) if P < panels_r(i, e) else sideLen(e)
def half_r(i: Nat, e: Nat, P: Nat) -> Real:
    return ruleA(rule_r(i, e, P))
@table(count_r(), 2, dim_r(7))
def steep_r(i: Nat, e: Nat, P: Nat) -> Real:
    return (log(brk_r(i, e, P + 1)) - log(brk_r(i, e, P))) / (1 / (pole_r(i, e, P) - half_r(i, e, P)) - 1 / (pole_r(i, e, P) + half_r(i, e, P))) if 1 < pole_r(i, e, P) else 0
@table(count_r(), 2, dim_r(7))
def qRad_r(i: Nat, e: Nat, P: Nat) -> Real:
    return brk_r(i, e, P + 1) * exp(steep_r(i, e, P) * (1 / (pole_r(i, e, P) + half_r(i, e, P)) - 1 / (pole_r(i, e, P) + 1))) if 1 < pole_r(i, e, P) else (brk_r(i, e, P + 1) - brk_r(i, e, P)) / (2 * half_r(i, e, P))
def qMid_r(i: Nat, e: Nat, P: Nat) -> Real:
    return 0 if 1 < pole_r(i, e, P) else (brk_r(i, e, P + 1) + brk_r(i, e, P)) / 2
assert all(brk_r(i, e, 0) <= 0.001 and all(rule_r(i, e, P) < rules() and brk_r(i, e, P) < brk_r(i, e, P + 1)
    and all(cols_r(i, q // 4) <= 1 or (q == 0 and 1 < pole_r(i, e, P) and hh == 1 and (e == 0 or qRad_r(i, e, P) < 1)) or reach(e, qRad_r(i, e, P)) < away(q, e, qMid_r(i, e, P)) for q in range(5))
    for P in range(panels_r(i, e))) for i in range(count_r()) for e in range(2))
def nodes_r(i: Nat, e: Nat, P: Nat) -> Nat:
    return 2 * ruleHalf(rule_r(i, e, P)) if P < panels_r(i, e) else 0
def nodeZ_r(i: Nat, e: Nat, P: Nat, k: Nat) -> Real:
    return sg(k) * ruleX(rule_r(i, e, P), k // 2)
def path_r(i: Nat, e: Nat, P: Nat, z: Real) -> Real:
    return qRad_r(i, e, P) * exp(steep_r(i, e, P) * (1 / (pole_r(i, e, P) + 1) - 1 / (pole_r(i, e, P) + z))) if 1 < pole_r(i, e, P) else qMid_r(i, e, P) + qRad_r(i, e, P) * z
@table(count_r(), 2, dim_r(7), dim_r(8))
def nodeT_r(i: Nat, e: Nat, P: Nat, k: Nat) -> Real:
    return path_r(i, e, P, nodeZ_r(i, e, P, k))
@table(count_r(), 2, dim_r(7), dim_r(8))
def nodeW_r(i: Nat, e: Nat, P: Nat, k: Nat) -> Real:
    return ruleW(rule_r(i, e, P), k // 2) * (nodeT_r(i, e, P, k) * (steep_r(i, e, P) / (pole_r(i, e, P) + nodeZ_r(i, e, P, k)) ** 2) if 1 < pole_r(i, e, P) else qRad_r(i, e, P))
assert all(patch_r(i, e, P, k) < patches_r(i) and pSide_r(i, patch_r(i, e, P, k)) == e
    and abs(nodeT_r(i, e, P, k) - pMid_r(i, patch_r(i, e, P, k))) <= pHalf_r(i, patch_r(i, e, P, k))
    and all(terms_r(i, e, P, k, d) <= pTerms_r(i, patch_r(i, e, P, k), d) for d in range(3))
    and (pFirst_r(i, patch_r(i, e, P, k)) == 0 or (hh == 1 and 0 < nodeT_r(i, e, P, k) and nodeT_r(i, e, P, k) <= 1))
    for i in range(count_r()) for e in range(2) for P in range(panels_r(i, e)) for k in range(nodes_r(i, e, P)))
# The error of the quadrature for any of the integrals below.
def density_r(i: Nat, e: Nat, c: Real, radius: Real, turn: Real) -> Real:
    return (1 + abs(c) + radius + hl * exp(radius)) * bound_r(i, 0, e, c, radius, turn) ** 2
def panelErr_r(i: Nat, e: Nat, P: Nat) -> Real:
    return (density_r(i, e, qMid_r(i, e, P), qRad_r(i, e, P), steep_r(i, e, P) / (pole_r(i, e, P) - 1) if 1 < pole_r(i, e, P) else 0)
        * (qRad_r(i, e, P) * (steep_r(i, e, P) / (pole_r(i, e, P) - 1) ** 2) if 1 < pole_r(i, e, P) else qRad_r(i, e, P)) * ruleErr(rule_r(i, e, P)))
@table(count_r(), 2)
def sideErr_r(i: Nat, e: Nat) -> Real:
    return density_r(i, e, 0, 0.001, 0) * brk_r(i, e, 0) + sum(panelErr_r(i, e, P) for P in range(panels_r(i, e)))

# Each source at the middle of each patch, in polar coordinates.  Angle number 5 is that of the wall.
def width_r(i: Nat, p: Nat, q: Nat) -> Nat:
    return cols_r(i, q // 4) if p < patches_r(i) and pFirst_r(i, p) <= q else 0
@table(count_r(), dim_r(2), 5)
def rad_r(i: Nat, p: Nat, q: Nat) -> Real:
    return kap_r(i) * away(q, pSide_r(i, p), pMid_r(i, p))
@table(count_r(), dim_r(2), 5)
def radSq_r(i: Nat, p: Nat, q: Nat) -> Real:
    return rad_r(i, p, q) ** 2
@table(count_r(), dim_r(2), 6)
def angle_r(i: Nat, p: Nat, q: Nat) -> Real:
    return 2 * arctan(locY(q, wallY(pSide_r(i, p), pMid_r(i, p))) / (away(q, pSide_r(i, p), pMid_r(i, p)) + locX(q, wallX(pSide_r(i, p), pMid_r(i, p))))) if q < 5 else slope(pSide_r(i, p), pMid_r(i, p))
@table(count_r(), dim_r(2), 6, 2, dim_r(11), 2)
def turn_r(i: Nat, p: Nat, q: Nat, a: Nat, k: Nat, c: Nat) -> Real:
    x = (k if a == 0 else dim_r(11) * k) * angle_r(i, p, q)
    return cos(x) if c == 0 else sin(x)
@table(count_r(), dim_r(2), 6, max(dim_r(0) + 1, dim_r(3)), 2)
def wave_r(i: Nat, p: Nat, q: Nat, k: Nat, c: Nat) -> Real:
    return turn_r(i, p, q, 0, k % dim_r(11), 0) * turn_r(i, p, q, 1, k // dim_r(11), c) - sg(c) * turn_r(i, p, q, 0, k % dim_r(11), 1) * turn_r(i, p, q, 1, k // dim_r(11), 1 - c)
@table(count_r(), dim_r(2), 5)
def logRad_r(i: Nat, p: Nat, q: Nat) -> Real:
    return log(rad_r(i, p, q))
@table(count_r(), dim_r(2), 5, dim_r(1), 2)
def logs_r(i: Nat, p: Nat, q: Nat, l: Nat, c: Nat) -> Real:
    return (1 - real(c) if q == 4 and parY_r(i) == 0 else -real(c)) if l == 0 else (logRad_r(i, p, q) * logs_r(i, p, q, l - 1, c) - sg(c) * angle_r(i, p, q) * logs_r(i, p, q, l - 1, 1 - c)) / l
def logSum_r(i: Nat, p: Nat, q: Nat, n: Nat, m: Nat, c: Nat) -> Real:
    return sum(coef_r(i, q // 4, n, m + l) * logs_r(i, p, q, l, c) for l in range(mult_r(i, q // 4, n) - m))
@table(count_r(), dim_r(2), 5, 2, dim_r(0), dim_r(1))
def weight_r(i: Nat, p: Nat, q: Nat, c: Nat, n: Nat, m: Nat) -> Real:
    return (rad_r(i, p, q) ** (n + 1) * (wave_r(i, p, q, n + 1, 0) * logSum_r(i, p, q, n, m, c) - sg(c) * wave_r(i, p, q, n + 1, 1) * logSum_r(i, p, q, n, m, 1 - c))
        if m < mult_r(i, q // 4, n) and m < width_r(i, p, q) else 0)
@table(count_r(), dim_r(2), 5, dim_r(4))
def series_r(i: Nat, p: Nat, q: Nat, j: Nat) -> Real:
    return 1 if j == 0 else -radSq_r(i, p, q) * series_r(i, p, q, j - 1) / j if j < pSeries_r(i, p, q) else 0
def top_r(i: Nat, p: Nat, q: Nat) -> Nat:
    return rows_r(i, q // 4) + pUp_r(i, p) + 1
@table(count_r(), dim_r(2), 5, 2, dim_r(1))
def start_r(i: Nat, p: Nat, q: Nat, k: Nat, m: Nat) -> Real:
    return sum(series_r(i, p, q, j) * gam(top_r(i, p, q) - k + j, m) for j in range(pSeries_r(i, p, q))) if m < width_r(i, p, q) else 0
@table(count_r(), dim_r(2), 5, dim_r(5))
def bigRadial_r(i: Nat, p: Nat, q: Nat, k: Nat) -> Real:
    return two(cutRadial_r(i, p, q, k))
# The radial function of order top - k, by the three-term recurrence.
@table(count_r(), dim_r(2), 5, dim_r(5), dim_r(1))
def radial_r(i: Nat, p: Nat, q: Nat, k: Nat, m: Nat) -> Real:
    return (chop(start_r(i, p, q, k, m) if k < 2 else (real(top_r(i, p, q)) - k + 1) * radial_r(i, p, q, k - 1, m) + (0 if m == 0 else radial_r(i, p, q, k - 1, m - 1)) - radSq_r(i, p, q) * radial_r(i, p, q, k - 2, m), bigRadial_r(i, p, q, k))
        if m < width_r(i, p, q) and k < top_r(i, p, q) + pDown_r(i, p) else 0)
# shift(j) is the sum of weight(n, m) radial(j + rows - 1 - n, m).  Its long columns are done in spans, by Toom-Cook multiplication.
def span_r() -> Nat: ...
def schemePos_r() -> Nat: ...
def spanMult_r(i: Nat, s: Nat, b: Nat) -> Nat: ...
def restRows_r(i: Nat, s: Nat) -> Nat: ...
def cutSpan_r(i: Nat, p: Nat, q: Nat, a: Nat, t: Nat) -> Nat: ...
@table(4, 2 * span_r(), 2 * span_r())
def scheme_r(a: Nat, e: Nat, u: Nat) -> Real:
    return number(schemePos_r() + (a * (2 * span_r()) + e) * (2 * span_r()) + u)
assert all(0 < span_r() and 0 < scheme_r(3, 0, 0)
    and all(sum(scheme_r(2, e, s) * scheme_r(0, e, r) * scheme_r(1, e, u) for e in range(2 * span_r() - 1)) == (scheme_r(3, 0, 0) if u == s + r else 0)
        for s in range(span_r()) for r in range(span_r()) for u in range(2 * span_r() - 1))
    and all(rows_r(i, s) % span_r() == 0 and restRows_r(i, s) <= rows_r(i, s)
        and all(n < restRows_r(i, s) or mult_r(i, s, n) <= spanMult_r(i, s, (rows_r(i, s) - 1 - n) // span_r()) for n in range(rows_r(i, s))) for s in range(2))
    for i in range(count_r()))
@table(count_r(), dim_r(2), 5, 3, dim_r(12))
def bigSpan_r(i: Nat, p: Nat, q: Nat, a: Nat, t: Nat) -> Real:
    return two(cutSpan_r(i, p, q, a, t))
@table(count_r(), dim_r(2), 5, 2, 2 * span_r() - 1, dim_r(0) // span_r(), dim_r(13))
def spread_r(i: Nat, p: Nat, q: Nat, c: Nat, e: Nat, b: Nat, m: Nat) -> Real:
    return sum(scheme_r(0, e, r) * weight_r(i, p, q, c, rows_r(i, q // 4) - 1 - (span_r() * b + r), m) for r in range(span_r())) if m < spanMult_r(i, q // 4, b) else 0
@table(count_r(), dim_r(2), 5, 2 * span_r() - 1, dim_r(12), dim_r(13))
def window_r(i: Nat, p: Nat, q: Nat, e: Nat, t: Nat, m: Nat) -> Real:
    return chop(sum(scheme_r(1, e, u) * radial_r(i, p, q, span_r() * t + u, m) for u in range(2 * span_r() - 1)), bigSpan_r(i, p, q, 0, t))
def productRow_r(i: Nat, p: Nat, q: Nat, c: Nat, e: Nat, t: Nat, b: Nat) -> Real:
    big = bigSpan_r(i, p, q, 1, t) * bigSpan_r(i, p, q, 2, t + b)
    return sum(chop(spread_r(i, p, q, c, e, b, m), big) * window_r(i, p, q, e, t + b, m) for m in range(spanMult_r(i, q // 4, b)))
@table(count_r(), dim_r(2), 5, 2, 2 * span_r() - 1, dim_r(12))
def product_r(i: Nat, p: Nat, q: Nat, c: Nat, e: Nat, t: Nat) -> Real:
    return (sum(productRow_r(i, p, q, c, e, t, b) for b in range(rows_r(i, q // 4) // span_r()))
        if p < patches_r(i) and pFirst_r(i, p) <= q and span_r() * t <= pUp_r(i, p) + pDown_r(i, p) else 0)
def restRow_r(i: Nat, p: Nat, q: Nat, c: Nat, j: Nat, n: Nat) -> Real:
    k = j + (rows_r(i, q // 4) - 1 - n)
    done = spanMult_r(i, q // 4, (rows_r(i, q // 4) - 1 - n) // span_r())
    big = bigSpan_r(i, p, q, 1, j // span_r()) * bigSpan_r(i, p, q, 2, k // span_r())
    return sum(chop(weight_r(i, p, q, c, n, done + m), big) * radial_r(i, p, q, k, done + m) for m in range(mult_r(i, q // 4, n) - done))
def convolve_r(i: Nat, p: Nat, q: Nat, c: Nat, j: Nat) -> Real:
    return (sum(scheme_r(2, e, j % span_r()) * product_r(i, p, q, c, e, j // span_r()) for e in range(2 * span_r() - 1)) / scheme_r(3, 0, 0)
        + sum(restRow_r(i, p, q, c, j, n) for n in range(restRows_r(i, q // 4))))
def shift_r(i: Nat, p: Nat, q: Nat, a: Nat, j: Nat, c: Nat) -> Real:
    return convolve_r(i, p, q, c, pUp_r(i, p) + 1 + j if a == 0 else pUp_r(i, p) + 1 - j)
@table(count_r(), dim_r(2), 5, 2, dim_r(3))
def both_r(i: Nat, p: Nat, q: Nat, c: Nat, j: Nat) -> Real:
    return ((shift_r(i, p, q, 0, j, c) / rad_r(i, p, q) ** j + (sg(c) * (-rad_r(i, p, q)) ** j * shift_r(i, p, q, 1, j, c) if j < pUp_r(i, p) else 0)) / 2
        if p < patches_r(i) and pFirst_r(i, p) <= q and j < pDown_r(i, p) else 0)
# The j-th complex derivative of the sum of the sources, first in the plane's frame and then in the wall's.
@table(count_r(), dim_r(2), dim_r(3), 2)
def flat_r(i: Nat, p: Nat, j: Nat, c: Nat) -> Real:
    return sum(0 if q < pFirst_r(i, p) else sign_r(i, q) * flipX(q) ** j * (flipX(q) * flipY(q)) ** c * (wave_r(i, p, q, j, 0) * both_r(i, p, q, c, j) + sg(c) * wave_r(i, p, q, j, 1) * both_r(i, p, q, 1 - c, j)) for q in range(5))
@table(count_r(), dim_r(2), 2, dim_r(3), 2)
def jet_r(i: Nat, p: Nat, f: Nat, j: Nat, c: Nat) -> Real:
    return chop(wave_r(i, p, 5, j, 0) * flat_r(i, p, j, c) - sg(c) * wave_r(i, p, 5, j, 1) * flat_r(i, p, j, 1 - c), two(cutJet_r(i, p, f, j)))
def sourceErr_r(i: Nat, p: Nat, q: Nat) -> Real:
    r = rad_r(i, p, q)
    R = size_r(i, q, pSide_r(i, p), pMid_r(i, p), pRad_r(i, p))
    depth = top_r(i, p, q) + pDown_r(i, p)
    return (real(2) ** cols_r(i, q // 4) * 2 * (exp(3 * r) * ((2 * r ** 2) ** pSeries_r(i, p, q) / factorial(pSeries_r(i, p, q)) ** 2)) * (real(depth) + 2 + r ** 2) ** depth
        * sum(abs(weight_r(i, p, q, 0, n, m)) + abs(weight_r(i, p, q, 1, n, m)) for n in range(rows_r(i, q // 4)) for m in range(mult_r(i, q // 4, n))) * (r + 1 / r) ** pDown_r(i, p)
        + major_r(i, q // 4, R, 0) * ((2 * R) ** pUp_r(i, p) / factorial(pUp_r(i, p)) * exp(2 * R)))
@table(count_r(), dim_r(2))
def jetErr_r(i: Nat, p: Nat) -> Real:
    return sum(0 if q < pFirst_r(i, p) else sourceErr_r(i, p, q) for q in range(5)) if p < patches_r(i) else 0

# Taylor coefficient k along the wall of the value (f = 0) or normal derivative (f = 1) is the sum of lad(k, j) jet(j).
@table(count_r(), 2, 2, dim_r(3) + 2)
def bigLad_r(i: Nat, e: Nat, a: Nat, k: Nat) -> Real:
    return two(cutLad_r(i, e, a, k))
@table(count_r(), 2, 2, dim_r(3), dim_r(3) + 2)
def lad_r(i: Nat, e: Nat, f: Nat, k: Nat, j: Nat) -> Real:
    return (0 if k + 1 < j or ladTerms_r(i, e, f) <= k else (real(1) if j == f else 0) if k == 0 else
        chop((sg(j + (k - 1)) * (e * j) * lad_r(i, e, f, k - 1, j) + kap_r(i) * ((0 if j == 0 else (1 + sg(k - 1)) * lad_r(i, e, f, k - 1, 0) if j == 1 else lad_r(i, e, f, k - 1, j - 1)) - lad_r(i, e, f, k - 1, j + 1))) / k,
            big_r(i, f) * bigLad_r(i, e, 0, k) * bigLad_r(i, e, 1, j)))
@table(count_r(), 2, 2, dim_r(3))
def ladSum_r(i: Nat, e: Nat, f: Nat, k: Nat) -> Real:
    return sum(abs(lad_r(i, e, f, k, j)) for j in range(k + 2))
@table(count_r(), dim_r(2), 2, dim_r(3))
def taylor_r(i: Nat, p: Nat, f: Nat, k: Nat) -> Real:
    return sum(lad_r(i, pSide_r(i, p), f, k, j) * jet_r(i, p, f, j, (j + k) % 2) for j in range(k + 2)) if k + 2 <= pDown_r(i, p) else 0
# From here on, d = 0, 1, 2 means the value, the tangential derivative and the normal derivative.
def factor_r(i: Nat, p: Nat, d: Nat, k: Nat) -> Real:
    return pHalf_r(i, p) ** k * (1 if d == 0 else real(k) + 1 if d == 1 else sg(pSide_r(i, p)) * (2 * kap_r(i)))
@table(count_r(), dim_r(2), 3, dim_r(3))
def poly_r(i: Nat, p: Nat, d: Nat, k: Nat) -> Real:
    return chop(factor_r(i, p, d, k) * taylor_r(i, p, d // 2, k + d % 2), big_r(i, d)) if k < pTerms_r(i, p, d) else 0
@table(count_r(), dim_r(2), 3)
def polyErr_r(i: Nat, p: Nat, d: Nat) -> Real:
    return jetErr_r(i, p) * sum(abs(factor_r(i, p, d, k)) * ladSum_r(i, pSide_r(i, p), d // 2, k + d % 2) for k in range(pTerms_r(i, p, d)))
@table(count_r(), dim_r(2))
def pBound_r(i: Nat, p: Nat) -> Real:
    return bound_r(i, pFirst_r(i, p), pSide_r(i, p), pMid_r(i, p), pRad_r(i, p), 0) if p < patches_r(i) else 0
def horner_r(i: Nat, p: Nat, d: Nat, x: Real, k: Nat, n: Nat) -> Real:
    return 0 if n == 0 else poly_r(i, p, d, k) + chop(x * horner_r(i, p, d, x, k + 1, n - 1), big_r(i, d))

# Beside its own junction, source 0 is a polynomial in log y, y and |y|^2, apart from a tiny tail.
def nearTerms_r(i: Nat, j: Nat) -> Nat: ...
def blocks_r(i: Nat) -> Nat: ...
def block_r() -> Nat: ...
assert all(rows_r(i, 0) + 2 + nearTerms_r(i, j) <= block_r() * blocks_r(i) for i in range(count_r()) for j in range(3))
@table(count_r(), dim_r(6) + 2)
def kapPow_r(i: Nat, n: Nat) -> Real:
    return kap_r(i) ** n
@table(count_r(), dim_r(9))
def kapSeries_r(i: Nat, a: Nat) -> Real:
    return (-kap_r(i) ** 2) ** a / factorial(a)
@table(count_r(), 3, dim_r(6), dim_r(1))
def nearCoef_r(i: Nat, j: Nat, n: Nat, m: Nat) -> Real:
    return kapPow_r(i, n + j) * coef_r(i, 0, n, m)
def shrink_r(i: Nat, j: Nat, k: Nat) -> Real:
    return real(2) ** (k * min(scales_r(i, 4 + j % 2), scales_r(i, 5)) // 100)
@table(count_r(), 3, 5, dim_r(6) + dim_r(9) + 2)
def bigRow_r(i: Nat, j: Nat, a: Nat, n: Nat) -> Real:
    return (big_r(i, (j + 1) % 2) * 0.5 ** (n // 3) * shrink_r(i, j, n // 2) / shrink_r(i, j, block_r()) if a == 0 else shrink_r(i, j, n) if a == 1 else
        nearby(0.7123 * step(14) * (gam(n, 0) if a == 2 else abs(kapSeries_r(i, min(n, dim_r(9) - 1))) if a == 3 else
            sum(abs(nearCoef_r(i, j, min(n, dim_r(6) - 1), m)) for m in range(dim_r(1)))), 16) / step(14))
def nearEntry_r(i: Nat, j: Nat, l: Nat, n: Nat, a: Nat) -> Real:
    big = bigRow_r(i, j, 0, n) * bigRow_r(i, j, 1, a)
    ratio = min(big / (4096 * bigRow_r(i, j, 2, n + j + a) * bigRow_r(i, j, 3, a) * bigRow_r(i, j, 4, n)), big_r(i, 0) / tol_r(i, 0))
    return chop(chop(kapSeries_r(i, a), ratio * bigRow_r(i, j, 3, a)) * sum(chop(nearCoef_r(i, j, n, l + m), ratio * bigRow_r(i, j, 4, n)) * chop(gam(n + j + a, m), ratio * bigRow_r(i, j, 2, n + j + a))
        for m in range(mult_r(i, 0, n) - l)), big)
@table(count_r(), 3, dim_r(1), dim_r(6), dim_r(9))
def nearRow_r(i: Nat, j: Nat, l: Nat, n: Nat, a: Nat) -> Real:
    return nearEntry_r(i, j, l, n, a) if l < mult_r(i, 0, n) and a < nearTerms_r(i, j) else 0
def nearConv_r(i: Nat, e: Nat, j: Nat, l: Nat, c: Nat, k: Nat, n: Nat) -> Real:
    lo = max((n + j) // 2, k + 1 - nearTerms_r(i, j))
    return sum(red(e, n + j, c, lo + a) * nearRow_r(i, j, l, n, k - (lo + a)) for a in range(min(redEnd(e, n + j, c), k + 1) - lo)) if l < mult_r(i, 0, n) else 0
@table(count_r(), 2, 3, dim_r(1), 4, block_r() * dim_r(10))
def nearRaw_r(i: Nat, e: Nat, j: Nat, l: Nat, c: Nat, k: Nat) -> Real:
    return sum(nearConv_r(i, e, j, l, c, k, n) for n in range(rows_r(i, 0)))
@table(count_r(), 2, 3, dim_r(1), 4, block_r() * dim_r(10))
def nearPoly_r(i: Nat, e: Nat, d: Nat, l: Nat, c: Nat, k: Nat) -> Real:
    return chop(nearRaw_r(i, e, 1, l, c, k) if d == 0 else nearRaw_r(i, e, 0, l, c, k) + sg(d) * nearRaw_r(i, e, 2, l, c, k), big_r(i, d) * real(2) ** ((k - k % block_r()) * scales_r(i, 4 + e) // 100))
@table(count_r(), 2, 3, dim_r(1), dim_r(10))
def nearSize_r(i: Nat, e: Nat, d: Nat, l: Nat, b: Nat) -> Real:
    return sum(abs(nearPoly_r(i, e, d, l, c, block_r() * b + r)) for c in range(4) for r in range(block_r()))
def isNear_r(i: Nat, e: Nat, P: Nat, k: Nat) -> Nat:
    return pFirst_r(i, patch_r(i, e, P, k)) if k < nodes_r(i, e, P) else 0
@table(count_r(), 2, dim_r(7), dim_r(8))
def nodeR_r(i: Nat, e: Nat, P: Nat, k: Nat) -> Real:
    return nodeT_r(i, e, P, k) if e == 0 else 2 * sin(nodeT_r(i, e, P, k) / 2)
@table(count_r(), 2, dim_r(7), dim_r(8), 2)
def nodeDir_r(i: Nat, e: Nat, P: Nat, k: Nat, c: Nat) -> Real:
    return real(c) - 1 if e == 0 else cos(nodeT_r(i, e, P, k)) if c == 0 else -sin(nodeT_r(i, e, P, k))
@table(count_r(), 2, dim_r(7), dim_r(8), 2)
def nodeY_r(i: Nat, e: Nat, P: Nat, k: Nat, c: Nat) -> Real:
    return (nodeT_r(i, e, P, k) if e == 0 else nodeDir_r(i, e, P, k, 1)) if c == 0 else e * nodeR_r(i, e, P, k) ** 2 / 2
@table(count_r(), 2, dim_r(7), dim_r(8), 2)
def nodeLog_r(i: Nat, e: Nat, P: Nat, k: Nat, c: Nat) -> Real:
    return log(kap_r(i) * nodeR_r(i, e, P, k)) if c == 0 else 0 if e == 0 else pi - nodeT_r(i, e, P, k) / 2
@table(count_r(), 2, dim_r(7), dim_r(8), dim_r(1), 2)
def nodeLogs_r(i: Nat, e: Nat, P: Nat, k: Nat, l: Nat, c: Nat) -> Real:
    return 0 if isNear_r(i, e, P, k) == 0 else 1 - real(c) if l == 0 else (nodeLog_r(i, e, P, k, 0) * nodeLogs_r(i, e, P, k, l - 1, c) - sg(c) * nodeLog_r(i, e, P, k, 1) * nodeLogs_r(i, e, P, k, l - 1, 1 - c)) / l
def nodeBase_r(i: Nat, e: Nat, P: Nat, k: Nat, l: Nat, a: Nat, c: Nat) -> Real:
    return nodeLogs_r(i, e, P, k, l, c) if a == 0 else nodeY_r(i, e, P, k, 0) * nodeLogs_r(i, e, P, k, l, c) - sg(c) * nodeY_r(i, e, P, k, 1) * nodeLogs_r(i, e, P, k, l, 1 - c)
def nodeMix_r(i: Nat, e: Nat, P: Nat, k: Nat, d: Nat, l: Nat, c: Nat) -> Real:
    return nodeBase_r(i, e, P, k, l, c // 2, 1 - c % 2) if d < 2 else sg(c) * nodeBase_r(i, e, P, k, l, c // 2, c % 2)
def nearSum_r(i: Nat, e: Nat, P: Nat, k: Nat, d: Nat) -> Real:
    s = nodeR_r(i, e, P, k) ** 2
    stride = s ** block_r()
    @table(block_r())
    def low(r: Nat) -> Real:
        return s ** r
    @table(blocks_r(i))
    def high(b: Nat) -> Real:
        return stride ** b
    @table(blocks_r(i))
    def limit(b: Nat) -> Real:
        return tol_r(i, d) / high(b)
    def column(l: Nat) -> Real:
        @table(4)
        def mix(c: Nat) -> Real:
            return nodeMix_r(i, e, P, k, d, l, c)
        def piece(b: Nat) -> Real:
            big = big_r(i, d) / tol_r(i, d) * nearby(limit(b) / nearSize_r(i, e, d, l, b), 16)
            @table(block_r())
            def short(r: Nat) -> Real:
                return chop(low(r), big)
            return high(b) * sum(chop(mix(c), big) * sum(nearPoly_r(i, e, d, l, c, block_r() * b + r) * short(r) for r in range(block_r())) for c in range(4))
        return sum(0 if nearSize_r(i, e, d, l, b) < limit(b) else piece(b) for b in range(blocks_r(i)))
    return sum(column(l) for l in range(cols_r(i, 0)))
@table(count_r(), 2, dim_r(7), dim_r(8), 3)
def near_r(i: Nat, e: Nat, P: Nat, k: Nat, d: Nat) -> Real:
    return 0 if isNear_r(i, e, P, k) == 0 or (e == 0 and d < 2) else nearSum_r(i, e, P, k, d)
@table(count_r(), 3)
def nearTail_r(i: Nat, j: Nat) -> Real:
    return major_r(i, 0, kap_r(i), 0) * ((2 * kap_r(i) ** 2) ** nearTerms_r(i, j) / factorial(nearTerms_r(i, j)) ** 2)
def nearErr_r(i: Nat, e: Nat, P: Nat, k: Nat, d: Nat) -> Real:
    return (nearTail_r(i, 1) if d == 0 else nearTail_r(i, 0) + nearTail_r(i, 2)) + sum(abs(nodeLogs_r(i, e, P, k, l, 0)) + abs(nodeLogs_r(i, e, P, k, l, 1)) for l in range(cols_r(i, 0))) * (blocks_r(i) * tol_r(i, d))

# The trial function at each node, and a bound on the error of that value.
@table(count_r(), 2, dim_r(7), dim_r(8), 3)
def val_r(i: Nat, e: Nat, P: Nat, k: Nat, d: Nat) -> Real:
    p = patch_r(i, e, P, k)
    return horner_r(i, p, d, (nodeT_r(i, e, P, k) - pMid_r(i, p)) / pHalf_r(i, p), 0, terms_r(i, e, P, k, d)) + (near_r(i, e, P, k, 0) if d == 0 else
        -kap_r(i) * (nodeDir_r(i, e, P, k, 0) * near_r(i, e, P, k, 1) + nodeDir_r(i, e, P, k, 1) * near_r(i, e, P, k, 2) if d == 1 else
        sg(e) * (nodeDir_r(i, e, P, k, 1) * near_r(i, e, P, k, 1) - nodeDir_r(i, e, P, k, 0) * near_r(i, e, P, k, 2))))
@table(count_r(), 2, dim_r(7), dim_r(8), 3)
def err_r(i: Nat, e: Nat, P: Nat, k: Nat, d: Nat) -> Real:
    p = patch_r(i, e, P, k)
    x = abs((nodeT_r(i, e, P, k) - pMid_r(i, p)) / pRad_r(i, p))
    return pBound_r(i, p) * (x ** terms_r(i, e, P, k, d) / (1 - x)) + polyErr_r(i, p, d) + (0 if isNear_r(i, e, P, k) == 0 else nearErr_r(i, e, P, k, 0) if d == 0 else kap_r(i) * (nearErr_r(i, e, P, k, 1) + nearErr_r(i, e, P, k, 2)))

# Integrals over a quarter of the wall of val(a) val(b) times 1, x . normal or x . tangent (w = 0, 1, 2).
def lever_r(i: Nat, e: Nat, P: Nat, k: Nat, w: Nat) -> Real:
    return 1 if w == 0 else 1 - hl * nodeDir_r(i, e, P, k, 1) if w == 1 else hl * nodeDir_r(i, e, P, k, 0) + (nodeT_r(i, e, P, k) if e == 0 else 0)
def quad_r(i: Nat, w: Nat, a: Nat, b: Nat) -> Real:
    return sum(nodeW_r(i, e, P, k) * lever_r(i, e, P, k, w) * (val_r(i, e, P, k, a) * val_r(i, e, P, k, b)) for e in range(2) for P in range(panels_r(i, e)) for k in range(nodes_r(i, e, P)))
def quadErr_r(i: Nat, w: Nat, a: Nat, b: Nat) -> Real:
    return sum(sideErr_r(i, e) + sum(abs(nodeW_r(i, e, P, k) * lever_r(i, e, P, k, w)) * (err_r(i, e, P, k, a) * (abs(val_r(i, e, P, k, b)) + err_r(i, e, P, k, b)) + abs(val_r(i, e, P, k, a)) * err_r(i, e, P, k, b))
        for P in range(panels_r(i, e)) for k in range(nodes_r(i, e, P))) for e in range(2))
# The eigenvalue, the squared norm (by Rellich's identity) and its error, Green's boundary term and its error, and the distance to a state.
@table(count_r(), 6)
def result_r(i: Nat, k: Nat) -> Real:
    lam = 4 * kap_r(i) ** 2
    return (lam if k == 0 else
        (2 * quad_r(i, 1, 2, 2) - 2 * quad_r(i, 1, 1, 1) + 2 * lam * quad_r(i, 1, 0, 0) + 4 * quad_r(i, 2, 1, 2)) / lam if k == 1 else
        (2 * quadErr_r(i, 1, 2, 2) + 2 * quadErr_r(i, 1, 1, 1) + 2 * lam * quadErr_r(i, 1, 0, 0) + 4 * quadErr_r(i, 2, 1, 2)) / lam if k == 2 else
        4 * quad_r(i, 0, 0, 2) if k == 3 else 4 * quadErr_r(i, 0, 0, 2) if k == 4 else
        sqrt(40 * (quad_r(i, 1, 0, 0) + quadErr_r(i, 1, 0, 0) + quad_r(i, 1, 1, 1) + quadErr_r(i, 1, 1, 1)) + tol_r(i, 0)))

# ---- Trial functions with suffix _f.  Each solves the Helmholtz equation exactly, with eigenvalue 4 kap^2. ----
def count_f() -> Nat: ...
def dim_f(k: Nat) -> Nat: ...  # the sizes of the tables
def kapPos_f(i: Nat) -> Nat: ...
def parX_f(i: Nat) -> Nat: ...
def parY_f(i: Nat) -> Nat: ...
def rows_f(i: Nat, s: Nat) -> Nat: ...
def cols_f(i: Nat, s: Nat) -> Nat: ...
def mult_f(i: Nat, s: Nat, n: Nat) -> Nat: ...
def coefPos_f(i: Nat, s: Nat, n: Nat) -> Nat: ...
def scales_f(i: Nat, k: Nat) -> Nat: ...
@table(count_f())
def kap_f(i: Nat) -> Real:
    return number(kapPos_f(i))
@table(count_f(), 3)
def big_f(i: Nat, d: Nat) -> Real:
    return two(scales_f(i, min(d, 1)))
@table(count_f(), 3)
def tol_f(i: Nat, d: Nat) -> Real:
    return two(scales_f(i, 2 + min(d, 1)))
# The coefficient of the Bessel function of order n + 1, differentiated m times by its order, at the junctions (s = 0) or centre.
@table(count_f(), 2, dim_f(0), dim_f(1))
def coef_f(i: Nat, s: Nat, n: Nat, m: Nat) -> Real:
    return number(coefPos_f(i, s, n) + m) if m < mult_f(i, s, n) else 0
assert all(0.5 < kap_f(i) and parX_f(i) < 2 and parY_f(i) < 2 and cols_f(i, 1) <= 1 and rows_f(i, 0) + 2 <= redRows()
    and all(mult_f(i, s, n) <= n + 1 and mult_f(i, s, n) <= cols_f(i, s) for s in range(2) for n in range(rows_f(i, s)))
    and all(mult_f(i, 1, n) == 0 or (n + parX_f(i) + parY_f(i)) % 2 == 1 for n in range(rows_f(i, 1))) for i in range(count_f()))
def sign_f(i: Nat, q: Nat) -> Real:
    return (-flipX(q)) ** parX_f(i) * (-flipY(q)) ** parY_f(i) if q < 4 else 1

# Bounds on the analytic continuation to complex t.
def major_f(i: Nat, s: Nat, R: Real, turn: Real) -> Real:
    lam = 1 / R + R + (turn + 7) + 2
    return sum(R ** n * ((real(n) + 1) / factorial(n)) * sum(abs(coef_f(i, s, n, m)) * lam ** m for m in range(mult_f(i, s, n))) for n in range(rows_f(i, s))) * exp(3 * R) * (1 + 2 * R) ** 2
def size_f(i: Nat, q: Nat, e: Nat, c: Real, radius: Real) -> Real:
    return kap_f(i) * (away(q, e, c) + reach(e, radius))
def bound_f(i: Nat, first: Nat, e: Nat, c: Real, radius: Real, turn: Real) -> Real:
    return (1 + 2 * kap_f(i)) * (exp(radius) * sum(0 if q < first else 2 * major_f(i, q // 4, size_f(i, q, e, c, radius), turn if q == 0 else 0) for q in range(5)))

# Patches.  On each, the sources from number pFirst onward are replaced by one Taylor polynomial.
def patches_f(i: Nat) -> Nat: ...
def pSide_f(i: Nat, p: Nat) -> Nat: ...
def pFirst_f(i: Nat, p: Nat) -> Nat: ...
def pMid_f(i: Nat, p: Nat) -> Real: ...
def pHalf_f(i: Nat, p: Nat) -> Real: ...
def pRad_f(i: Nat, p: Nat) -> Real: ...
def pTerms_f(i: Nat, p: Nat, d: Nat) -> Nat: ...
def pDown_f(i: Nat, p: Nat) -> Nat: ...
def pUp_f(i: Nat, p: Nat) -> Nat: ...
def pSeries_f(i: Nat, p: Nat, q: Nat) -> Nat: ...
def ladTerms_f(i: Nat, e: Nat, f: Nat) -> Nat: ...
def cutRadial_f(i: Nat, p: Nat, q: Nat, k: Nat) -> Nat: ...
def cutJet_f(i: Nat, p: Nat, f: Nat, j: Nat) -> Nat: ...
def cutLad_f(i: Nat, e: Nat, a: Nat, k: Nat) -> Nat: ...
assert all(pSide_f(i, p) < 2 and pFirst_f(i, p) < 2 and 0 < pHalf_f(i, p) and pHalf_f(i, p) < pRad_f(i, p)
    and all(pTerms_f(i, p, d) + 2 <= pDown_f(i, p) and pTerms_f(i, p, d) < ladTerms_f(i, pSide_f(i, p), d // 2) for d in range(3))
    and all(q < pFirst_f(i, p) or (0 < away(q, pSide_f(i, p), pMid_f(i, p)) + locX(q, wallX(pSide_f(i, p), pMid_f(i, p)))
        and (cols_f(i, q // 4) <= 1 or reach(pSide_f(i, p), pRad_f(i, p)) < away(q, pSide_f(i, p), pMid_f(i, p)))) for q in range(5))
    for i in range(count_f()) for p in range(patches_f(i)))

# Quadrature panels.  A panel with a pole maps [-a, a] to log t by a Moebius map, and the others map it linearly to t.
def panels_f(i: Nat, e: Nat) -> Nat: ...
def logBreak_f(i: Nat, e: Nat, P: Nat) -> Real: ...
def rule_f(i: Nat, e: Nat, P: Nat) -> Nat: ...
def pole_f(i: Nat, e: Nat, P: Nat) -> Real: ...
def patch_f(i: Nat, e: Nat, P: Nat, k: Nat) -> Nat: ...
def terms_f(i: Nat, e: Nat, P: Nat, k: Nat, d: Nat) -> Nat: ...
@table(count_f(), 2, dim_f(7) + 1)
def brk_f(i: Nat, e: Nat, P: Nat) -> Real:
    return exp(logBreak_f(i, e, P)) if P < panels_f(i, e) else sideLen(e)
def half_f(i: Nat, e: Nat, P: Nat) -> Real:
    return ruleA(rule_f(i, e, P))
@table(count_f(), 2, dim_f(7))
def steep_f(i: Nat, e: Nat, P: Nat) -> Real:
    return (log(brk_f(i, e, P + 1)) - log(brk_f(i, e, P))) / (1 / (pole_f(i, e, P) - half_f(i, e, P)) - 1 / (pole_f(i, e, P) + half_f(i, e, P))) if 1 < pole_f(i, e, P) else 0
@table(count_f(), 2, dim_f(7))
def qRad_f(i: Nat, e: Nat, P: Nat) -> Real:
    return brk_f(i, e, P + 1) * exp(steep_f(i, e, P) * (1 / (pole_f(i, e, P) + half_f(i, e, P)) - 1 / (pole_f(i, e, P) + 1))) if 1 < pole_f(i, e, P) else (brk_f(i, e, P + 1) - brk_f(i, e, P)) / (2 * half_f(i, e, P))
def qMid_f(i: Nat, e: Nat, P: Nat) -> Real:
    return 0 if 1 < pole_f(i, e, P) else (brk_f(i, e, P + 1) + brk_f(i, e, P)) / 2
assert all(brk_f(i, e, 0) <= 0.001 and all(rule_f(i, e, P) < rules() and brk_f(i, e, P) < brk_f(i, e, P + 1)
    and all(cols_f(i, q // 4) <= 1 or (q == 0 and 1 < pole_f(i, e, P) and hh == 1 and (e == 0 or qRad_f(i, e, P) < 1)) or reach(e, qRad_f(i, e, P)) < away(q, e, qMid_f(i, e, P)) for q in range(5))
    for P in range(panels_f(i, e))) for i in range(count_f()) for e in range(2))
def nodes_f(i: Nat, e: Nat, P: Nat) -> Nat:
    return 2 * ruleHalf(rule_f(i, e, P)) if P < panels_f(i, e) else 0
def nodeZ_f(i: Nat, e: Nat, P: Nat, k: Nat) -> Real:
    return sg(k) * ruleX(rule_f(i, e, P), k // 2)
def path_f(i: Nat, e: Nat, P: Nat, z: Real) -> Real:
    return qRad_f(i, e, P) * exp(steep_f(i, e, P) * (1 / (pole_f(i, e, P) + 1) - 1 / (pole_f(i, e, P) + z))) if 1 < pole_f(i, e, P) else qMid_f(i, e, P) + qRad_f(i, e, P) * z
@table(count_f(), 2, dim_f(7), dim_f(8))
def nodeT_f(i: Nat, e: Nat, P: Nat, k: Nat) -> Real:
    return path_f(i, e, P, nodeZ_f(i, e, P, k))
@table(count_f(), 2, dim_f(7), dim_f(8))
def nodeW_f(i: Nat, e: Nat, P: Nat, k: Nat) -> Real:
    return ruleW(rule_f(i, e, P), k // 2) * (nodeT_f(i, e, P, k) * (steep_f(i, e, P) / (pole_f(i, e, P) + nodeZ_f(i, e, P, k)) ** 2) if 1 < pole_f(i, e, P) else qRad_f(i, e, P))
assert all(patch_f(i, e, P, k) < patches_f(i) and pSide_f(i, patch_f(i, e, P, k)) == e
    and abs(nodeT_f(i, e, P, k) - pMid_f(i, patch_f(i, e, P, k))) <= pHalf_f(i, patch_f(i, e, P, k))
    and all(terms_f(i, e, P, k, d) <= pTerms_f(i, patch_f(i, e, P, k), d) for d in range(3))
    and (pFirst_f(i, patch_f(i, e, P, k)) == 0 or (hh == 1 and 0 < nodeT_f(i, e, P, k) and nodeT_f(i, e, P, k) <= 1))
    for i in range(count_f()) for e in range(2) for P in range(panels_f(i, e)) for k in range(nodes_f(i, e, P)))
# The error of the quadrature for any of the integrals below.
def density_f(i: Nat, e: Nat, c: Real, radius: Real, turn: Real) -> Real:
    return (1 + abs(c) + radius + hl * exp(radius)) * bound_f(i, 0, e, c, radius, turn) ** 2
def panelErr_f(i: Nat, e: Nat, P: Nat) -> Real:
    return (density_f(i, e, qMid_f(i, e, P), qRad_f(i, e, P), steep_f(i, e, P) / (pole_f(i, e, P) - 1) if 1 < pole_f(i, e, P) else 0)
        * (qRad_f(i, e, P) * (steep_f(i, e, P) / (pole_f(i, e, P) - 1) ** 2) if 1 < pole_f(i, e, P) else qRad_f(i, e, P)) * ruleErr(rule_f(i, e, P)))
@table(count_f(), 2)
def sideErr_f(i: Nat, e: Nat) -> Real:
    return density_f(i, e, 0, 0.001, 0) * brk_f(i, e, 0) + sum(panelErr_f(i, e, P) for P in range(panels_f(i, e)))

# Each source at the middle of each patch, in polar coordinates.  Angle number 5 is that of the wall.
def width_f(i: Nat, p: Nat, q: Nat) -> Nat:
    return cols_f(i, q // 4) if p < patches_f(i) and pFirst_f(i, p) <= q else 0
@table(count_f(), dim_f(2), 5)
def rad_f(i: Nat, p: Nat, q: Nat) -> Real:
    return kap_f(i) * away(q, pSide_f(i, p), pMid_f(i, p))
@table(count_f(), dim_f(2), 5)
def radSq_f(i: Nat, p: Nat, q: Nat) -> Real:
    return rad_f(i, p, q) ** 2
@table(count_f(), dim_f(2), 6)
def angle_f(i: Nat, p: Nat, q: Nat) -> Real:
    return 2 * arctan(locY(q, wallY(pSide_f(i, p), pMid_f(i, p))) / (away(q, pSide_f(i, p), pMid_f(i, p)) + locX(q, wallX(pSide_f(i, p), pMid_f(i, p))))) if q < 5 else slope(pSide_f(i, p), pMid_f(i, p))
@table(count_f(), dim_f(2), 6, 2, dim_f(11), 2)
def turn_f(i: Nat, p: Nat, q: Nat, a: Nat, k: Nat, c: Nat) -> Real:
    x = (k if a == 0 else dim_f(11) * k) * angle_f(i, p, q)
    return cos(x) if c == 0 else sin(x)
@table(count_f(), dim_f(2), 6, max(dim_f(0) + 1, dim_f(3)), 2)
def wave_f(i: Nat, p: Nat, q: Nat, k: Nat, c: Nat) -> Real:
    return turn_f(i, p, q, 0, k % dim_f(11), 0) * turn_f(i, p, q, 1, k // dim_f(11), c) - sg(c) * turn_f(i, p, q, 0, k % dim_f(11), 1) * turn_f(i, p, q, 1, k // dim_f(11), 1 - c)
@table(count_f(), dim_f(2), 5)
def logRad_f(i: Nat, p: Nat, q: Nat) -> Real:
    return log(rad_f(i, p, q))
@table(count_f(), dim_f(2), 5, dim_f(1), 2)
def logs_f(i: Nat, p: Nat, q: Nat, l: Nat, c: Nat) -> Real:
    return (1 - real(c) if q == 4 and parY_f(i) == 0 else -real(c)) if l == 0 else (logRad_f(i, p, q) * logs_f(i, p, q, l - 1, c) - sg(c) * angle_f(i, p, q) * logs_f(i, p, q, l - 1, 1 - c)) / l
def logSum_f(i: Nat, p: Nat, q: Nat, n: Nat, m: Nat, c: Nat) -> Real:
    return sum(coef_f(i, q // 4, n, m + l) * logs_f(i, p, q, l, c) for l in range(mult_f(i, q // 4, n) - m))
@table(count_f(), dim_f(2), 5, 2, dim_f(0), dim_f(1))
def weight_f(i: Nat, p: Nat, q: Nat, c: Nat, n: Nat, m: Nat) -> Real:
    return (rad_f(i, p, q) ** (n + 1) * (wave_f(i, p, q, n + 1, 0) * logSum_f(i, p, q, n, m, c) - sg(c) * wave_f(i, p, q, n + 1, 1) * logSum_f(i, p, q, n, m, 1 - c))
        if m < mult_f(i, q // 4, n) and m < width_f(i, p, q) else 0)
@table(count_f(), dim_f(2), 5, dim_f(4))
def series_f(i: Nat, p: Nat, q: Nat, j: Nat) -> Real:
    return 1 if j == 0 else -radSq_f(i, p, q) * series_f(i, p, q, j - 1) / j if j < pSeries_f(i, p, q) else 0
def top_f(i: Nat, p: Nat, q: Nat) -> Nat:
    return rows_f(i, q // 4) + pUp_f(i, p) + 1
@table(count_f(), dim_f(2), 5, 2, dim_f(1))
def start_f(i: Nat, p: Nat, q: Nat, k: Nat, m: Nat) -> Real:
    return sum(series_f(i, p, q, j) * gam(top_f(i, p, q) - k + j, m) for j in range(pSeries_f(i, p, q))) if m < width_f(i, p, q) else 0
@table(count_f(), dim_f(2), 5, dim_f(5))
def bigRadial_f(i: Nat, p: Nat, q: Nat, k: Nat) -> Real:
    return two(cutRadial_f(i, p, q, k))
# The radial function of order top - k, by the three-term recurrence.
@table(count_f(), dim_f(2), 5, dim_f(5), dim_f(1))
def radial_f(i: Nat, p: Nat, q: Nat, k: Nat, m: Nat) -> Real:
    return (chop(start_f(i, p, q, k, m) if k < 2 else (real(top_f(i, p, q)) - k + 1) * radial_f(i, p, q, k - 1, m) + (0 if m == 0 else radial_f(i, p, q, k - 1, m - 1)) - radSq_f(i, p, q) * radial_f(i, p, q, k - 2, m), bigRadial_f(i, p, q, k))
        if m < width_f(i, p, q) and k < top_f(i, p, q) + pDown_f(i, p) else 0)
# shift(j) is the sum of weight(n, m) radial(j + rows - 1 - n, m).  Its long columns are done in spans, by Toom-Cook multiplication.
def span_f() -> Nat: ...
def schemePos_f() -> Nat: ...
def spanMult_f(i: Nat, s: Nat, b: Nat) -> Nat: ...
def restRows_f(i: Nat, s: Nat) -> Nat: ...
def cutSpan_f(i: Nat, p: Nat, q: Nat, a: Nat, t: Nat) -> Nat: ...
@table(4, 2 * span_f(), 2 * span_f())
def scheme_f(a: Nat, e: Nat, u: Nat) -> Real:
    return number(schemePos_f() + (a * (2 * span_f()) + e) * (2 * span_f()) + u)
assert all(0 < span_f() and 0 < scheme_f(3, 0, 0)
    and all(sum(scheme_f(2, e, s) * scheme_f(0, e, r) * scheme_f(1, e, u) for e in range(2 * span_f() - 1)) == (scheme_f(3, 0, 0) if u == s + r else 0)
        for s in range(span_f()) for r in range(span_f()) for u in range(2 * span_f() - 1))
    and all(rows_f(i, s) % span_f() == 0 and restRows_f(i, s) <= rows_f(i, s)
        and all(n < restRows_f(i, s) or mult_f(i, s, n) <= spanMult_f(i, s, (rows_f(i, s) - 1 - n) // span_f()) for n in range(rows_f(i, s))) for s in range(2))
    for i in range(count_f()))
@table(count_f(), dim_f(2), 5, 3, dim_f(12))
def bigSpan_f(i: Nat, p: Nat, q: Nat, a: Nat, t: Nat) -> Real:
    return two(cutSpan_f(i, p, q, a, t))
@table(count_f(), dim_f(2), 5, 2, 2 * span_f() - 1, dim_f(0) // span_f(), dim_f(13))
def spread_f(i: Nat, p: Nat, q: Nat, c: Nat, e: Nat, b: Nat, m: Nat) -> Real:
    return sum(scheme_f(0, e, r) * weight_f(i, p, q, c, rows_f(i, q // 4) - 1 - (span_f() * b + r), m) for r in range(span_f())) if m < spanMult_f(i, q // 4, b) else 0
@table(count_f(), dim_f(2), 5, 2 * span_f() - 1, dim_f(12), dim_f(13))
def window_f(i: Nat, p: Nat, q: Nat, e: Nat, t: Nat, m: Nat) -> Real:
    return chop(sum(scheme_f(1, e, u) * radial_f(i, p, q, span_f() * t + u, m) for u in range(2 * span_f() - 1)), bigSpan_f(i, p, q, 0, t))
def productRow_f(i: Nat, p: Nat, q: Nat, c: Nat, e: Nat, t: Nat, b: Nat) -> Real:
    big = bigSpan_f(i, p, q, 1, t) * bigSpan_f(i, p, q, 2, t + b)
    return sum(chop(spread_f(i, p, q, c, e, b, m), big) * window_f(i, p, q, e, t + b, m) for m in range(spanMult_f(i, q // 4, b)))
@table(count_f(), dim_f(2), 5, 2, 2 * span_f() - 1, dim_f(12))
def product_f(i: Nat, p: Nat, q: Nat, c: Nat, e: Nat, t: Nat) -> Real:
    return (sum(productRow_f(i, p, q, c, e, t, b) for b in range(rows_f(i, q // 4) // span_f()))
        if p < patches_f(i) and pFirst_f(i, p) <= q and span_f() * t <= pUp_f(i, p) + pDown_f(i, p) else 0)
def restRow_f(i: Nat, p: Nat, q: Nat, c: Nat, j: Nat, n: Nat) -> Real:
    k = j + (rows_f(i, q // 4) - 1 - n)
    done = spanMult_f(i, q // 4, (rows_f(i, q // 4) - 1 - n) // span_f())
    big = bigSpan_f(i, p, q, 1, j // span_f()) * bigSpan_f(i, p, q, 2, k // span_f())
    return sum(chop(weight_f(i, p, q, c, n, done + m), big) * radial_f(i, p, q, k, done + m) for m in range(mult_f(i, q // 4, n) - done))
def convolve_f(i: Nat, p: Nat, q: Nat, c: Nat, j: Nat) -> Real:
    return (sum(scheme_f(2, e, j % span_f()) * product_f(i, p, q, c, e, j // span_f()) for e in range(2 * span_f() - 1)) / scheme_f(3, 0, 0)
        + sum(restRow_f(i, p, q, c, j, n) for n in range(restRows_f(i, q // 4))))
def shift_f(i: Nat, p: Nat, q: Nat, a: Nat, j: Nat, c: Nat) -> Real:
    return convolve_f(i, p, q, c, pUp_f(i, p) + 1 + j if a == 0 else pUp_f(i, p) + 1 - j)
@table(count_f(), dim_f(2), 5, 2, dim_f(3))
def both_f(i: Nat, p: Nat, q: Nat, c: Nat, j: Nat) -> Real:
    return ((shift_f(i, p, q, 0, j, c) / rad_f(i, p, q) ** j + (sg(c) * (-rad_f(i, p, q)) ** j * shift_f(i, p, q, 1, j, c) if j < pUp_f(i, p) else 0)) / 2
        if p < patches_f(i) and pFirst_f(i, p) <= q and j < pDown_f(i, p) else 0)
# The j-th complex derivative of the sum of the sources, first in the plane's frame and then in the wall's.
@table(count_f(), dim_f(2), dim_f(3), 2)
def flat_f(i: Nat, p: Nat, j: Nat, c: Nat) -> Real:
    return sum(0 if q < pFirst_f(i, p) else sign_f(i, q) * flipX(q) ** j * (flipX(q) * flipY(q)) ** c * (wave_f(i, p, q, j, 0) * both_f(i, p, q, c, j) + sg(c) * wave_f(i, p, q, j, 1) * both_f(i, p, q, 1 - c, j)) for q in range(5))
@table(count_f(), dim_f(2), 2, dim_f(3), 2)
def jet_f(i: Nat, p: Nat, f: Nat, j: Nat, c: Nat) -> Real:
    return chop(wave_f(i, p, 5, j, 0) * flat_f(i, p, j, c) - sg(c) * wave_f(i, p, 5, j, 1) * flat_f(i, p, j, 1 - c), two(cutJet_f(i, p, f, j)))
def sourceErr_f(i: Nat, p: Nat, q: Nat) -> Real:
    r = rad_f(i, p, q)
    R = size_f(i, q, pSide_f(i, p), pMid_f(i, p), pRad_f(i, p))
    depth = top_f(i, p, q) + pDown_f(i, p)
    return (real(2) ** cols_f(i, q // 4) * 2 * (exp(3 * r) * ((2 * r ** 2) ** pSeries_f(i, p, q) / factorial(pSeries_f(i, p, q)) ** 2)) * (real(depth) + 2 + r ** 2) ** depth
        * sum(abs(weight_f(i, p, q, 0, n, m)) + abs(weight_f(i, p, q, 1, n, m)) for n in range(rows_f(i, q // 4)) for m in range(mult_f(i, q // 4, n))) * (r + 1 / r) ** pDown_f(i, p)
        + major_f(i, q // 4, R, 0) * ((2 * R) ** pUp_f(i, p) / factorial(pUp_f(i, p)) * exp(2 * R)))
@table(count_f(), dim_f(2))
def jetErr_f(i: Nat, p: Nat) -> Real:
    return sum(0 if q < pFirst_f(i, p) else sourceErr_f(i, p, q) for q in range(5)) if p < patches_f(i) else 0

# Taylor coefficient k along the wall of the value (f = 0) or normal derivative (f = 1) is the sum of lad(k, j) jet(j).
@table(count_f(), 2, 2, dim_f(3) + 2)
def bigLad_f(i: Nat, e: Nat, a: Nat, k: Nat) -> Real:
    return two(cutLad_f(i, e, a, k))
@table(count_f(), 2, 2, dim_f(3), dim_f(3) + 2)
def lad_f(i: Nat, e: Nat, f: Nat, k: Nat, j: Nat) -> Real:
    return (0 if k + 1 < j or ladTerms_f(i, e, f) <= k else (real(1) if j == f else 0) if k == 0 else
        chop((sg(j + (k - 1)) * (e * j) * lad_f(i, e, f, k - 1, j) + kap_f(i) * ((0 if j == 0 else (1 + sg(k - 1)) * lad_f(i, e, f, k - 1, 0) if j == 1 else lad_f(i, e, f, k - 1, j - 1)) - lad_f(i, e, f, k - 1, j + 1))) / k,
            big_f(i, f) * bigLad_f(i, e, 0, k) * bigLad_f(i, e, 1, j)))
@table(count_f(), 2, 2, dim_f(3))
def ladSum_f(i: Nat, e: Nat, f: Nat, k: Nat) -> Real:
    return sum(abs(lad_f(i, e, f, k, j)) for j in range(k + 2))
@table(count_f(), dim_f(2), 2, dim_f(3))
def taylor_f(i: Nat, p: Nat, f: Nat, k: Nat) -> Real:
    return sum(lad_f(i, pSide_f(i, p), f, k, j) * jet_f(i, p, f, j, (j + k) % 2) for j in range(k + 2)) if k + 2 <= pDown_f(i, p) else 0
# From here on, d = 0, 1, 2 means the value, the tangential derivative and the normal derivative.
def factor_f(i: Nat, p: Nat, d: Nat, k: Nat) -> Real:
    return pHalf_f(i, p) ** k * (1 if d == 0 else real(k) + 1 if d == 1 else sg(pSide_f(i, p)) * (2 * kap_f(i)))
@table(count_f(), dim_f(2), 3, dim_f(3))
def poly_f(i: Nat, p: Nat, d: Nat, k: Nat) -> Real:
    return chop(factor_f(i, p, d, k) * taylor_f(i, p, d // 2, k + d % 2), big_f(i, d)) if k < pTerms_f(i, p, d) else 0
@table(count_f(), dim_f(2), 3)
def polyErr_f(i: Nat, p: Nat, d: Nat) -> Real:
    return jetErr_f(i, p) * sum(abs(factor_f(i, p, d, k)) * ladSum_f(i, pSide_f(i, p), d // 2, k + d % 2) for k in range(pTerms_f(i, p, d)))
@table(count_f(), dim_f(2))
def pBound_f(i: Nat, p: Nat) -> Real:
    return bound_f(i, pFirst_f(i, p), pSide_f(i, p), pMid_f(i, p), pRad_f(i, p), 0) if p < patches_f(i) else 0
def horner_f(i: Nat, p: Nat, d: Nat, x: Real, k: Nat, n: Nat) -> Real:
    return 0 if n == 0 else poly_f(i, p, d, k) + chop(x * horner_f(i, p, d, x, k + 1, n - 1), big_f(i, d))

# Beside its own junction, source 0 is a polynomial in log y, y and |y|^2, apart from a tiny tail.
def nearTerms_f(i: Nat, j: Nat) -> Nat: ...
def blocks_f(i: Nat) -> Nat: ...
def block_f() -> Nat: ...
assert all(rows_f(i, 0) + 2 + nearTerms_f(i, j) <= block_f() * blocks_f(i) for i in range(count_f()) for j in range(3))
@table(count_f(), dim_f(6) + 2)
def kapPow_f(i: Nat, n: Nat) -> Real:
    return kap_f(i) ** n
@table(count_f(), dim_f(9))
def kapSeries_f(i: Nat, a: Nat) -> Real:
    return (-kap_f(i) ** 2) ** a / factorial(a)
@table(count_f(), 3, dim_f(6), dim_f(1))
def nearCoef_f(i: Nat, j: Nat, n: Nat, m: Nat) -> Real:
    return kapPow_f(i, n + j) * coef_f(i, 0, n, m)
def shrink_f(i: Nat, j: Nat, k: Nat) -> Real:
    return real(2) ** (k * min(scales_f(i, 4 + j % 2), scales_f(i, 5)) // 100)
@table(count_f(), 3, 5, dim_f(6) + dim_f(9) + 2)
def bigRow_f(i: Nat, j: Nat, a: Nat, n: Nat) -> Real:
    return (big_f(i, (j + 1) % 2) * 0.5 ** (n // 3) * shrink_f(i, j, n // 2) / shrink_f(i, j, block_f()) if a == 0 else shrink_f(i, j, n) if a == 1 else
        nearby(0.7123 * step(14) * (gam(n, 0) if a == 2 else abs(kapSeries_f(i, min(n, dim_f(9) - 1))) if a == 3 else
            sum(abs(nearCoef_f(i, j, min(n, dim_f(6) - 1), m)) for m in range(dim_f(1)))), 16) / step(14))
def nearEntry_f(i: Nat, j: Nat, l: Nat, n: Nat, a: Nat) -> Real:
    big = bigRow_f(i, j, 0, n) * bigRow_f(i, j, 1, a)
    ratio = min(big / (4096 * bigRow_f(i, j, 2, n + j + a) * bigRow_f(i, j, 3, a) * bigRow_f(i, j, 4, n)), big_f(i, 0) / tol_f(i, 0))
    return chop(chop(kapSeries_f(i, a), ratio * bigRow_f(i, j, 3, a)) * sum(chop(nearCoef_f(i, j, n, l + m), ratio * bigRow_f(i, j, 4, n)) * chop(gam(n + j + a, m), ratio * bigRow_f(i, j, 2, n + j + a))
        for m in range(mult_f(i, 0, n) - l)), big)
@table(count_f(), 3, dim_f(1), dim_f(6), dim_f(9))
def nearRow_f(i: Nat, j: Nat, l: Nat, n: Nat, a: Nat) -> Real:
    return nearEntry_f(i, j, l, n, a) if l < mult_f(i, 0, n) and a < nearTerms_f(i, j) else 0
def nearConv_f(i: Nat, e: Nat, j: Nat, l: Nat, c: Nat, k: Nat, n: Nat) -> Real:
    lo = max((n + j) // 2, k + 1 - nearTerms_f(i, j))
    return sum(red(e, n + j, c, lo + a) * nearRow_f(i, j, l, n, k - (lo + a)) for a in range(min(redEnd(e, n + j, c), k + 1) - lo)) if l < mult_f(i, 0, n) else 0
@table(count_f(), 2, 3, dim_f(1), 4, block_f() * dim_f(10))
def nearRaw_f(i: Nat, e: Nat, j: Nat, l: Nat, c: Nat, k: Nat) -> Real:
    return sum(nearConv_f(i, e, j, l, c, k, n) for n in range(rows_f(i, 0)))
@table(count_f(), 2, 3, dim_f(1), 4, block_f() * dim_f(10))
def nearPoly_f(i: Nat, e: Nat, d: Nat, l: Nat, c: Nat, k: Nat) -> Real:
    return chop(nearRaw_f(i, e, 1, l, c, k) if d == 0 else nearRaw_f(i, e, 0, l, c, k) + sg(d) * nearRaw_f(i, e, 2, l, c, k), big_f(i, d) * real(2) ** ((k - k % block_f()) * scales_f(i, 4 + e) // 100))
@table(count_f(), 2, 3, dim_f(1), dim_f(10))
def nearSize_f(i: Nat, e: Nat, d: Nat, l: Nat, b: Nat) -> Real:
    return sum(abs(nearPoly_f(i, e, d, l, c, block_f() * b + r)) for c in range(4) for r in range(block_f()))
def isNear_f(i: Nat, e: Nat, P: Nat, k: Nat) -> Nat:
    return pFirst_f(i, patch_f(i, e, P, k)) if k < nodes_f(i, e, P) else 0
@table(count_f(), 2, dim_f(7), dim_f(8))
def nodeR_f(i: Nat, e: Nat, P: Nat, k: Nat) -> Real:
    return nodeT_f(i, e, P, k) if e == 0 else 2 * sin(nodeT_f(i, e, P, k) / 2)
@table(count_f(), 2, dim_f(7), dim_f(8), 2)
def nodeDir_f(i: Nat, e: Nat, P: Nat, k: Nat, c: Nat) -> Real:
    return real(c) - 1 if e == 0 else cos(nodeT_f(i, e, P, k)) if c == 0 else -sin(nodeT_f(i, e, P, k))
@table(count_f(), 2, dim_f(7), dim_f(8), 2)
def nodeY_f(i: Nat, e: Nat, P: Nat, k: Nat, c: Nat) -> Real:
    return (nodeT_f(i, e, P, k) if e == 0 else nodeDir_f(i, e, P, k, 1)) if c == 0 else e * nodeR_f(i, e, P, k) ** 2 / 2
@table(count_f(), 2, dim_f(7), dim_f(8), 2)
def nodeLog_f(i: Nat, e: Nat, P: Nat, k: Nat, c: Nat) -> Real:
    return log(kap_f(i) * nodeR_f(i, e, P, k)) if c == 0 else 0 if e == 0 else pi - nodeT_f(i, e, P, k) / 2
@table(count_f(), 2, dim_f(7), dim_f(8), dim_f(1), 2)
def nodeLogs_f(i: Nat, e: Nat, P: Nat, k: Nat, l: Nat, c: Nat) -> Real:
    return 0 if isNear_f(i, e, P, k) == 0 else 1 - real(c) if l == 0 else (nodeLog_f(i, e, P, k, 0) * nodeLogs_f(i, e, P, k, l - 1, c) - sg(c) * nodeLog_f(i, e, P, k, 1) * nodeLogs_f(i, e, P, k, l - 1, 1 - c)) / l
def nodeBase_f(i: Nat, e: Nat, P: Nat, k: Nat, l: Nat, a: Nat, c: Nat) -> Real:
    return nodeLogs_f(i, e, P, k, l, c) if a == 0 else nodeY_f(i, e, P, k, 0) * nodeLogs_f(i, e, P, k, l, c) - sg(c) * nodeY_f(i, e, P, k, 1) * nodeLogs_f(i, e, P, k, l, 1 - c)
def nodeMix_f(i: Nat, e: Nat, P: Nat, k: Nat, d: Nat, l: Nat, c: Nat) -> Real:
    return nodeBase_f(i, e, P, k, l, c // 2, 1 - c % 2) if d < 2 else sg(c) * nodeBase_f(i, e, P, k, l, c // 2, c % 2)
def nearSum_f(i: Nat, e: Nat, P: Nat, k: Nat, d: Nat) -> Real:
    s = nodeR_f(i, e, P, k) ** 2
    stride = s ** block_f()
    @table(block_f())
    def low(r: Nat) -> Real:
        return s ** r
    @table(blocks_f(i))
    def high(b: Nat) -> Real:
        return stride ** b
    @table(blocks_f(i))
    def limit(b: Nat) -> Real:
        return tol_f(i, d) / high(b)
    def column(l: Nat) -> Real:
        @table(4)
        def mix(c: Nat) -> Real:
            return nodeMix_f(i, e, P, k, d, l, c)
        def piece(b: Nat) -> Real:
            big = big_f(i, d) / tol_f(i, d) * nearby(limit(b) / nearSize_f(i, e, d, l, b), 16)
            @table(block_f())
            def short(r: Nat) -> Real:
                return chop(low(r), big)
            return high(b) * sum(chop(mix(c), big) * sum(nearPoly_f(i, e, d, l, c, block_f() * b + r) * short(r) for r in range(block_f())) for c in range(4))
        return sum(0 if nearSize_f(i, e, d, l, b) < limit(b) else piece(b) for b in range(blocks_f(i)))
    return sum(column(l) for l in range(cols_f(i, 0)))
@table(count_f(), 2, dim_f(7), dim_f(8), 3)
def near_f(i: Nat, e: Nat, P: Nat, k: Nat, d: Nat) -> Real:
    return 0 if isNear_f(i, e, P, k) == 0 or (e == 0 and d < 2) else nearSum_f(i, e, P, k, d)
@table(count_f(), 3)
def nearTail_f(i: Nat, j: Nat) -> Real:
    return major_f(i, 0, kap_f(i), 0) * ((2 * kap_f(i) ** 2) ** nearTerms_f(i, j) / factorial(nearTerms_f(i, j)) ** 2)
def nearErr_f(i: Nat, e: Nat, P: Nat, k: Nat, d: Nat) -> Real:
    return (nearTail_f(i, 1) if d == 0 else nearTail_f(i, 0) + nearTail_f(i, 2)) + sum(abs(nodeLogs_f(i, e, P, k, l, 0)) + abs(nodeLogs_f(i, e, P, k, l, 1)) for l in range(cols_f(i, 0))) * (blocks_f(i) * tol_f(i, d))

# The trial function at each node, and a bound on the error of that value.
@table(count_f(), 2, dim_f(7), dim_f(8), 3)
def val_f(i: Nat, e: Nat, P: Nat, k: Nat, d: Nat) -> Real:
    p = patch_f(i, e, P, k)
    return horner_f(i, p, d, (nodeT_f(i, e, P, k) - pMid_f(i, p)) / pHalf_f(i, p), 0, terms_f(i, e, P, k, d)) + (near_f(i, e, P, k, 0) if d == 0 else
        -kap_f(i) * (nodeDir_f(i, e, P, k, 0) * near_f(i, e, P, k, 1) + nodeDir_f(i, e, P, k, 1) * near_f(i, e, P, k, 2) if d == 1 else
        sg(e) * (nodeDir_f(i, e, P, k, 1) * near_f(i, e, P, k, 1) - nodeDir_f(i, e, P, k, 0) * near_f(i, e, P, k, 2))))
@table(count_f(), 2, dim_f(7), dim_f(8), 3)
def err_f(i: Nat, e: Nat, P: Nat, k: Nat, d: Nat) -> Real:
    p = patch_f(i, e, P, k)
    x = abs((nodeT_f(i, e, P, k) - pMid_f(i, p)) / pRad_f(i, p))
    return pBound_f(i, p) * (x ** terms_f(i, e, P, k, d) / (1 - x)) + polyErr_f(i, p, d) + (0 if isNear_f(i, e, P, k) == 0 else nearErr_f(i, e, P, k, 0) if d == 0 else kap_f(i) * (nearErr_f(i, e, P, k, 1) + nearErr_f(i, e, P, k, 2)))

# Integrals over a quarter of the wall of val(a) val(b) times 1, x . normal or x . tangent (w = 0, 1, 2).
def lever_f(i: Nat, e: Nat, P: Nat, k: Nat, w: Nat) -> Real:
    return 1 if w == 0 else 1 - hl * nodeDir_f(i, e, P, k, 1) if w == 1 else hl * nodeDir_f(i, e, P, k, 0) + (nodeT_f(i, e, P, k) if e == 0 else 0)
def quad_f(i: Nat, w: Nat, a: Nat, b: Nat) -> Real:
    return sum(nodeW_f(i, e, P, k) * lever_f(i, e, P, k, w) * (val_f(i, e, P, k, a) * val_f(i, e, P, k, b)) for e in range(2) for P in range(panels_f(i, e)) for k in range(nodes_f(i, e, P)))
def quadErr_f(i: Nat, w: Nat, a: Nat, b: Nat) -> Real:
    return sum(sideErr_f(i, e) + sum(abs(nodeW_f(i, e, P, k) * lever_f(i, e, P, k, w)) * (err_f(i, e, P, k, a) * (abs(val_f(i, e, P, k, b)) + err_f(i, e, P, k, b)) + abs(val_f(i, e, P, k, a)) * err_f(i, e, P, k, b))
        for P in range(panels_f(i, e)) for k in range(nodes_f(i, e, P))) for e in range(2))
# The eigenvalue, the squared norm (by Rellich's identity) and its error, Green's boundary term and its error, and the distance to a state.
@table(count_f(), 6)
def result_f(i: Nat, k: Nat) -> Real:
    lam = 4 * kap_f(i) ** 2
    return (lam if k == 0 else
        (2 * quad_f(i, 1, 2, 2) - 2 * quad_f(i, 1, 1, 1) + 2 * lam * quad_f(i, 1, 0, 0) + 4 * quad_f(i, 2, 1, 2)) / lam if k == 1 else
        (2 * quadErr_f(i, 1, 2, 2) + 2 * quadErr_f(i, 1, 1, 1) + 2 * lam * quadErr_f(i, 1, 0, 0) + 4 * quadErr_f(i, 2, 1, 2)) / lam if k == 2 else
        4 * quad_f(i, 0, 0, 2) if k == 3 else 4 * quadErr_f(i, 0, 0, 2) if k == 4 else
        sqrt(40 * (quad_f(i, 1, 0, 0) + quadErr_f(i, 1, 0, 0) + quad_f(i, 1, 1, 1) + quadErr_f(i, 1, 1, 1)) + tol_f(i, 0)))

# ---- A rough bound rho on level number total + 1, from the means of a state over square cells of side 1 / grid. ----
def total() -> Nat: ...
def grid() -> Nat: ...
def gridFlat() -> Nat: ...
def gridShift() -> Real: ...
def gridSlack() -> Real: ...
def gridByte(b: Nat, k: Nat, d: Nat) -> Nat: ...
def gridSign(k: Nat) -> Real: ...
def gridNegative(j: Nat) -> Nat: ...
gridY = 2 * grid() + 2
gridN = (2 * gridFlat() + gridY) * gridY
@table(gridN, gridY + 1)
def gridFactor(k: Nat, d: Nat) -> Real:
    return real(sum(gridByte(b, k, d) * 256 ** b for b in range(5))) - 551911719040
def gridDist(k: Nat) -> Nat:
    return ((k // gridY - (2 * gridFlat() + grid() + 1)) + (grid() - k // gridY)) ** 2 + ((k % gridY - (grid() + 1)) + (grid() - k % gridY)) ** 2
def gridEdge(k: Nat) -> Real:
    return real(1) if gridDist(k) < grid() ** 2 else 2
def gridForm(k: Nat, d: Nat) -> Real:
    return ((gridEdge(k - 1) + gridEdge(k + 1) + gridEdge(k - gridY) + gridEdge(k + gridY) - gridShift() if d == 0 else 0)
        - (real(2) if d == 1 else 0) - (real(2) if d == gridY else 0))
def gridSquares(k: Nat, d: Nat) -> Real:
    return (real(1) if d == 0 else 2) * sum(gridSign(k - s) * gridFactor(k - s, s) * gridFactor(k - s, s + d) for s in range(gridY + 1 - d))
gridLevel = gridShift() - gridSlack() * (real(gridY) + 1)
assert 0 < grid() and hl * grid() <= gridFlat() and 0 <= gridSlack() and 0 < gridLevel
assert all(0 <= gridSign(k) or not sum(1 if gridNegative(j) == k else 0 for j in range(total())) == 0 for k in range(gridN))
assert all(grid() ** 2 <= gridDist(k) or grid() ** 2 <= gridDist(k + d) or abs(gridForm(k, d) - gridSquares(k, d)) <= gridSlack() for k in range(gridN) for d in range(gridY + 1))
rho = real(grid()) ** 2 / (1 / gridLevel + 1 / 9)

# ---- The Lehmann-Maehly matrix for the lower bound, and the Rayleigh-Ritz matrix for the upper bound. ----
wanted = 15
# Left out here: 2 repetitive lines.

def isFine(a: Nat) -> Nat: ...
def place(a: Nat) -> Nat: ...
def share() -> Real: ...
def result(a: Nat, k: Nat) -> Real:
    return result_r(place(a), k) if isFine(a) == 0 else result_f(place(a), k)
def kind(a: Nat) -> Nat:
    return parX_r(place(a)) + 2 * parY_r(place(a)) if isFine(a) == 0 else parX_f(place(a)) + 2 * parY_f(place(a))
assert all(place(a) < (count_r() if isFine(a) == 0 else count_f()) for a in range(total()))
def normErr(a: Nat) -> Real:
    return result(a, 2) + result(a, 5) * (2 * sqrt(result(a, 1) + result(a, 2)) + result(a, 5))
# A normalised state near trial function a has energy within energyErr(a) of energy(a), and residual at most residual(a).
@table(total())
def energy(a: Nat) -> Real:
    return result(a, 0) - result(a, 3) / result(a, 1)
@table(total())
def energyErr(a: Nat) -> Real:
    return (result(a, 4) + result(a, 0) * result(a, 5) ** 2 + abs(result(a, 3) / result(a, 1)) * normErr(a)) / (result(a, 1) - normErr(a))
@table(total())
def residual(a: Nat) -> Real:
    return result(a, 0) * result(a, 5) / sqrt(result(a, 1) - normErr(a)) + abs(result(a, 3) / result(a, 1))
assert all(normErr(a) < result(a, 1) and 0 < energyErr(a) for a in range(total()))
def cross(a: Nat, b: Nat) -> Real:
    return residual(a) * sqrt(energy(b) + energyErr(b) + 1)
def overlap(a: Nat, b: Nat) -> Real:
    return (cross(a, b) + cross(b, a)) / abs(energy(a) - energy(b)) if kind(a) == kind(b) else 0
def coupling(mu: Real, a: Nat, b: Nat) -> Real:
    return min(abs(energy(a) - mu) * overlap(a, b) + cross(a, b), abs(energy(b) - mu) * overlap(a, b) + cross(b, a)) if kind(a) == kind(b) else 0
assert all(a == b or kind(a) != kind(b) or energy(a) != energy(b) for a in range(total()) for b in range(total()))
cluster = total() - (wanted - 1)
gap = rho - lower - share() * (rho + 1)
assert wanted <= total() and 0 < share() and share() < 1 and 0 < gap
def lehmann(a: Nat, b: Nat) -> Real:
    return (energy(a) - lower - 2 * energyErr(a) - (energy(a) - lower) ** 2 / gap - cluster * residual(a) ** 2 / share() if a == b else
        -(coupling(lower, a, b) + abs(energy(a) - lower) * abs(energy(b) - lower) * overlap(a, b) / gap))
def ritz(a: Nat, b: Nat) -> Real:
    return upper - energy(a) - 2 * energyErr(a) if a == b else -coupling(upper, a, b)
assert psd(cluster, lambda a, b: lehmann(wanted - 1 + a, wanted - 1 + b))
assert psd(wanted, lambda a, b: ritz(a, b))
```

The certificate's arrays, by value or by size: total = 15; grid = 56; gridFlat = 56; gridShift = 0.011538430567662484; gridSlack = 8.057190088955601e-08; gridByte: 5 × 25764 × 115; gridSign: 25764; gridNegative = [3825, 5084, 6936, 7809, 8923, 10646, 12810, 12848, 14223, 16733, 17388, 18439, 20654, 21031, 24359]; kapPos_r = [250, 308, 366, 424, 482, 540, 598, 656, 714, 772, 830, 888, 946, 1004]; parX_r = [0, 1, 0, 0, 1, 1, 0, 0, 1, 0, 1, 1, 0, 0]; parY_r = [0, 0, 0, 1, 1, 0, 1, 0, 1, 0, 0, 0, 1, 0]; rows_r: 14 × 2; cols_r = [[4, 1], [4, 1], [4, 1], [4, 1], [4, 1], [4, 1], [4, 1], [4, 1], [4, 1], [4, 1], [4, 1], [4, 1], [4, 1], [4, 1]]; mult_r: 14 × 2 × 56; coefPos_r: 14 × 2 × 56; scales_r: 14 × 6; patches_r = [6, 6, 6, 6, 6, 6, 6, 6, 6, 6, 6, 6, 6, 6]; nearTerms_r: 14 × 3; blocks_r = [5, 5, 6, 6, 6, 6, 6, 6, 6, 6, 7, 7, 7, 7]; panels_r = [[2, 3], [2, 3], [2, 3], [2, 3], [2, 3], [2, 3], [2, 3], [2, 3], [2, 3], [2, 3], [2, 3], [2, 3], [2, 3], [2, 3]]; logBreak_r: 14 × 2 × 3; rule_r: 14 × 2 × 3; pole_r: 14 × 2 × 3; cutRadial_r: 14 × 6 × 5 × 421; cutSpan_r: 14 × 6 × 5 × 3 × 420; spanMult_r: 14 × 2 × 56; restRows_r = [[0, 0], [0, 0], [0, 0], [0, 0], [0, 0], [0, 0], [0, 0], [0, 0], [0, 0], [0, 0], [0, 0], [0, 0], [0, 0], [0, 0]]; cutJet_r: 14 × 6 × 2 × 167; pSide_r: 14 × 6; pFirst_r: 14 × 6; pMid_r: 14 × 6; pHalf_r: 14 × 6; pRad_r: 14 × 6; pTerms_r: 14 × 6 × 3; pDown_r: 14 × 6; pUp_r: 14 × 6; pSeries_r: 14 × 6 × 5; patch_r: 14 × 2 × 3 × 140; terms_r: 14 × 2 × 3 × 140 × 3; cutLad_r: 14 × 2 × 2 × 169; ladTerms_r: 14 × 2 × 2; count_r = 14; block_r = 8; span_r = 1; schemePos_r = 1062; dim_r = [56, 4, 6, 167, 509, 421, 12, 3, 140, 38, 7, 13, 420, 4]; kapPos_f = [8872]; parX_f = [0]; parY_f = [0]; rows_f = [[672, 3000]]; cols_f = [[35, 1]]; mult_f: 1 × 2 × 3000; coefPos_f: 1 × 2 × 3000; scales_f = [[1002800, 1006462, 992649, 996311, 0, 399]]; patches_f = [8]; nearTerms_f = [[420, 681, 420]]; blocks_f = [34]; panels_f = [[2, 3]]; logBreak_f = [[[-6382.548589704555, -55.6638530462831, 0.0], [-6533.794723244301, -57.51271685479261, -0.534468491703423]]]; rule_f = [[[2, 2, 3], [2, 2, 3]]]; pole_f = [[[1.0001714371297878, 1.0001714371297878, 0.0], [1.0001714371297878, 1.0001714371297878, 0.0]]]; cutRadial_f: 1 × 8 × 5 × 9180; cutSpan_f: 1 × 8 × 5 × 3 × 764; spanMult_f: 1 × 2 × 250; restRows_f = [[53, 0]]; cutJet_f: 1 × 8 × 2 × 4331; pSide_f = [[0, 0, 1, 1, 1, 1, 1, 1]]; pFirst_f = [[1, 1, 1, 0, 0, 0, 0, 0]]; pMid_f: 1 × 8; pHalf_f: 1 × 8; pRad_f: 1 × 8; pTerms_f: 1 × 8 × 3; pDown_f = [[3990, 3919, 4127, 4326, 4328, 4330, 4331, 3941]]; pUp_f = [[1915, 1750, 1914, 1700, 1740, 1786, 1833, 1869]]; pSeries_f: 1 × 8 × 5; patch_f: 1 × 2 × 3 × 4372; terms_f: 1 × 2 × 3 × 4372 × 3; cutLad_f: 1 × 2 × 2 × 4333; ladTerms_f = [[[3989, 2330], [4330, 2501]]]; count_f = 1; ….

## Proof

Comments that start with `-->` or `/->` are Lean's own output: what is new in the first goal and its hypotheses before the next tactic, apart from very long entries. In them, … is a subterm that hasn't changed since that goal or hypothesis was last shown.

```lean
/-! ## Lehmann–Maehly and Rayleigh–Ritz for a pair of quadratic forms -/
noncomputable section Abstract
open Finset

structure Forms (E : Type) [AddCommGroup E] [Module ℝ E] where
  a : LinearMap.BilinForm ℝ E
  b : LinearMap.BilinForm ℝ E
  a_symm : ∀ x y, a x y = a y x
  b_symm : ∀ x y, b x y = b y x
  a_pos : ∀ x, 0 ≤ a x x
  b_pos : ∀ x, 0 ≤ b x x

variable {E : Type} [AddCommGroup E] [Module ℝ E]

lemma form_cs (B : LinearMap.BilinForm ℝ E) (hs : ∀ x y, B x y = B y x) (hp : ∀ x, 0 ≤ B x x) (x y : E) :
    |B x y| ≤ √(B x x) * √(B y y) := by
  rw [← Real.sqrt_mul (hp x)]
  --> ⊢ |(B x) y| ≤ √((B x) x * (B y) y)
  apply Real.abs_le_sqrt
  --> ⊢ (B x) y ^ 2 ≤ (B x) x * (B y) y
  have := discrim_le_zero (a := B y y) (b := 2 * B x y) (c := B x x) (fun t => by
    --> t : ℝ  ⊢ 0 ≤ (B y) y * (t * t) + 2 * (B x) y * t + (B x) x
    have := hp (x + t • y)
    --> this : 0 ≤ (B (x + t • y)) (x + t • y)
    simp [hs y x] at this
    --> this : 0 ≤ (B x) x + t * (B x) y + t * ((B x) y + t * (B y) y)
    linarith)
  --> this : discrim ((B y) y) (2 * (B x) y) ((B x) x) ≤ 0
  unfold discrim at this
  --> this : (2 * (B x) y) ^ 2 - 4 * (B y) y * (B x) x ≤ 0
  linarith

lemma form_sum {n : ℕ} (B : LinearMap.BilinForm ℝ E) (c : Fin n → ℝ) (v : Fin n → E) :
    B (∑ i, c i • v i) (∑ i, c i • v i) = ∑ i, ∑ j, c i * B (v i) (v j) * c j := by
  rw [LinearMap.BilinForm.sum_left]
  --> ⊢ ∑ i, (B (c i • v i)) (∑ i, c i • v i) = ∑ i, ∑ j, c i * (B (v i)) (v j) * c j
  refine sum_congr rfl fun i _ => ?_
  --> i : Fin n;  x✝ : i ∈ univ  ⊢ (B (c i • v i)) (∑ i, c i • v i) = ∑ j, c i * (B (v i)) (v j) * c j
  rw [LinearMap.BilinForm.sum_right]
  --> ⊢ ∑ i_1, (B (c i • v i)) (c i_1 • v i_1) = ∑ j, c i * (B (v i)) (v j) * c j
  refine sum_congr rfl fun j _ => ?_
  --> j : Fin n;  x✝ : j ∈ univ  ⊢ (B (c i • v i)) (c j • v j) = c i * (B (v i)) (v j) * c j
  simp; /-> ⊢ c j * (c i * (B (v i)) (v j)) = c i * (B (v i)) (v j) * c j -/ ring

lemma comparison {n : ℕ} (A M : Fin n → Fin n → ℝ) (hM : ∀ x : Fin n → ℝ, 0 ≤ ∑ i, ∑ j, x i * M i j * x j)
    (hd : ∀ i, M i i < A i i) (ho : ∀ i j, i ≠ j → |A i j| ≤ -M i j) (c : Fin n → ℝ) (hc : c ≠ 0) :
    0 < ∑ i, ∑ j, c i * A i j * c j := by
  obtain ⟨k, hk⟩ := Function.ne_iff.1 hc
  --> k : Fin n;  hk : c k ≠ 0 k
  have le : ∀ i j, |c i| * M i j * |c j| ≤ c i * A i j * c j := by
    intro i j
    --> i j : Fin n
    by_cases h : i = j
    --> h : i = j
    · subst h
      --> ⊢ |c i| * M i i * |c i| ≤ c i * A i i * c i
      rw [mul_right_comm, abs_mul_abs_self]
      --> ⊢ c i * c i * M i i ≤ c i * A i i * c i
      nlinarith [hd i, mul_self_nonneg (c i)]
    --> h : ¬i = j
    · have := neg_abs_le (c i * A i j * c j)
      --> this : -|c i * A i j * c j| ≤ c i * A i j * c j
      rw [abs_mul, abs_mul] at this
      --> this : -(|c i| * |A i j| * |c j|) ≤ c i * A i j * c j
      nlinarith [ho i j h, mul_nonneg (abs_nonneg (c i)) (abs_nonneg (c j))]
  refine (hM fun i => |c i|).trans_lt (sum_lt_sum (fun i _ => sum_le_sum fun j _ => le i j)
    ⟨k, mem_univ _, sum_lt_sum (fun j _ => le k j) ⟨k, mem_univ _, ?_⟩⟩)
  --> ⊢ |c k| * M k k * |c k| < c k * A k k * c k
  rw [mul_right_comm, abs_mul_abs_self]
  --> ⊢ c k * c k * M k k < c k * A k k * c k
  nlinarith [hd k, mul_self_pos.2 (show c k ≠ 0 from hk)]

namespace Forms
variable (F : Forms E)
def Q (μ : ℝ) : LinearMap.BilinForm ℝ E := F.a - μ • F.b
lemma Q_apply (μ : ℝ) (x y : E) : F.Q μ x y = F.a x y - μ * F.b x y := rfl
lemma Q_symm (μ : ℝ) (x y : E) : F.Q μ x y = F.Q μ y x := by rw [Q_apply, Q_apply, F.a_symm, F.b_symm]
def N (x : E) : ℝ := √(F.a x x + F.b x x)
lemma N_pos (x : E) : 0 ≤ F.N x := Real.sqrt_nonneg _
lemma N_sq (x : E) : F.N x ^ 2 = F.a x x + F.b x x := Real.sq_sqrt (add_nonneg (F.a_pos x) (F.b_pos x))
lemma b_le (x : E) : √(F.b x x) ≤ F.N x := Real.sqrt_le_sqrt (by linarith [F.a_pos x])

lemma Q_le {μ : ℝ} (h : 1 ≤ μ) (x y : E) : |F.Q μ x y| ≤ μ * (F.N x * F.N y) := by
  have h1 := form_cs F.a F.a_symm F.a_pos x y
  --> h1 : |(F.a x) y| ≤ √((F.a x) x) * √((F.a y) y)
  have h2 := form_cs F.b F.b_symm F.b_pos x y
  --> h2 : |(F.b x) y| ≤ √((F.b x) x) * √((F.b y) y)
  have h3 : √(F.a x x) * √(F.a y y) + √(F.b x x) * √(F.b y y) ≤ F.N x * F.N y := by
    apply le_of_sq_le_sq _ (mul_nonneg (F.N_pos x) (F.N_pos y))
    --> ⊢ (√((F.a x) x) * √((F.a y) y) + √((F.b x) x) * √((F.b y) y)) ^ 2 ≤ (F.N x * F.N y) ^ 2
    have key : ∀ p q r s : ℝ, (p * q + r * s) ^ 2 ≤ (p ^ 2 + r ^ 2) * (q ^ 2 + s ^ 2) :=
      fun p q r s => by nlinarith [sq_nonneg (p * s - r * q)]
    refine (key _ _ _ _).trans ?_
    --> ⊢ (√((F.a x) x) ^ 2 + √((F.b x) x) ^ 2) * (√((F.a y) y) ^ 2 + √((F.b y) y) ^ 2) ≤ (F.N x * F.N y) ^ 2
    simp only [mul_pow, N_sq, Real.sq_sqrt (F.a_pos _), Real.sq_sqrt (F.b_pos _), le_refl]
  refine (abs_sub (F.a x y) (μ * F.b x y)).trans ?_
  --> ⊢ |(F.a x) y| + |μ * (F.b x) y| ≤ μ * (F.N x * F.N y)
  rw [abs_mul, abs_of_pos (a := μ) (by linarith)]
  --> ⊢ |(F.a x) y| + μ * |(F.b x) y| ≤ μ * (F.N x * F.N y)
  nlinarith [abs_nonneg (F.a x y)]

/-- A normalised state whose energy is within `q` of `θ`, and whose residual is at most `r`. -/
structure Mode (S : Submodule ℝ E) (v : E) (θ q r : ℝ) : Prop where
  mem : v ∈ S
  unit : F.b v v = 1
  energy : |F.a v v - θ| ≤ q
  pos : 0 ≤ r
  res : ∀ φ ∈ S, |F.Q θ v φ| ≤ r * F.N φ

lemma mode_of {S : Submodule ℝ E} {u v : E} {l B eB G eG η eb : ℝ} (hl : 1 ≤ l) (hv : v ∈ S)
    (hu : ∀ φ ∈ S, F.Q l u φ = 0) (hB : |F.b u u - B| ≤ eB) (hG : |F.Q l u u - G| ≤ eG)
    (hη : F.N (u - v) ≤ η) (he : eb = eB + η * (2 * √(B + eB) + η)) (hlt : eb < B) :
    ∃ c : ℝ, F.Mode S (c • v) (l - G / B) ((eG + l * η ^ 2 + |G / B| * eb) / (B - eb))
      (l * η / √(B - eb) + |G / B|) := by
  obtain ⟨w, rfl⟩ : ∃ w, v = u - w := ⟨u - v, by simp⟩
  --> ⊢ ∃ c, F.Mode S (c • (u - w)) (l - G / B) … (l * η / √(B - eb) + |G / B|)
  rw [sub_sub_cancel] at hη
  --> hη : F.N w ≤ η
  have η0 := (F.N_pos w).trans hη
  --> η0 : 0 ≤ η
  have hb : |F.b (u - w) (u - w) - B| ≤ eb := by
    have h1 : |F.b u w| ≤ √(B + eB) * η := (form_cs F.b F.b_symm F.b_pos u w).trans
      (mul_le_mul (Real.sqrt_le_sqrt (by linarith [(abs_le.1 hB).2])) ((F.b_le w).trans hη)
        (Real.sqrt_nonneg _) (Real.sqrt_nonneg _))
    have h2 : F.b w w ≤ η ^ 2 := by nlinarith [F.N_sq w, F.a_pos w, F.N_pos w]
    simp only [map_sub, LinearMap.sub_apply, F.b_symm w u]
    --> ⊢ |(F.b u) u - (F.b u) w - ((F.b u) w - (F.b w) w) - B| ≤ eb
    rw [abs_le] at *
    --> hB : -eB ≤ (F.b u) u - B ∧ (F.b u) u - B ≤ eB;  hG : -eG ≤ ((F.Q l) u) u - G ∧ ((F.Q l) u) u - G ≤ eG
    --> h1 : -(√(B + eB) * η) ≤ (F.b u) w ∧ (F.b u) w ≤ √(B + eB) * η
    --> ⊢ -eb ≤ … ∧ (F.b u) u - (F.b u) w - ((F.b u) w - (F.b w) w) - B ≤ eb
    constructor <;> linarith [F.b_pos w]
  have hq : |F.Q l (u - w) (u - w) + G| ≤ eG + l * η ^ 2 := by
    have h1 : |F.Q l w w| ≤ l * (η * η) := (F.Q_le hl w w).trans (by have := F.N_pos w; /-> this : 0 ≤ F.N w  ⊢ l * (F.N w * F.N w) ≤ l * (η * η) -/ gcongr)
    have h2 := hu _ hv
    --> h2 : ((F.Q l) u) (u - w) = 0
    simp only [map_sub, LinearMap.sub_apply, F.Q_symm l w u] at h2 ⊢
    --> h2 : ((F.Q l) u) u - ((F.Q l) u) w = 0
    --> ⊢ |((F.Q l) u) u - ((F.Q l) u) w - (((F.Q l) u) w - ((F.Q l) w) w) + G| ≤ eG + l * η ^ 2
    rw [abs_le] at *
    --> hB : -eB ≤ (F.b u) u - B ∧ (F.b u) u - B ≤ eB;  hG : -eG ≤ ((F.Q l) u) u - G ∧ ((F.Q l) u) u - G ≤ eG
    --> hb : -eb ≤ (F.b (u - w)) (u - w) - B ∧ (F.b (u - w)) (u - w) - B ≤ eb
    --> h1 : -(l * (η * η)) ≤ ((F.Q l) w) w ∧ ((F.Q l) w) w ≤ l * (η * η)
    --> ⊢ -(eG + l * η ^ 2) ≤ … ∧ ((F.Q l) u) u - ((F.Q l) u) w - (((F.Q l) u) w - ((F.Q l) w) w) + G ≤ eG + l * η ^ 2
    constructor <;> linarith
  have hr : ∀ φ ∈ S, |F.Q l (u - w) φ| ≤ l * (η * F.N φ) := fun φ h => by
    --> φ : E;  h : φ ∈ S  ⊢ |((F.Q l) (u - w)) φ| ≤ l * (η * F.N φ)
    simp only [map_sub, LinearMap.sub_apply, hu φ h, zero_sub, abs_neg]
    --> ⊢ |((F.Q l) w) φ| ≤ l * (η * F.N φ)
    exact (F.Q_le hl w φ).trans (by have := F.N_pos φ; /-> this : 0 ≤ F.N φ  ⊢ l * (F.N w * F.N φ) ≤ l * (η * F.N φ) -/ gcongr)
  generalize u - w = v at *
  --> hv : v ∈ S;  hb : |(F.b v) v - B| ≤ eb;  hq : |((F.Q l) v) v + G| ≤ eG + l * η ^ 2
  --> hr : ∀ φ ∈ S, |((F.Q l) v) φ| ≤ l * (η * F.N φ)
  --> ⊢ ∃ c, F.Mode S (c • v) (l - G / B) ((eG + l * η ^ 2 + |G / B| * eb) / (B - eb)) (l * η / √(B - eb) + |G / B|)
  have e0 := (abs_nonneg _).trans hb
  --> e0 : 0 ≤ eb
  have B0 : B ≠ 0 := by linarith
  have lo : B - eb ≤ F.b v v := by linarith [(abs_le.1 hb).1]
  have p0 : 0 < B - eb := by linarith
  have s0 : 0 < √(F.b v v) := Real.sqrt_pos.2 (by linarith)
  have ss := Real.sq_sqrt (F.b_pos v)
  --> ss : √((F.b v) v) ^ 2 = (F.b v) v
  have sl := Real.sqrt_le_sqrt lo
  --> sl : √(B - eb) ≤ √((F.b v) v)
  have cs := form_cs F.b F.b_symm F.b_pos v
  --> cs : ∀ (y : E), |(F.b v) y| ≤ √((F.b v) v) * √((F.b y) y)
  generalize √(F.b v v) = s at *
  --> s : ℝ;  s0 : 0 < s;  ss : s ^ 2 = (F.b v) v;  sl : √(B - eb) ≤ s
  --> cs : ∀ (y : E), |(F.b v) y| ≤ s * √((F.b y) y)
  refine ⟨s⁻¹, S.smul_mem _ hv, ?_, ?_, by positivity, fun φ h => ?_⟩
  --> ⊢ (F.b (s⁻¹ • v)) (s⁻¹ • v) = 1
  · simp [← ss]; /-> ⊢ s⁻¹ * (s⁻¹ * s ^ 2) = 1 -/ field_simp
  --> ⊢ |(F.a (s⁻¹ • v)) (s⁻¹ • v) - (l - G / B)| ≤ (eG + l * η ^ 2 + |G / B| * eb) / (B - eb)
  · have : F.a (s⁻¹ • v) (s⁻¹ • v) - (l - G / B) = ((F.Q l v v + G) + G / B * (F.b v v - B)) / F.b v v := by
      simp [Q_apply, ← ss]; field_simp; /-> ⊢ (F.a v) v * B - s ^ 2 * (l * B - G) = B * ((F.a v) v - s ^ 2 * l + G) + G * (s ^ 2 - B) -/ ring
    rw [this, abs_div, abs_of_nonneg (F.b_pos v)]
    --> ⊢ |((F.Q l) v) v + G + G / B * ((F.b v) v - B)| / (F.b v) v ≤ (eG + l * η ^ 2 + |G / B| * eb) / (B - eb)
    have h : |(F.Q l v v + G) + G / B * (F.b v v - B)| ≤ eG + l * η ^ 2 + |G / B| * eb :=
      (abs_add_le _ _).trans (by rw [abs_mul]; /-> ⊢ |((F.Q l) v) v + G| + |G / B| * |(F.b v) v - B| ≤ eG + l * η ^ 2 + |G / B| * eb -/ gcongr)
    exact div_le_div₀ ((abs_nonneg _).trans h) h p0 lo
  --> φ : E;  h : φ ∈ S  ⊢ |((F.Q (l - G / B)) (s⁻¹ • v)) φ| ≤ (l * η / √(B - eb) + |G / B|) * F.N φ
  · have : F.Q (l - G / B) (s⁻¹ • v) φ = F.Q l v φ / s + G / B * (F.b v φ / s) := by
      simp [Q_apply]; /-> ⊢ s⁻¹ * ((F.a v) φ - (l - G / B) * (F.b v) φ) = ((F.a v) φ - l * (F.b v) φ) / s + G / B * ((F.b v) φ / s) -/ ring
    rw [this, add_mul]
    --> ⊢ |((F.Q l) v) φ / s + G / B * ((F.b v) φ / s)| ≤ l * η / √(B - eb) * F.N φ + |G / B| * F.N φ
    refine (abs_add_le _ _).trans (add_le_add ?_ ?_)
    --> ⊢ |((F.Q l) v) φ / s| ≤ l * η / √(B - eb) * F.N φ
    · rw [abs_div, abs_of_pos s0, div_mul_eq_mul_div, mul_assoc]
      --> ⊢ |((F.Q l) v) φ| / s ≤ l * (η * F.N φ) / √(B - eb)
      exact div_le_div₀ ((abs_nonneg _).trans (hr φ h)) (hr φ h) (by positivity) sl
    --> ⊢ |G / B * ((F.b v) φ / s)| ≤ |G / B| * F.N φ
    · rw [abs_mul, abs_div (F.b v φ), abs_of_pos s0]
      --> ⊢ |G / B| * (|(F.b v) φ| / s) ≤ |G / B| * F.N φ
      gcongr
      --> ⊢ |(F.b v) φ| / s ≤ F.N φ
      rw [div_le_iff₀' s0]
      --> ⊢ |(F.b v) φ| ≤ s * F.N φ
      exact (cs φ).trans (by gcongr; /-> ⊢ √((F.b φ) φ) ≤ F.N φ -/ exact F.b_le φ)

variable {F} {S : Submodule ℝ E}
lemma Mode.cross {v w : E} {θ q r θ' q' r' : ℝ} (h : F.Mode S v θ q r) (h' : F.Mode S w θ' q' r') :
    |F.Q θ v w| ≤ r * √(θ' + q' + 1) :=
  (h.res w h'.mem).trans (mul_le_mul_of_nonneg_left
    (Real.sqrt_le_sqrt (by linarith [h'.unit, (abs_le.1 h'.energy).2])) h.pos)

/-- The Lehmann–Maehly theorem. -/
theorem lehmann {n k m : ℕ} (hm : m < n + k) {ρ μ t g : ℝ} (ℓ : Fin m → E →ₗ[ℝ] ℝ)
    (rough : ∀ φ ∈ S, (∀ j, ℓ j φ = 0) → 0 ≤ F.Q ρ φ φ) (t0 : 0 < t) (t1 : t < 1)
    (hg : g = ρ - μ - t * (ρ + 1)) (g0 : 0 < g) (v : Fin k → E) (θ q r : Fin k → ℝ)
    (hv : ∀ i, F.Mode S (v i) (θ i) (q i) (r i))
    (pos : ∀ c : Fin k → ℝ, c ≠ 0 → 0 < ∑ i, ∑ j, c i * (F.Q μ (v i) (v j) -
      (θ i - μ) * (θ j - μ) * F.b (v i) (v j) / g - if i = j then k * r i ^ 2 / t else 0) * c j)
    (φ : Fin n → E) (hφ : ∀ i, φ i ∈ S) :
    ∃ c : Fin n → ℝ, c ≠ 0 ∧ 0 ≤ F.Q μ (∑ i, c i • φ i) (∑ i, c i • φ i) := by
  obtain ⟨⟨d, c⟩, hk, hne⟩ := Submodule.exists_mem_ne_zero_of_ne_bot (LinearMap.ker_ne_bot_of_finrank_lt
    (f := (LinearMap.pi ℓ).comp ((Fintype.linearCombination ℝ φ).coprod (Fintype.linearCombination ℝ v)))
    (by simpa using hm))
  --> d : Fin n → ℝ;  c : Fin k → ℝ
  --> hk : (d, c) ∈ (LinearMap.pi ℓ ∘ₗ (Fintype.linearCombination ℝ φ).coprod (Fintype.linearCombination ℝ v)).ker
  --> hne : (d, c) ≠ 0
  obtain ⟨χ, hχ⟩ : ∃ χ, χ = ∑ i, d i • φ i + ∑ i, c i • v i := ⟨_, rfl⟩
  have mem : χ ∈ S := hχ ▸ S.add_mem (S.sum_mem fun i _ => S.smul_mem _ (hφ i))
    (S.sum_mem fun i _ => S.smul_mem _ (hv i).mem)
  have h0 := rough χ mem fun j => by rw [hχ]; /-> j : Fin m  ⊢ (ℓ j) (∑ i, d i • φ i + ∑ i, c i • v i) = 0 -/ exact congrFun (LinearMap.mem_ker.1 hk) j
  --> h0 : 0 ≤ ((F.Q ρ) χ) χ
  have hf := form_sum F.b (fun i => c i * (θ i - μ)) v
  --> hf : (F.b (∑ i, (c i * (θ i - μ)) • v i)) (∑ i, (c i * (θ i - μ)) • v i) = ∑ i, ∑ j, c i * (θ i - μ) * (F.b (v i)) (v j) * (c j * (θ j - μ))
  have hw := form_sum (F.Q μ) c v
  --> hw : ((F.Q μ) (∑ i, c i • v i)) (∑ i, c i • v i) = ∑ i, ∑ j, c i * ((F.Q μ) (v i)) (v j) * c j
  have h1 : F.Q μ (∑ i, c i • v i) χ ≤ F.b (∑ i, (c i * (θ i - μ)) • v i) χ + (∑ i, |c i| * r i) * F.N χ := by
    simp only [LinearMap.BilinForm.sum_left, sum_mul, ← sum_add_distrib]
    --> ⊢ ∑ i, ((F.Q μ) (c i • v i)) χ ≤ ∑ x, ((F.b ((c x * (θ x - μ)) • v x)) χ + |c x| * r x * F.N χ)
    refine sum_le_sum fun i _ => ?_
    --> i : Fin k;  x✝ : i ∈ univ
    --> ⊢ ((F.Q μ) (c i • v i)) χ ≤ (F.b ((c i * (θ i - μ)) • v i)) χ + |c i| * r i * F.N χ
    have := (le_abs_self (c i * F.Q (θ i) (v i) χ)).trans
      ((abs_mul _ _).trans_le (mul_le_mul_of_nonneg_left ((hv i).res χ mem) (abs_nonneg _)))
    --> this : c i * ((F.Q (θ i)) (v i)) χ ≤ |c i| * (r i * F.N χ)
    simp [Q_apply] at this ⊢
    --> this : c i * ((F.a (v i)) χ - θ i * (F.b (v i)) χ) ≤ |c i| * (r i * F.N χ)
    --> ⊢ c i * ((F.a (v i)) χ - μ * (F.b (v i)) χ) ≤ c i * (θ i - μ) * (F.b (v i)) χ + |c i| * r i * F.N χ
    linarith
  have h2 : (∑ i, |c i| * r i) ^ 2 / t ≤ ∑ i, c i * (k * r i ^ 2 / t) * c i := by
    refine (div_le_div_of_nonneg_right sq_sum_le_card_mul_sum_sq t0.le).trans_eq ?_
    --> ⊢ (↑(#univ) * ∑ i, (|c i| * r i) ^ 2) / t = ∑ i, c i * (↑k * r i ^ 2 / t) * c i
    simp only [card_univ, Fintype.card_fin, mul_sum, sum_div, mul_pow, sq_abs]
    --> ⊢ ∑ i, ↑k * (c i ^ 2 * r i ^ 2) / t = ∑ i, c i * (↑k * r i ^ 2 / t) * c i
    exact sum_congr rfl fun i _ => by ring
  have key : ∑ i, ∑ j, c i * (F.Q μ (v i) (v j) - (θ i - μ) * (θ j - μ) * F.b (v i) (v j) / g -
      if i = j then k * r i ^ 2 / t else 0) * c j ≤ F.Q μ (∑ i, d i • φ i) (∑ i, d i • φ i) := by
    have e : ∀ i j, c i * (F.Q μ (v i) (v j) - (θ i - μ) * (θ j - μ) * F.b (v i) (v j) / g -
        if i = j then k * r i ^ 2 / t else 0) * c j = c i * F.Q μ (v i) (v j) * c j -
        c i * (θ i - μ) * F.b (v i) (v j) * (c j * (θ j - μ)) / g -
        if i = j then c i * (k * r i ^ 2 / t) * c j else 0 := fun i j => by split_ifs <;> ring
    simp only [e, sum_sub_distrib, ← sum_div, ← hf, ← hw, sum_ite_eq, mem_univ, if_true]
    --> ⊢ ((F.Q μ) (∑ i, c i • v i)) (∑ i, c i • v i) - (F.b (∑ i, (c i * (θ i - μ)) • v i)) (∑ i, (c i * (θ i - μ)) • v i) / g - ∑ x, c x * (↑k * r x ^ 2 / t) * c x ≤ …
    rw [eq_sub_of_add_eq hχ.symm]
    --> ⊢ … ≤ ((F.Q μ) (χ - ∑ i, c i • v i)) (χ - ∑ i, c i • v i)
    generalize ∑ i, c i • v i = w at h1 ⊢
    --> w : E;  h1 : ((F.Q μ) w) χ ≤ (F.b (∑ i, (c i * (θ i - μ)) • v i)) χ + (∑ i, |c i| * r i) * F.N χ
    --> ⊢ ((F.Q μ) w) w - … - ∑ x, c x * (↑k * r x ^ 2 / t) * c x ≤ ((F.Q μ) (χ - w)) (χ - w)
    generalize ∑ i, (c i * (θ i - μ)) • v i = f at h1 ⊢
    --> f : E;  h1 : ((F.Q μ) w) χ ≤ (F.b f) χ + (∑ i, |c i| * r i) * F.N χ
    --> ⊢ ((F.Q μ) w) w - (F.b f) f / g - ∑ x, c x * (↑k * r x ^ 2 / t) * c x ≤ ((F.Q μ) (χ - w)) (χ - w)
    generalize ∑ i, |c i| * r i = η at h1 h2
    --> η : ℝ;  h1 : ((F.Q μ) w) χ ≤ (F.b f) χ + η * F.N χ
    --> h2 : η ^ 2 / t ≤ ∑ i, c i * (↑k * r i ^ 2 / t) * c i
    have h3 : 2 * F.b f χ - g * F.b χ χ ≤ F.b f f / g := by
      have := F.b_pos (f - g • χ)
      --> this : 0 ≤ (F.b (f - g • χ)) (f - g • χ)
      simp [F.b_symm χ f] at this
      --> this : g * ((F.b f) χ - g * (F.b χ) χ) ≤ (F.b f) f - g * (F.b f) χ
      rw [le_div_iff₀ g0]; /-> ⊢ (2 * (F.b f) χ - g * (F.b χ) χ) * g ≤ (F.b f) f -/ linarith
    have h4 : 2 * η * F.N χ - t * F.N χ ^ 2 ≤ η ^ 2 / t := by
      rw [le_div_iff₀ t0]; /-> ⊢ (2 * η * F.N χ - t * F.N χ ^ 2) * t ≤ η ^ 2 -/ nlinarith [sq_nonneg (η - t * F.N χ)]
    have h5 := mul_nonneg (sub_pos.2 t1).le h0
    --> h5 : 0 ≤ (1 - t) * ((F.Q ρ) χ) χ
    simp only [map_sub, LinearMap.sub_apply, F.Q_symm μ χ w]
    --> ⊢ … ≤ ((F.Q μ) χ) χ - ((F.Q μ) w) χ - (((F.Q μ) w) χ - ((F.Q μ) w) w)
    rw [N_sq] at h4
    --> h4 : 2 * η * F.N χ - t * ((F.a χ) χ + (F.b χ) χ) ≤ η ^ 2 / t
    rw [Q_apply] at h5
    --> h5 : 0 ≤ (1 - t) * ((F.a χ) χ - ρ * (F.b χ) χ)
    rw [F.Q_apply μ χ χ]
    --> ⊢ … ≤ (F.a χ) χ - μ * (F.b χ) χ - ((F.Q μ) w) χ - (((F.Q μ) w) χ - ((F.Q μ) w) w)
    have : g * F.b χ χ = (ρ - μ - t * (ρ + 1)) * F.b χ χ := by rw [hg]
    linarith
  by_cases hc : c = 0
  --> hc : c = 0
  · exact ⟨d, fun hd => hne (by rw [hc, hd]; rfl), le_trans (by simp [hc]) key⟩
  --> hc : ¬c = 0
  · have := (pos c hc).trans_le key
    --> this : 0 < ((F.Q μ) (∑ i, d i • φ i)) (∑ i, d i • φ i)
    exact ⟨d, fun hd => by simp [hd] at this, this.le⟩

end Forms
end Abstract

/-! ## Functions with a bounded analytic continuation to the unit disc -/
noncomputable section Analytic
open Finset Metric Topology ComplexConjugate

def Holo (f : ℝ → ℂ) (M : ℝ) : Prop :=
  ∃ F : ℂ → ℂ, (∀ z : ℂ, ‖z‖ < 1 → DifferentiableAt ℂ F z ∧ ‖F z‖ ≤ M) ∧ ∀ x : ℝ, |x| < 1 → F x = f x

lemma diff_conj {F : ℂ → ℂ} {z : ℂ} (h : DifferentiableAt ℂ F (conj z)) :
    DifferentiableAt ℂ (fun z => conj (F (conj z))) z := by
  simpa [Function.comp_def] using h.conj_conj

namespace Holo
variable {f g : ℝ → ℂ} {M N : ℝ}
lemma nonneg (h : Holo f M) : 0 ≤ M := by
  obtain ⟨F, h, -⟩ := h
  --> F : ℂ → ℂ;  h : ∀ (z : ℂ), ‖z‖ < 1 → DifferentiableAt ℂ F z ∧ ‖F z‖ ≤ M
  exact (norm_nonneg _).trans (h 0 (by simp)).2
lemma mono (h : Holo f M) (e : ∀ x, |x| < 1 → f x = g x) (l : M ≤ N) : Holo g N := by
  obtain ⟨F, h, k⟩ := h
  --> F : ℂ → ℂ;  h : ∀ (z : ℂ), ‖z‖ < 1 → DifferentiableAt ℂ F z ∧ ‖F z‖ ≤ M
  --> k : ∀ (x : ℝ), |x| < 1 → F ↑x = f x
  exact ⟨F, fun z hz => ⟨(h z hz).1, (h z hz).2.trans l⟩, fun x hx => (k x hx).trans (e x hx)⟩
lemma const (c : ℂ) : Holo (fun _ => c) ‖c‖ := ⟨fun _ => c, by simp, by simp⟩
lemma add (h : Holo f M) (h' : Holo g N) : Holo (fun x => f x + g x) (M + N) := by
  obtain ⟨F, h, k⟩ := h
  --> F : ℂ → ℂ;  h : ∀ (z : ℂ), ‖z‖ < 1 → DifferentiableAt ℂ F z ∧ ‖F z‖ ≤ M
  --> k : ∀ (x : ℝ), |x| < 1 → F ↑x = f x
  obtain ⟨G, h', k'⟩ := h'
  --> G : ℂ → ℂ;  h' : ∀ (z : ℂ), ‖z‖ < 1 → DifferentiableAt ℂ G z ∧ ‖G z‖ ≤ N
  --> k' : ∀ (x : ℝ), |x| < 1 → G ↑x = g x
  exact ⟨fun z => F z + G z, fun z hz => ⟨(h z hz).1.add (h' z hz).1, norm_add_le_of_le (h z hz).2 (h' z hz).2⟩,
    fun x hx => by simp [k x hx, k' x hx]⟩
lemma mul (h : Holo f M) (h' : Holo g N) : Holo (fun x => f x * g x) (M * N) := by
  obtain ⟨F, h, k⟩ := h
  --> F : ℂ → ℂ;  h : ∀ (z : ℂ), ‖z‖ < 1 → DifferentiableAt ℂ F z ∧ ‖F z‖ ≤ M
  --> k : ∀ (x : ℝ), |x| < 1 → F ↑x = f x
  obtain ⟨G, h', k'⟩ := h'
  --> G : ℂ → ℂ;  h' : ∀ (z : ℂ), ‖z‖ < 1 → DifferentiableAt ℂ G z ∧ ‖G z‖ ≤ N
  --> k' : ∀ (x : ℝ), |x| < 1 → G ↑x = g x
  exact ⟨fun z => F z * G z, fun z hz => ⟨(h z hz).1.mul (h' z hz).1, norm_mul_le_of_le (h z hz).2 (h' z hz).2⟩,
    fun x hx => by simp [k x hx, k' x hx]⟩
lemma comp (h : Holo f M) {G : ℂ → ℂ} (d : Differentiable ℂ G) (b : ∀ z, ‖z‖ ≤ M → ‖G z‖ ≤ N) :
    Holo (fun x => G (f x)) N := by
  obtain ⟨F, h, k⟩ := h
  --> F : ℂ → ℂ;  h : ∀ (z : ℂ), ‖z‖ < 1 → DifferentiableAt ℂ F z ∧ ‖F z‖ ≤ M
  --> k : ∀ (x : ℝ), |x| < 1 → F ↑x = f x
  exact ⟨fun z => G (F z), fun z hz => ⟨(d _).comp z (h z hz).1, b _ (h z hz).2⟩, fun x hx => by simp [k x hx]⟩
lemma star (h : Holo f M) : Holo (fun x => conj (f x)) M := by
  obtain ⟨F, h, k⟩ := h
  --> F : ℂ → ℂ;  h : ∀ (z : ℂ), ‖z‖ < 1 → DifferentiableAt ℂ F z ∧ ‖F z‖ ≤ M
  --> k : ∀ (x : ℝ), |x| < 1 → F ↑x = f x
  refine ⟨fun z => conj (F (conj z)), fun z hz => ?_, fun x hx => by simp [k x hx]⟩
  --> z : ℂ;  hz : ‖z‖ < 1
  --> ⊢ DifferentiableAt ℂ (fun z => (starRingEnd ℂ) (F ((starRingEnd ℂ) z))) z ∧ ‖(fun z => (starRingEnd ℂ) (F ((starRingEnd ℂ) z))) z‖ ≤ M
  have := h (conj z) (by simpa using hz)
  --> this : DifferentiableAt ℂ F ((starRingEnd ℂ) z) ∧ ‖F ((starRingEnd ℂ) z)‖ ≤ M
  exact ⟨diff_conj this.1, by simpa using this.2⟩
lemma re (h : Holo f M) : Holo (fun x => (f x).re) M :=
  ((h.add h.star).mul (const (1 / 2))).mono (fun x _ => by rw [Complex.add_conj]; simp; ring) (by simp; /-> ⊢ (M + M) * 2⁻¹ ≤ M -/ linarith)
lemma im (h : Holo f M) : Holo (fun x => (f x).im) M :=
  (h.mul (const (-Complex.I))).re.mono (by simp) (by simp)
lemma sum {n : ℕ} {f : ℕ → ℝ → ℂ} {M : ℕ → ℝ} (h : ∀ k < n, Holo (f k) (M k)) :
    Holo (fun x => ∑ k ∈ range n, f k x) (∑ k ∈ range n, M k) := by
  induction n with
  --> h : ∀ k < 0, Holo (f k) (M k)  ⊢ Holo (fun x => ∑ k ∈ range 0, f k x) (∑ k ∈ range 0, M k)
  | zero => simpa using const 0
  --> ih : (∀ k < n, Holo (f k) (M k)) → Holo (fun x => ∑ k ∈ range n, f k x) (∑ k ∈ range n, M k)
  --> h : ∀ k < n + 1, Holo (f k) (M k)
  --> ⊢ Holo (fun x => ∑ k ∈ range (n + 1), f k x) (∑ k ∈ range (n + 1), M k)
  | succ n ih => simpa only [sum_range_succ] using (ih fun k hk => h k (by omega)).add (h n (by omega))
end Holo

lemma cauchy {F : ℂ → ℂ} {M : ℝ} (h : ∀ z : ℂ, ‖z‖ < 1 → DifferentiableAt ℂ F z ∧ ‖F z‖ ≤ M) (n : ℕ) :
    ‖iteratedDeriv n F 0 / n.factorial‖ ≤ M := by
  rw [norm_div, Complex.norm_natCast, div_le_iff₀' (by positivity)]
  --> ⊢ ‖iteratedDeriv n F 0‖ ≤ ↑n.factorial * M
  have c : ContinuousAt (fun r : ℝ => n.factorial * M / r ^ n) 1 := by fun_prop (disch := simp)
  have t := c.tendsto.mono_left (nhdsWithin_le_nhds (s := Set.Iio 1))
  --> t : Filter.Tendsto (fun r => ↑n.factorial * M / r ^ n) (𝓝[<] 1) (𝓝 (↑n.factorial * M / 1 ^ n))
  simp only [one_pow, div_one] at t
  --> t : Filter.Tendsto (fun r => ↑n.factorial * M / r ^ n) (𝓝[<] 1) (𝓝 (↑n.factorial * M))
  refine ge_of_tendsto t ?_
  --> ⊢ ∀ᶠ (c : ℝ) in 𝓝[<] 1, ‖iteratedDeriv n F 0‖ ≤ ↑n.factorial * M / c ^ n
  filter_upwards [Ioo_mem_nhdsLT (zero_lt_one' ℝ)] with r hr
  --> r : ℝ;  hr : r ∈ Set.Ioo 0 1  ⊢ ‖iteratedDeriv n F 0‖ ≤ ↑n.factorial * M / r ^ n
  refine Complex.norm_iteratedDeriv_le_of_forall_mem_sphere_norm_le n hr.1
    (DifferentiableOn.diffContOnCl_ball (U := ball 0 1) (fun z hz => (h z (by simpa using hz)).1.differentiableWithinAt)
      (closedBall_subset_ball hr.2)) fun z hz => (h z ?_).2
  --> z : ℂ;  hz : z ∈ sphere 0 r  ⊢ ‖z‖ < 1
  rw [mem_sphere_zero_iff_norm.1 hz]; /-> ⊢ r < 1 -/ exact hr.2

lemma taylor_tail {F : ℂ → ℂ} {M : ℝ} (h : ∀ z : ℂ, ‖z‖ < 1 → DifferentiableAt ℂ F z ∧ ‖F z‖ ≤ M) (T : ℕ)
    {x : ℝ} (hx : |x| < 1) :
    ‖F x - ∑ n ∈ range T, iteratedDeriv n F 0 / n.factorial * x ^ n‖ ≤ M * (|x| ^ T / (1 - |x|)) := by
  have s : HasSum (fun n => iteratedDeriv n F 0 / n.factorial * x ^ n) (F x) := by
    convert! Complex.hasSum_taylorSeries_on_ball (c := 0) (r := 1) (f := F) (z := x)
      (fun z hz => (h z (by simpa using hz)).1.differentiableWithinAt) (by simpa using hx) using 2
    --> ⊢ iteratedDeriv x✝ F 0 / ↑x✝.factorial * ↑x ^ x✝ = (↑x✝.factorial)⁻¹ • (↑x - 0) ^ x✝ • iteratedDeriv x✝ F 0
    simp; /-> ⊢ iteratedDeriv x✝ F 0 / ↑x✝.factorial * ↑x ^ x✝ = (↑x✝.factorial)⁻¹ * (↑x ^ x✝ * iteratedDeriv x✝ F 0) -/ ring
  refine ((hasSum_nat_add_iff' T).2 s).norm_le_of_bounded
    (((hasSum_geometric_of_lt_one (abs_nonneg x) hx).mul_left (|x| ^ T)).mul_left M) fun n => ?_
  --> n : ℕ  ⊢ ‖iteratedDeriv (n + T) F 0 / ↑(n + T).factorial * ↑x ^ (n + T)‖ ≤ M * (|x| ^ T * |x| ^ n)
  exact norm_mul_le_of_le (cauchy h _) (by simp [pow_add, mul_comm])

lemma Holo.taylor {f : ℕ → ℝ → ℝ} {M : ℝ} (h : Holo (fun x => f 0 x) M)
    (d : ∀ᶠ x in 𝓝 0, ∀ k : ℕ, HasDerivAt (f k) ((k + 1) * f (k + 1) x) x) (T : ℕ) {x : ℝ} (hx : |x| < 1) :
    |f 0 x - ∑ k ∈ range T, f k 0 * x ^ k| ≤ M * (|x| ^ T / (1 - |x|)) := by
  obtain ⟨F, h, e⟩ := h
  --> F : ℂ → ℂ;  h : ∀ (z : ℂ), ‖z‖ < 1 → DifferentiableAt ℂ F z ∧ ‖F z‖ ≤ M
  --> e : ∀ (x : ℝ), |x| < 1 → F ↑x = (fun x => ↑(f 0 x)) x
  have near : ∀ᶠ x : ℝ in 𝓝 0, |x| < 1 := by simpa using eventually_abs_sub_lt (0 : ℝ) one_pos
  have an : ∀ k, DifferentiableOn ℂ (iteratedDeriv k F) (ball 0 1) := fun k => by
    --> k : ℕ  ⊢ DifferentiableOn ℂ (iteratedDeriv k F) (ball 0 1)
    induction k with
    --> ⊢ DifferentiableOn ℂ (iteratedDeriv 0 F) (ball 0 1)
    | zero => rw [iteratedDeriv_zero]; /-> ⊢ DifferentiableOn ℂ F (ball 0 1) -/ exact fun z hz => (h z (by simpa using hz)).1.differentiableWithinAt
    --> ih : DifferentiableOn ℂ (iteratedDeriv k F) (ball 0 1)
    --> ⊢ DifferentiableOn ℂ (iteratedDeriv (k + 1) F) (ball 0 1)
    | succ k ih => rw [iteratedDeriv_succ]; /-> ⊢ DifferentiableOn ℂ (deriv (iteratedDeriv k F)) (ball 0 1) -/ exact ih.deriv isOpen_ball
  have key : ∀ k, ∀ᶠ x : ℝ in 𝓝 0, iteratedDeriv k F x = k.factorial * f k x := fun k => by
    --> k : ℕ  ⊢ ∀ᶠ (x : ℝ) in 𝓝 0, iteratedDeriv k F ↑x = ↑k.factorial * ↑(f k x)
    induction k with
    --> ⊢ ∀ᶠ (x : ℝ) in 𝓝 0, iteratedDeriv 0 F ↑x = ↑(Nat.factorial 0) * ↑(f 0 x)
    | zero => filter_upwards [near] with x hx; /-> hx✝ : |x✝| < 1 -/ simpa using e x hx
    | succ k ih =>
      --> ih : ∀ᶠ (x : ℝ) in 𝓝 0, iteratedDeriv k F ↑x = ↑k.factorial * ↑(f k x)
      --> ⊢ ∀ᶠ (x : ℝ) in 𝓝 0, iteratedDeriv (k + 1) F ↑x = ↑(k + 1).factorial * ↑(f (k + 1) x)
      filter_upwards [near, d, ih.eventually_nhds] with x hx d ih
      --> hx✝ : |x✝| < 1;  d : ∀ (k : ℕ), HasDerivAt (f k) ((↑k + 1) * f (k + 1) x) x
      --> ih : ∀ᶠ (x : ℝ) in 𝓝 x, iteratedDeriv k F ↑x = ↑k.factorial * ↑(f k x)
      have h1 := ((an k).differentiableAt (x := (x : ℂ)) (isOpen_ball.mem_nhds (show (x : ℂ) ∈ ball 0 1 by simpa using hx))).hasDerivAt.comp_ofReal
      --> h1 : HasDerivAt (fun y => iteratedDeriv k F ↑y) (deriv (iteratedDeriv k F) ↑x) x
      rw [iteratedDeriv_succ, h1.unique (((d k).ofReal_comp.const_mul (k.factorial : ℂ)).congr_of_eventuallyEq ih)]
      --> ⊢ ↑k.factorial * ↑((↑k + 1) * f (k + 1) x) = ↑(k + 1).factorial * ↑(f (k + 1) x)
      push_cast [Nat.factorial_succ]; /-> ⊢ ↑k.factorial * ((↑k + 1) * ↑(f (k + 1) x)) = (↑k + 1) * ↑k.factorial * ↑(f (k + 1) x) -/ ring
  have := taylor_tail h T hx
  --> this : ‖F ↑x - ∑ n ∈ range T, iteratedDeriv n F 0 / ↑n.factorial * ↑x ^ n‖ ≤ M * (|x| ^ T / (1 - |x|))
  have nz : ∀ k : ℕ, (k.factorial : ℂ) ≠ 0 := fun k => by simp [Nat.factorial_ne_zero]
  have k0 := fun k => (key k).self_of_nhds
  --> k0 : ∀ (k : ℕ), iteratedDeriv k F ↑0 = ↑k.factorial * ↑(f k 0)
  simp only [Complex.ofReal_zero] at k0
  --> k0 : ∀ (k : ℕ), iteratedDeriv k F 0 = ↑k.factorial * ↑(f k 0)
  simp only [e x hx, k0, mul_div_cancel_left₀ _ (nz _)] at this
  --> this : ‖↑(f 0 x) - ∑ x_1 ∈ range T, ↑(f x_1 0) * ↑x ^ x_1‖ ≤ M * (|x| ^ T / (1 - |x|))
  exact_mod_cast this

lemma Holo.quadrature {f : ℝ → ℝ} {M a : ℝ} (h : Holo (fun x => f x) M) (a0 : 0 < a) (a1 : a < 1) (n T : ℕ)
    (x w : ℕ → ℝ) (hx : ∀ k < n, |x k| ≤ a) :
    |(∫ t in -a..a, f t) - ∑ k ∈ range n, w k * f (x k)| ≤
      M * (∑ j ∈ range T, |(∫ t in -a..a, t ^ j) - ∑ k ∈ range n, w k * x k ^ j| +
        (2 + ∑ k ∈ range n, |w k|) * (a ^ T / (1 - a))) := by
  have M0 := h.nonneg
  --> M0 : 0 ≤ M
  obtain ⟨F, h, e⟩ := h
  --> F : ℂ → ℂ;  h : ∀ (z : ℂ), ‖z‖ < 1 → DifferentiableAt ℂ F z ∧ ‖F z‖ ≤ M
  --> e : ∀ (x : ℝ), |x| < 1 → F ↑x = (fun x => ↑(f x)) x
  have a2 : 0 < 1 - a := by linarith
  set c : ℕ → ℝ := fun j => (iteratedDeriv j F 0 / j.factorial).re with hc
  have cb : ∀ j, |c j| ≤ M := fun j => (Complex.abs_re_le_norm _).trans (cauchy h j)
  have tail : ∀ t, |t| ≤ a → |f t - ∑ j ∈ range T, c j * t ^ j| ≤ M * (a ^ T / (1 - a)) := fun t ht => by
    --> t : ℝ;  ht : |t| ≤ a  ⊢ |f t - ∑ j ∈ range T, c j * t ^ j| ≤ M * (a ^ T / (1 - a))
    have := (Complex.abs_re_le_norm _).trans (taylor_tail h T (ht.trans_lt a1))
    --> this : |(F ↑t - ∑ n ∈ range T, iteratedDeriv n F 0 / ↑n.factorial * ↑t ^ n).re| ≤ M * (|t| ^ T / (1 - |t|))
    simp only [e t (ht.trans_lt a1), Complex.sub_re, Complex.re_sum, ← Complex.ofReal_pow, Complex.re_mul_ofReal,
      Complex.ofReal_re] at this
    --> this : |f t - ∑ x ∈ range T, (iteratedDeriv x F 0 / ↑x.factorial).re * t ^ x| ≤ M * (|t| ^ T / (1 - |t|))
    exact this.trans (by gcongr)
  clear_value c
  have mem : ∀ t ∈ Set.uIcc (-a) a, |t| ≤ a := fun t ht => by
    --> t : ℝ;  ht : t ∈ Set.uIcc (-a) a  ⊢ |t| ≤ a
    rw [Set.uIcc_of_le (by linarith)] at ht; /-> ht : t ∈ Set.Icc (-a) a -/ exact abs_le.2 ht
  have int : IntervalIntegrable f MeasureTheory.volume (-a) a := by
    refine (ContinuousOn.congr (f := fun t : ℝ => (F t).re) (fun t ht => ContinuousAt.continuousWithinAt ?_)
      fun t ht => by simp [e t ((mem t ht).trans_lt a1)]).intervalIntegrable
    --> t : ℝ;  ht : t ∈ Set.uIcc (-a) a  ⊢ ContinuousAt (fun t => (F ↑t).re) t
    have := (h t (by simpa using (mem t ht).trans_lt a1)).1.continuousAt
    --> this : ContinuousAt F ↑t
    fun_prop
  have h1 := intervalIntegral.norm_integral_le_of_norm_le_const (a := -a) (b := a)
    (f := fun t => f t - ∑ j ∈ range T, c j * t ^ j) fun t ht => tail t (mem t (Set.uIoc_subset_uIcc ht))
  --> h1 : ‖∫ (x : ℝ) in -a..a, f x - ∑ j ∈ range T, c j * x ^ j‖ ≤ M * (a ^ T / (1 - a)) * |a - -a|
  rw [intervalIntegral.integral_sub int (Continuous.intervalIntegrable (by fun_prop) _ _),
    intervalIntegral.integral_finsetSum fun _ _ => Continuous.intervalIntegrable (by fun_prop) _ _,
    abs_of_pos (by linarith), Real.norm_eq_abs] at h1
  --> h1 : |(∫ (x : ℝ) in -a..a, f x) - ∑ i ∈ range T, ∫ (x : ℝ) in -a..a, c i * x ^ i| ≤ M * (a ^ T / (1 - a)) * (a - -a)
  simp only [intervalIntegral.integral_const_mul] at h1
  --> h1 : |(∫ (x : ℝ) in -a..a, f x) - ∑ x ∈ range T, c x * ∫ (x_1 : ℝ) in -a..a, x_1 ^ x| ≤ M * (a ^ T / (1 - a)) * (a - -a)
  have h2 : |∑ k ∈ range n, w k * (f (x k) - ∑ j ∈ range T, c j * x k ^ j)| ≤
      (∑ k ∈ range n, |w k|) * (M * (a ^ T / (1 - a))) := by
    rw [sum_mul]
    --> ⊢ … ≤ ∑ i ∈ range n, |w i| * (M * (a ^ T / (1 - a)))
    refine (abs_sum_le_sum_abs _ _).trans (sum_le_sum fun k hk => ?_)
    --> k : ℕ;  hk : k ∈ range n
    --> ⊢ |w k * (f (x k) - ∑ j ∈ range T, c j * x k ^ j)| ≤ |w k| * (M * (a ^ T / (1 - a)))
    rw [abs_mul]; /-> ⊢ |w k| * |f (x k) - ∑ j ∈ range T, c j * x k ^ j| ≤ |w k| * (M * (a ^ T / (1 - a))) -/ exact mul_le_mul_of_nonneg_left (tail _ (hx k (mem_range.1 hk))) (abs_nonneg _)
  have h3 : |∑ j ∈ range T, c j * ((∫ t in -a..a, t ^ j) - ∑ k ∈ range n, w k * x k ^ j)| ≤
      M * ∑ j ∈ range T, |(∫ t in -a..a, t ^ j) - ∑ k ∈ range n, w k * x k ^ j| := by
    rw [mul_sum]
    --> ⊢ … ≤ ∑ i ∈ range T, M * |(∫ (t : ℝ) in -a..a, t ^ i) - ∑ k ∈ range n, w k * x k ^ i|
    refine (abs_sum_le_sum_abs _ _).trans (sum_le_sum fun k hk => ?_)
    --> k : ℕ;  hk : k ∈ range T
    --> ⊢ |c k * ((∫ (t : ℝ) in -a..a, t ^ k) - ∑ k_1 ∈ range n, w k_1 * x k_1 ^ k)| ≤ M * |(∫ (t : ℝ) in -a..a, t ^ k) - ∑ k_1 ∈ range n, w k_1 * x k_1 ^ k|
    rw [abs_mul]; /-> ⊢ |c k| * … ≤ M * |(∫ (t : ℝ) in -a..a, t ^ k) - ∑ k_1 ∈ range n, w k_1 * x k_1 ^ k| -/ exact mul_le_mul_of_nonneg_right (cb k) (abs_nonneg _)
  have h4 : ∑ k ∈ range n, w k * ∑ j ∈ range T, c j * x k ^ j = ∑ j ∈ range T, c j * ∑ k ∈ range n, w k * x k ^ j := by
    simp only [mul_sum]; rw [sum_comm]; /-> ⊢ ∑ y ∈ range T, ∑ x_1 ∈ range n, w x_1 * (c y * x x_1 ^ y) = ∑ x_1 ∈ range T, ∑ i ∈ range n, c x_1 * (w i * x i ^ x_1) -/ simp only [mul_left_comm]
  simp only [mul_sub, sum_sub_distrib] at h2 h3
  --> h2 : |∑ x_1 ∈ range n, w x_1 * f (x x_1) - ∑ x_1 ∈ range n, w x_1 * ∑ j ∈ range T, c j * x x_1 ^ j| ≤ …
  --> h3 : |(∑ x ∈ range T, c x * ∫ (t : ℝ) in -a..a, t ^ x) - ∑ x_1 ∈ range T, c x_1 * ∑ k ∈ range n, w k * x k ^ x_1| ≤ …
  have : 0 ≤ M * (a ^ T / (1 - a)) * (1 - a) := by positivity
  rw [abs_le] at *
  --> h1 : -(M * (a ^ T / (1 - a)) * (a - -a)) ≤ … ∧ (∫ (x : ℝ) in -a..a, f x) - ∑ x ∈ range T, c x * ∫ (x_1 : ℝ) in -a..a, x_1 ^ x ≤ M * (a ^ T / (1 - a)) * (a - -a)
  --> h2 : -((∑ k ∈ range n, |w k|) * (M * (a ^ T / (1 - a)))) ≤ … ∧ ∑ x_1 ∈ range n, w x_1 * f (x x_1) - ∑ x_1 ∈ range n, w x_1 * ∑ j ∈ range T, c j * x x_1 ^ j ≤ …
  --> h3 : -(M * …) ≤ (∑ x ∈ range T, c x * ∫ (t : ℝ) in -a..a, t ^ x) - ∑ x_1 ∈ range T, c x_1 * ∑ k ∈ range n, w k * x k ^ x_1 ∧ (∑ x ∈ range T, c x * ∫ (t : ℝ) in -a..a, t ^ x) - ∑ x_1 ∈ range T, c x_1 * ∑ k ∈ range n, w k * x k ^ x_1 ≤ M * ∑ j ∈ range T, |(∫ (t : ℝ) in -a..a, t ^ j) - ∑ k ∈ range n, w k * x k ^ j|
  --> ⊢ -(M * …) ≤ (∫ (t : ℝ) in -a..a, f t) - ∑ k ∈ range n, w k * f (x k) ∧ (∫ (t : ℝ) in -a..a, f t) - ∑ k ∈ range n, w k * f (x k) ≤ M * (∑ j ∈ range T, |(∫ (t : ℝ) in -a..a, t ^ j) - ∑ k ∈ range n, w k * x k ^ j| + (2 + ∑ k ∈ range n, |w k|) * (a ^ T / (1 - a)))
  constructor <;> linarith

/-- An analytic logarithm of a function with values in a disc that avoids zero. -/
lemma exists_log {Z : ℂ → ℂ} {c : ℂ} (hc : 0 ≤ c.im)
    (h : ∀ z : ℂ, ‖z‖ < 1 → DifferentiableAt ℂ Z z ∧ ‖Z z - c‖ < ‖c‖) :
    ∃ L : ℂ → ℂ, ∀ z : ℂ, ‖z‖ < 1 → DifferentiableAt ℂ L z ∧ Complex.exp (L z) = Z z ∧ |(L z).im| ≤ 7 ∧
      (0 ≤ (Z z).im → L z = Complex.log (Z z)) := by
  refine ⟨fun z => Complex.log c + Complex.log (Z z / c), fun z hz => ?_⟩
  --> z : ℂ;  hz : ‖z‖ < 1
  --> ⊢ DifferentiableAt ℂ (fun z => Complex.log c + Complex.log (Z z / c)) z ∧ Complex.exp ((fun z => Complex.log c + Complex.log (Z z / c)) z) = Z z ∧ |((fun z => Complex.log c + Complex.log (Z z / c)) z).im| ≤ 7 ∧ (0 ≤ (Z z).im → (fun z => Complex.log c + Complex.log (Z z / c)) z = Complex.log (Z z))
  obtain ⟨d, b⟩ := h z hz
  --> d : DifferentiableAt ℂ Z z;  b : ‖Z z - c‖ < ‖c‖
  have c0 : c ≠ 0 := norm_pos_iff.1 ((norm_nonneg _).trans_lt b)
  have s : Z z / c ∈ Complex.slitPlane := by
    convert Complex.mem_slitPlane_of_norm_lt_one (z := (Z z - c) / c)
      (by rwa [norm_div, div_lt_one (norm_pos_iff.2 c0)]) using 1
    --> ⊢ Z z / c = 1 + (Z z - c) / c
    field_simp; /-> ⊢ Z z = c + (Z z - c) -/ ring
  have e : Complex.exp (Complex.log c + Complex.log (Z z / c)) = Z z := by
    rw [Complex.exp_add, Complex.exp_log c0, Complex.exp_log (Complex.slitPlane_ne_zero s)]; /-> ⊢ c * (Z z / c) = Z z -/ field_simp
  have a1 := Complex.arg_nonneg_iff.2 hc
  --> a1 : 0 ≤ c.arg
  have a2 := Complex.arg_le_pi c
  --> a2 : c.arg ≤ Real.pi
  have a3 := Complex.neg_pi_lt_arg (Z z / c)
  --> a3 : -Real.pi < (Z z / c).arg
  have a4 := lt_of_le_of_ne (Complex.arg_le_pi (Z z / c)) (Complex.slitPlane_arg_ne_pi s)
  --> a4 : (Z z / c).arg < Real.pi
  refine ⟨((d.div_const c).clog s).const_add _, e, ?_, fun hi => ?_⟩
  --> ⊢ |((fun z => Complex.log c + Complex.log (Z z / c)) z).im| ≤ 7
  · simp only [Complex.add_im, Complex.log_im, abs_le]
    --> ⊢ -7 ≤ c.arg + (Z z / c).arg ∧ c.arg + (Z z / c).arg ≤ 7
    constructor <;> linarith [Real.pi_lt_d2]
  --> hi : 0 ≤ (Z z).im  ⊢ (fun z => Complex.log c + Complex.log (Z z / c)) z = Complex.log (Z z)
  · obtain ⟨n, hn⟩ := Complex.exp_eq_exp_iff_exists_int.1 (e.trans (Complex.exp_log (e ▸ Complex.exp_ne_zero _)).symm)
    --> n : ℤ
    --> hn : Complex.log c + Complex.log (Z z / c) = Complex.log (Z z) + ↑n * (2 * ↑Real.pi * Complex.I)
    have i := congrArg Complex.im hn
    --> i : (Complex.log c + Complex.log (Z z / c)).im = (Complex.log (Z z) + ↑n * (2 * ↑Real.pi * Complex.I)).im
    simp [Complex.log_im] at i
    --> i : c.arg + (Z z / c).arg = (Z z).arg + ↑n * (2 * Real.pi)
    have a5 := Complex.arg_nonneg_iff.2 hi
    --> a5 : 0 ≤ (Z z).arg
    have a6 := Complex.arg_le_pi (Z z)
    --> a6 : (Z z).arg ≤ Real.pi
    have n1 : n < 1 := by exact_mod_cast (show (n : ℝ) < 1 by nlinarith [Real.pi_pos])
    have n2 : -1 < n := by exact_mod_cast (show -1 < (n : ℝ) by nlinarith [Real.pi_pos])
    simpa [show n = 0 by omega] using hn

lemma log_size {L : ℂ} {R I : ℝ} (h : ‖Complex.exp L‖ ≤ R) (hi : |L.im| ≤ I) :
    ‖Complex.exp L‖ * ‖L‖ ≤ R * (1 / R + R + I) := by
  rw [Complex.norm_exp] at *
  --> h : Real.exp L.re ≤ R  ⊢ Real.exp L.re * ‖L‖ ≤ R * (1 / R + R + I)
  have p := Real.exp_pos L.re
  --> p : 0 < Real.exp L.re
  have R0 : R ≠ 0 := by linarith
  have h1 : Real.exp L.re * |L.re| ≤ 1 + R * R := by
    rcases abs_choice L.re with e | e <;> rw [e]
    --> e : |L.re| = L.re  ⊢ Real.exp L.re * L.re ≤ 1 + R * R
    · nlinarith [Real.add_one_le_exp L.re]
    --> e : |L.re| = -L.re  ⊢ Real.exp L.re * -L.re ≤ 1 + R * R
    · have : Real.exp L.re * Real.exp (-L.re) = 1 := by simp [← Real.exp_add]
      nlinarith [Real.add_one_le_exp (-L.re)]
  have h2 := mul_le_mul h hi (abs_nonneg _) (by linarith)
  --> h2 : Real.exp L.re * |L.im| ≤ R * I
  have h3 := mul_le_mul_of_nonneg_left (Complex.norm_le_abs_re_add_abs_im L) p.le
  --> h3 : Real.exp L.re * ‖L‖ ≤ Real.exp L.re * (|L.re| + |L.im|)
  linarith [mul_one_div_cancel R0]

lemma sum_blocks {M : Type} [AddCommMonoid M] (f : ℕ → M) (m n : ℕ) :
    ∑ k ∈ range (m * n), f k = ∑ b ∈ range n, ∑ r ∈ range m, f (m * b + r) := by
  induction n with
  | zero => simp
  | succ n ih => rw [Nat.mul_succ, sum_range_add, ih, sum_range_succ]

end Analytic

/-! ## The stadium's geometry and its divergence theorem -/
noncomputable section Plane
open Set MeasureTheory Topology

abbrev Pt := ℝ × ℝ
def dx (f : Pt → ℝ) (p : Pt) : ℝ := fderiv ℝ f p (1, 0)
def dy (f : Pt → ℝ) (p : Pt) : ℝ := fderiv ℝ f p (0, 1)

lemma chain2 {f : Pt → ℝ} {a b : ℝ → ℝ} {a' b' t : ℝ} (ha : HasDerivAt a a' t) (hb : HasDerivAt b b' t)
    (hf : DifferentiableAt ℝ f (a t, b t)) :
    HasDerivAt (fun t => f (a t, b t)) (a' * dx f (a t, b t) + b' * dy f (a t, b t)) t := by
  refine (hf.hasFDerivAt.comp_hasDerivAt t (ha.prodMk hb)).congr_deriv ?_
  --> ⊢ (fderiv ℝ f (a t, b t)) (a', b') = a' * dx f (a t, b t) + b' * dy f (a t, b t)
  rw [show (a', b') = a' • ((1, 0) : Pt) + b' • (0, 1) by simp, map_add, map_smul, map_smul]; /-> ⊢ a' • (fderiv ℝ f (a t, b t)) (1, 0) + b' • (fderiv ℝ f (a t, b t)) (0, 1) = … -/ rfl
lemma has_dx {f : Pt → ℝ} {x y : ℝ} (hf : DifferentiableAt ℝ f (x, y)) :
    HasDerivAt (fun t => f (t, y)) (dx f (x, y)) x := by
  simpa using chain2 (hasDerivAt_id' x) (hasDerivAt_const x y) hf
lemma has_dy {f : Pt → ℝ} {x y : ℝ} (hf : DifferentiableAt ℝ f (x, y)) :
    HasDerivAt (fun t => f (x, t)) (dy f (x, y)) y := by
  simpa using chain2 (hasDerivAt_const y x) (hasDerivAt_id' y) hf
lemma cont_dx {f : Pt → ℝ} {p : Pt} (h : ContDiffAt ℝ 1 f p) : ContinuousAt (dx f) p :=
  (h.fderiv_right (m := 0) (by simp)).continuousAt.clm_apply continuousAt_const
lemma cont_dy {f : Pt → ℝ} {p : Pt} (h : ContDiffAt ℝ 1 f p) : ContinuousAt (dy f) p :=
  (h.fderiv_right (m := 0) (by simp)).continuousAt.clm_apply continuousAt_const

/-- `f` is multiplied by `s` under reflection of x, and by `t` under reflection of y. -/
def Par (s t : ℝ) (f : Pt → ℝ) : Prop := (∀ x y, f (-x, y) = s * f (x, y)) ∧ ∀ x y, f (x, -y) = t * f (x, y)
def mirX : Pt ≃L[ℝ] Pt := (ContinuousLinearEquiv.neg ℝ).prodCongr (ContinuousLinearEquiv.refl ℝ ℝ)
def mirY : Pt ≃L[ℝ] Pt := (ContinuousLinearEquiv.refl ℝ ℝ).prodCongr (ContinuousLinearEquiv.neg ℝ)
@[simp] lemma mirX_apply (p : Pt) : mirX p = (-p.1, p.2) := rfl
@[simp] lemma mirY_apply (p : Pt) : mirY p = (p.1, -p.2) := rfl
lemma Par.deriv {s t : ℝ} {f : Pt → ℝ} (h : Par s t f) : Par (-s) t (dx f) ∧ Par s (-t) (dy f) := by
  have key : ∀ (R : Pt ≃L[ℝ] Pt) (c : ℝ), f ∘ R = c • f → ∀ p v, fderiv ℝ f (R p) (R v) = c * fderiv ℝ f p v := by
    intro R c e p v
    --> R : Pt ≃L[ℝ] Pt;  c : ℝ;  e : f ∘ ⇑R = c • f;  p v : Pt
    have := R.comp_right_fderiv (f := f) (x := p)
    --> this : fderiv ℝ (f ∘ ⇑R) p = fderiv ℝ f (R p) ∘SL ↑R
    rw [e, fderiv_const_smul_field] at this
    --> this : (c • fderiv ℝ f) p = fderiv ℝ f (R p) ∘SL ↑R
    exact (DFunLike.congr_fun this v).symm
  have a := key mirX s (funext fun p => h.1 p.1 p.2)
  --> a : ∀ (p v : Pt), (fderiv ℝ f (mirX p)) (mirX v) = s * (fderiv ℝ f p) v
  have b := key mirY t (funext fun p => h.2 p.1 p.2)
  --> b : ∀ (p v : Pt), (fderiv ℝ f (mirY p)) (mirY v) = t * (fderiv ℝ f p) v
  refine ⟨⟨fun x y => ?_, fun x y => by simpa [dx] using b (x, y) (1, 0)⟩, fun x y => by simpa [dy] using a (x, y) (0, 1), fun x y => ?_⟩
  --> x y : ℝ  ⊢ dx f (-x, y) = -s * dx f (x, y)
  · have := a (x, y) (-(1, 0)); rw [(fderiv ℝ f (x, y)).map_neg] at this; /-> this : (fderiv ℝ f (mirX (x, y))) (mirX (-(1, 0))) = s * -(fderiv ℝ f (x, y)) (1, 0) -/ simpa [dx] using this
  --> x y : ℝ  ⊢ dy f (x, -y) = -t * dy f (x, y)
  · have := b (x, y) (-(0, 1)); rw [(fderiv ℝ f (x, y)).map_neg] at this; /-> this : (fderiv ℝ f (mirY (x, y))) (mirY (-(0, 1))) = t * -(fderiv ℝ f (x, y)) (0, 1) -/ simpa [dy] using this

variable (L : ℝ)
def past (x : ℝ) : ℝ := max (|x| - L) 0
def Om : Set Pt := {p | past L p.1 ^ 2 + p.2 ^ 2 < 1}
def Cl : Set Pt := {p | past L p.1 ^ 2 + p.2 ^ 2 ≤ 1}
def roof (x : ℝ) : ℝ := √(1 - past L x ^ 2)
def flank (y : ℝ) : ℝ := L + √(1 - y ^ 2)
def wallPt (e : ℕ) (t : ℝ) : Pt := (if e = 0 then L - t else L + Real.sin t, if e = 0 then 1 else Real.cos t)
def nX (e : ℕ) (t : ℝ) : ℝ := if e = 0 then 0 else Real.sin t
def nY (e : ℕ) (t : ℝ) : ℝ := if e = 0 then 1 else Real.cos t
def Wall (f : ℕ → ℝ → ℝ) : ℝ := (∫ t in 0..L, f 0 t) + ∫ t in 0..Real.pi / 2, f 1 t
def flux (A B : Pt → ℝ) : ℝ :=
  (∫ y in -1..1, A (flank L y, y) - A (-flank L y, y)) + ∫ x in -(L + 1)..L + 1, B (x, roof L x) - B (x, -roof L x)

@[fun_prop] lemma past_cont : Continuous (past L) := by unfold past; /-> ⊢ Continuous fun x => max (|x| - L) 0 -/ fun_prop
@[fun_prop] lemma roof_cont : Continuous (roof L) := by unfold roof; /-> ⊢ Continuous fun x => √(1 - past L x ^ 2) -/ fun_prop
@[fun_prop] lemma flank_cont : Continuous (flank L) := by unfold flank; /-> ⊢ Continuous fun y => L + √(1 - y ^ 2) -/ fun_prop
lemma past_pos (x : ℝ) : 0 ≤ past L x := le_max_right _ _
@[simp] lemma past_neg (x : ℝ) : past L (-x) = past L x := by simp [past]
lemma Om_open : IsOpen (Om L) := isOpen_lt (by fun_prop) continuous_const
lemma Om_sub : Om L ⊆ Cl L := fun _ h => le_of_lt (α := ℝ) h
lemma Cl_box {p : Pt} (h : p ∈ Cl L) : |p.1| ≤ L + 1 ∧ |p.2| ≤ 1 := by
  have h : past L p.1 ^ 2 + p.2 ^ 2 ≤ 1 := h
  have : |p.1| - L ≤ past L p.1 := le_max_left _ _
  exact ⟨by nlinarith [sq_nonneg p.2, sq_nonneg (past L p.1 - 1)], (sq_le_one_iff_abs_le_one _).1 (by nlinarith)⟩
lemma Cl_compact : IsCompact (Cl L) :=
  (isCompact_Icc.prod isCompact_Icc).of_isClosed_subset (isClosed_le (by fun_prop) continuous_const)
    fun _ h => ⟨abs_le.1 (Cl_box L h).1, abs_le.1 (Cl_box L h).2⟩
instance : IsFiniteMeasure (volume.restrict (Om L)) :=
  isFiniteMeasure_restrict.2 ((measure_mono (Om_sub L)).trans_lt (Cl_compact L).measure_lt_top).ne
variable {L}
lemma Om_int {f : Pt → ℝ} (h : ContinuousOn f (Cl L)) : IntegrableOn f (Om L) :=
  (h.integrableOn_compact (Cl_compact L)).mono_set (Om_sub L)
lemma Om_roof (p : Pt) : p ∈ Om L ↔ |p.1| < L + 1 ∧ |p.2| < roof L p.1 := by
  have : |p.1| - L ≤ past L p.1 := le_max_left _ _
  rw [roof, Real.lt_sqrt (abs_nonneg _), sq_abs]
  --> ⊢ p ∈ Om L ↔ |p.1| < L + 1 ∧ p.2 ^ 2 < 1 - past L p.1 ^ 2
  exact ⟨fun (h : past L p.1 ^ 2 + p.2 ^ 2 < 1) => ⟨by nlinarith [sq_nonneg p.2, sq_nonneg (past L p.1 - 1)], by linarith⟩,
    fun h => show past L p.1 ^ 2 + p.2 ^ 2 < 1 by linarith [h.2]⟩
lemma Om_flank (p : Pt) : p ∈ Om L ↔ |p.2| < 1 ∧ |p.1| < flank L p.2 := by
  have : p ∈ Om L ↔ past L p.1 < √(1 - p.2 ^ 2) := by rw [Real.lt_sqrt (past_pos _ _), lt_sub_iff_add_lt]; /-> ⊢ p ∈ Om L ↔ past L p.1 ^ 2 + p.2 ^ 2 < 1 -/ rfl
  rw [this, past, max_lt_iff, Real.sqrt_pos, sub_pos, sq_lt_one_iff_abs_lt_one, sub_lt_iff_lt_add', and_comm]; /-> ⊢ |p.2| < 1 ∧ |p.1| < L + √(1 - p.2 ^ 2) ↔ |p.2| < 1 ∧ |p.1| < flank L p.2 -/ rfl
lemma roof_eq {x : ℝ} (h : |x| ≤ L + 1) : past L x ^ 2 + roof L x ^ 2 = 1 := by
  have : past L x ≤ 1 := max_le (by linarith) zero_le_one
  rw [roof, Real.sq_sqrt (by nlinarith [past_pos L x])]; /-> ⊢ past L x ^ 2 + (1 - past L x ^ 2) = 1 -/ ring
lemma past_add (hL : 0 ≤ L) {s : ℝ} (h : 0 ≤ s) : past L (L + s) = s := by
  simp [past, abs_of_nonneg (add_nonneg hL h), h]
lemma flank_eq (hL : 0 ≤ L) {y : ℝ} (h : |y| ≤ 1) : past L (flank L y) ^ 2 + y ^ 2 = 1 := by
  rw [flank, past_add hL (Real.sqrt_nonneg _), Real.sq_sqrt (by simpa using h)]; /-> ⊢ 1 - y ^ 2 + y ^ 2 = 1 -/ ring
lemma abs_of_uIcc {a x : ℝ} (ha : 0 ≤ a) (h : x ∈ uIcc (-a) a) : |x| ≤ a := by
  rw [uIcc_of_le (by linarith)] at h; /-> h : x ∈ Icc (-a) a -/ exact abs_le.2 h

lemma slices {S : Set Pt} {a : ℝ} {h : ℝ → ℝ} (m : MeasurableSet S) (ha : 0 ≤ a) (hh : ∀ x, 0 ≤ h x)
    (hS : ∀ p, p ∈ S ↔ |p.1| < a ∧ |p.2| < h p.1) {f : Pt → ℝ} (hf : IntegrableOn f S) :
    ∫ p in S, f p = ∫ x in -a..a, ∫ y in -h x..h x, f (x, y) := by
  have e : ∀ (b : ℝ) (g : ℝ → ℝ), 0 ≤ b → ∫ x in -b..b, g x = ∫ x, if |x| < b then g x else 0 := fun b g hb => by
    --> b : ℝ;  g : ℝ → ℝ;  hb : 0 ≤ b  ⊢ ∫ (x : ℝ) in -b..b, g x = ∫ (x : ℝ), if |x| < b then g x else 0
    rw [intervalIntegral.integral_of_le (by linarith), integral_Ioc_eq_integral_Ioo, ← integral_indicator measurableSet_Ioo]
    --> ⊢ ∫ (x : ℝ), (Ioo (-b) b).indicator g x ∂volume = ∫ (x : ℝ), if |x| < b then g x else 0
    simp [indicator, abs_lt]
  rw [← integral_indicator m, Measure.volume_eq_prod, integral_prod _ ((integrable_indicator_iff m).2 hf), e _ _ ha]
  --> ⊢ ∫ (x : ℝ) (y : ℝ), S.indicator f (x, y) = ∫ (x : ℝ), if |x| < a then ∫ (y : ℝ) in -h x..h x, f (x, y) else 0
  congr 1; ext x
  --> x : ℝ  ⊢ ∫ (y : ℝ), S.indicator f (x, y) = if |x| < a then ∫ (y : ℝ) in -h x..h x, f (x, y) else 0
  rw [e _ _ (hh x)]
  --> ⊢ ∫ (y : ℝ), S.indicator f (x, y) = if |x| < a then ∫ (x_1 : ℝ), if |x_1| < h x then f (x, x_1) else 0 else 0
  by_cases hx : |x| < a <;> simp [indicator, hS, hx]
lemma by_roof (hL : 0 ≤ L) {f : Pt → ℝ} (hf : ContinuousOn f (Cl L)) :
    ∫ p in Om L, f p = ∫ x in -(L + 1)..L + 1, ∫ y in -roof L x..roof L x, f (x, y) :=
  slices (Om_open L).measurableSet (by linarith) (fun _ => Real.sqrt_nonneg _) Om_roof (Om_int hf)
lemma by_flank (hL : 0 ≤ L) {f : Pt → ℝ} (hf : ContinuousOn f (Cl L)) :
    ∫ p in Om L, f p = ∫ y in -1..1, ∫ x in -flank L y..flank L y, f (x, y) := by
  have mp : MeasurePreserving (Prod.swap : Pt → Pt) volume volume := Measure.measurePreserving_swap
  have me : MeasurableEmbedding (Prod.swap : Pt → Pt) := MeasurableEquiv.prodComm.measurableEmbedding
  rw [← mp.setIntegral_preimage_emb me]
  --> ⊢ ∫ (x : ℝ × ℝ) in Prod.swap ⁻¹' Om L, f x.swap = …
  exact slices (h := flank L) ((Om_open L).measurableSet.preimage measurable_swap) zero_le_one
    (fun _ => add_nonneg hL (Real.sqrt_nonneg _)) (fun p => Om_flank p.swap) ((mp.integrableOn_comp_preimage me).2 (Om_int hf))

lemma flux_congr (hL : 0 ≤ L) {A B A' B' : Pt → ℝ} (h : ∀ p : Pt, past L p.1 ^ 2 + p.2 ^ 2 = 1 → A p = A' p ∧ B p = B' p) :
    flux L A B = flux L A' B' := by
  unfold flux
  --> ⊢ (∫ (y : ℝ) in -1..1, A (flank L y, y) - A (-flank L y, y)) + ∫ (x : ℝ) in -(L + 1)..L + 1, B (x, roof L x) - B (x, -roof L x) = (∫ (y : ℝ) in -1..1, A' (flank L y, y) - A' (-flank L y, y)) + ∫ (x : ℝ) in -(L + 1)..L + 1, B' (x, roof L x) - B' (x, -roof L x)
  congr 1 <;> refine intervalIntegral.integral_congr fun x hx => ?_
  --> x : ℝ;  hx : x ∈ uIcc (-1) 1
  --> ⊢ A (flank L x, x) - A (-flank L x, x) = A' (flank L x, x) - A' (-flank L x, x)
  · have := flank_eq hL (abs_of_uIcc zero_le_one hx)
    --> this : past L (flank L x) ^ 2 + x ^ 2 = 1
    exact congrArg₂ _ (h _ this).1 (h _ (by simpa using this)).1
  --> x : ℝ;  hx : x ∈ uIcc (-(L + 1)) (L + 1)
  --> ⊢ B (x, roof L x) - B (x, -roof L x) = B' (x, roof L x) - B' (x, -roof L x)
  · have := roof_eq (abs_of_uIcc (by linarith) hx)
    --> this : past L x ^ 2 + roof L x ^ 2 = 1
    exact congrArg₂ _ (h _ this).2 (h _ (by simpa using this)).2

lemma gauss_smooth (hL : 0 ≤ L) {A B : Pt → ℝ} (hA : ∀ p ∈ Cl L, ContDiffAt ℝ 1 A p) (hB : ∀ p ∈ Cl L, ContDiffAt ℝ 1 B p) :
    ∫ p in Om L, dx A p + dy B p = flux L A B := by
  have cA : ContinuousOn (dx A) (Cl L) := fun p h => (cont_dx (hA p h)).continuousWithinAt
  have cB : ContinuousOn (dy B) (Cl L) := fun p h => (cont_dy (hB p h)).continuousWithinAt
  rw [integral_add (Om_int cA) (Om_int cB), by_flank hL cA, by_roof hL cB, flux]
  --> ⊢ (∫ (y : ℝ) in -1..1, ∫ (x : ℝ) in -flank L y..flank L y, dx A (x, y)) + ∫ (x : ℝ) in -(L + 1)..L + 1, ∫ (y : ℝ) in -roof L x..roof L x, dy B (x, y) = (∫ (y : ℝ) in -1..1, A (flank L y, y) - A (-flank L y, y)) + ∫ (x : ℝ) in -(L + 1)..L + 1, B (x, roof L x) - B (x, -roof L x)
  congr 1 <;> refine intervalIntegral.integral_congr fun s hs => ?_
  --> s : ℝ;  hs : s ∈ uIcc (-1) 1
  --> ⊢ ∫ (x : ℝ) in -flank L s..flank L s, dx A (x, s) = A (flank L s, s) - A (-flank L s, s)
  · have m : ∀ x ∈ uIcc (-flank L s) (flank L s), (x, s) ∈ Cl L := fun x hx => by
      --> x : ℝ;  hx : x ∈ uIcc (-flank L s) (flank L s)  ⊢ (x, s) ∈ Cl L
      refine le_trans (α := ℝ) ?_ (flank_eq hL (abs_of_uIcc zero_le_one hs)).le
      --> ⊢ past L (x, s).1 ^ 2 + (x, s).2 ^ 2 ≤ past L (flank L s) ^ 2 + s ^ 2
      have : past L x ≤ past L (flank L s) := max_le_max (sub_le_sub_right
        ((abs_of_uIcc (add_nonneg hL (Real.sqrt_nonneg _)) hx).trans (le_abs_self _)) _) le_rfl
      have := past_pos L x
      --> this : 0 ≤ past L x
      dsimp only; /-> ⊢ past L x ^ 2 + s ^ 2 ≤ past L (flank L s) ^ 2 + s ^ 2 -/ gcongr
    exact intervalIntegral.integral_eq_sub_of_hasDerivAt (fun x hx => has_dx ((hA _ (m x hx)).differentiableAt one_ne_zero))
      (cA.comp (by fun_prop) m).intervalIntegrable
  --> s : ℝ;  hs : s ∈ uIcc (-(L + 1)) (L + 1)
  --> ⊢ ∫ (y : ℝ) in -roof L s..roof L s, dy B (s, y) = B (s, roof L s) - B (s, -roof L s)
  · have m : ∀ y ∈ uIcc (-roof L s) (roof L s), (s, y) ∈ Cl L := fun y hy => by
      --> y : ℝ;  hy : y ∈ uIcc (-roof L s) (roof L s)  ⊢ (s, y) ∈ Cl L
      refine le_trans (α := ℝ) ?_ (roof_eq (abs_of_uIcc (by linarith) hs)).le
      --> ⊢ past L (s, y).1 ^ 2 + (s, y).2 ^ 2 ≤ past L s ^ 2 + roof L s ^ 2
      have := abs_le.1 (abs_of_uIcc (a := roof L s) (Real.sqrt_nonneg _) hy)
      --> this : -roof L s ≤ y ∧ y ≤ roof L s
      dsimp only; /-> ⊢ past L s ^ 2 + y ^ 2 ≤ past L s ^ 2 + roof L s ^ 2 -/ nlinarith
    exact intervalIntegral.integral_eq_sub_of_hasDerivAt (fun x hx => has_dy ((hB _ (m x hx)).differentiableAt one_ne_zero))
      (cB.comp (by fun_prop) m).intervalIntegrable

lemma extend_cont {f : Pt → ℝ} (h : ContinuousOn f (Cl L)) :
    ∃ g : BoundedContinuousFunction Pt ℝ, ∀ p ∈ Cl L, f p = g p := by
  have := isCompact_iff_compactSpace.1 (Cl_compact L)
  --> this : CompactSpace ↑(Cl L)
  obtain ⟨g, -, e⟩ := (BoundedContinuousFunction.mkOfCompact ⟨_, h.domRestrict⟩).exists_extension_norm_eq_of_isClosedEmbedding
    (Cl_compact L).isClosed.isClosedEmbedding_subtypeVal
  --> g : BoundedContinuousFunction Pt ℝ
  --> e : ⇑g ∘ Subtype.val = ⇑(BoundedContinuousFunction.mkOfCompact { toFun := (Cl L).domRestrict f, continuous_toFun := ⋯ })
  exact ⟨g, fun p hp => (congrFun e ⟨p, hp⟩).symm⟩

theorem gauss (hL : 0 ≤ L) {A B g : Pt → ℝ} (cA : ContinuousOn A (Cl L)) (cB : ContinuousOn B (Cl L))
    (cg : ContinuousOn g (Cl L)) (h : ∀ p ∈ Om L, ContDiffAt ℝ 1 A p ∧ ContDiffAt ℝ 1 B p ∧ dx A p + dy B p = g p) :
    ∫ p in Om L, g p = flux L A B := by
  obtain ⟨A', eA⟩ := extend_cont cA
  --> A' : BoundedContinuousFunction Pt ℝ;  eA : ∀ p ∈ Cl L, A p = A' p
  obtain ⟨B', eB⟩ := extend_cont cB
  --> B' : BoundedContinuousFunction Pt ℝ;  eB : ∀ p ∈ Cl L, B p = B' p
  obtain ⟨g', eg⟩ := extend_cont cg
  --> g' : BoundedContinuousFunction Pt ℝ;  eg : ∀ p ∈ Cl L, g p = g' p
  have key : EqOn (fun s : ℝ => s * ∫ p in Om L, g' (s • p)) (fun s => flux L (fun p => A' (s • p)) fun p => B' (s • p)) (Ioo 0 1) := by
    rintro s ⟨s0, s1⟩
    --> s : ℝ;  s0 : 0 < s;  s1 : s < 1
    --> ⊢ (fun s => s * ∫ (p : Pt) in Om L, g' (s • p)) s = (fun s => flux L (fun p => A' (s • p)) fun p => B' (s • p)) s
    have m : ∀ p ∈ Cl L, s • p ∈ Om L := fun p (hp : past L p.1 ^ 2 + p.2 ^ 2 ≤ 1) => by
      --> p : Pt;  hp : past L p.1 ^ 2 + p.2 ^ 2 ≤ 1  ⊢ s • p ∈ Om L
      have h1 : |p.1| - L ≤ past L p.1 := le_max_left _ _
      have : past L (s * p.1) ≤ s * past L p.1 :=
        max_le (by rw [abs_mul, abs_of_pos s0]; nlinarith) (mul_nonneg s0.le (past_pos _ _))
      have := pow_le_pow_left₀ (past_pos _ _) this 2
      --> this : past L (s * p.1) ^ 2 ≤ (s * past L p.1) ^ 2
      show past L (s * p.1) ^ 2 + (s * p.2) ^ 2 < 1
      nlinarith [mul_le_mul_of_nonneg_left hp (sq_nonneg s)]
    dsimp only
    --> ⊢ s * ∫ (p : Pt) in Om L, g' (s • p) = flux L (fun p => A' (s • p)) fun p => B' (s • p)
    rw [← flux_congr hL fun p hp => ⟨eA _ (Om_sub L (m p hp.le)), eB _ (Om_sub L (m p hp.le))⟩,
      ← gauss_smooth hL (fun p hp => by exact (h _ (m p hp)).1.comp p (contDiffAt_id.const_smul s))
        (fun p hp => by exact (h _ (m p hp)).2.1.comp p (contDiffAt_id.const_smul s)), ← integral_const_mul]
    --> ⊢ ∫ (a : Pt) in Om L, s * g' (s • a) = ∫ (p : Pt) in Om L, dx (fun p => A (s • p)) p + dy (fun p => B (s • p)) p
    refine setIntegral_congr_fun (Om_open L).measurableSet fun p hp => ?_
    --> p : Pt;  hp : p ∈ Om L  ⊢ s * g' (s • p) = dx (fun p => A (s • p)) p + dy (fun p => B (s • p)) p
    have := m p (Om_sub L hp)
    --> this : s • p ∈ Om L
    simp [← eg _ (Om_sub L this), ← (h _ this).2.2, dx, dy, fderiv_comp_smul, mul_add]
  have c1 : Continuous fun s : ℝ => ∫ p in Om L, g' (s • p) :=
    continuous_of_dominated (bound := fun _ => ‖g'‖) (fun s => by fun_prop)
      (fun s => .of_forall fun p => g'.norm_coe_le_norm _) (integrable_const _) (.of_forall fun p => by fun_prop)
  have := key.closure (continuous_id.mul c1) (by
    --> ⊢ Continuous fun s => flux L (fun p => A' (s • p)) fun p => B' (s • p)
    unfold flux
    --> ⊢ Continuous fun s => (∫ (y : ℝ) in -1..1, (fun p => A' (s • p)) (flank L y, y) - (fun p => A' (s • p)) (-flank L y, y)) + ∫ (x : ℝ) in -(L + 1)..L + 1, (fun p => B' (s • p)) (x, roof L x) - (fun p => B' (s • p)) (x, -roof L x)
    apply Continuous.add <;> apply intervalIntegral.continuous_parametric_intervalIntegral_of_continuous' <;> fun_prop)
    (show (1 : ℝ) ∈ _ by simp)
  --> this : (fun s => s * ∫ (p : Pt) in Om L, g' (s • p)) 1 = (fun s => flux L (fun p => A' (s • p)) fun p => B' (s • p)) 1
  simp only [one_mul, one_smul] at this
  --> this : ∫ (p : Pt) in Om L, g' p = flux L (fun p => A' p) fun p => B' p
  rw [flux_congr hL fun p hp => ⟨eA p hp.le, eB p hp.le⟩, ← this]
  --> ⊢ ∫ (p : Pt) in Om L, g p = ∫ (p : Pt) in Om L, g' p
  exact setIntegral_congr_fun (Om_open L).measurableSet fun p hp => eg p (Om_sub L hp)

lemma even_integral (hL : 0 ≤ L) {f : ℝ → ℝ} (c : ContinuousOn f {x | |x| ≤ L + 1}) (e : ∀ x, f (-x) = f x) :
    ∫ x in -(L + 1)..L + 1, f x = 2 * ((∫ t in 0..L, f (L - t)) + ∫ t in 0..Real.pi / 2, f (L + Real.sin t) * Real.cos t) := by
  have i : ∀ a b, -(L + 1) ≤ a → a ≤ b → b ≤ L + 1 → IntervalIntegrable f volume a b := fun a b h1 h2 h3 =>
    (c.mono fun x hx => abs_le.2 ⟨h1.trans hx.1, hx.2.trans h3⟩).intervalIntegrable_of_Icc h2
  have h1 := intervalIntegral.integral_comp_mul_deriv' (a := 0) (b := Real.pi / 2) (g := f)
    (fun t _ => (Real.hasDerivAt_sin t).const_add L) (by fun_prop) (c.mono (by
      --> ⊢ (fun x => L + Real.sin x) '' uIcc 0 (Real.pi / 2) ⊆ {x | |x| ≤ L + 1}
      rintro _ ⟨t, -, rfl⟩
      --> t : ℝ  ⊢ (fun x => L + Real.sin x) t ∈ {x | |x| ≤ L + 1}
      show |L + Real.sin t| ≤ L + 1
      exact abs_le.2 ⟨by linarith [Real.neg_one_le_sin t], by linarith [Real.sin_le_one t]⟩))
  --> h1 : ∫ (x : ℝ) in 0..Real.pi / 2, (f ∘ fun x => L + Real.sin x) x * Real.cos x = ∫ (x : ℝ) in L + Real.sin 0..L + Real.sin (Real.pi / 2), f x
  have h2 := intervalIntegral.integral_comp_neg (a := 0) (b := L + 1) f
  --> h2 : ∫ (x : ℝ) in 0..L + 1, f (-x) = ∫ (x : ℝ) in -(L + 1)..-0, f x
  simp only [e, neg_zero] at h2
  --> h2 : ∫ (x : ℝ) in 0..L + 1, f x = ∫ (x : ℝ) in -(L + 1)..0, f x
  simp only [Function.comp, Real.sin_zero, Real.sin_pi_div_two, add_zero] at h1
  --> h1 : ∫ (x : ℝ) in 0..Real.pi / 2, f (L + Real.sin x) * Real.cos x = ∫ (x : ℝ) in L..L + 1, f x
  rw [h1, intervalIntegral.integral_comp_sub_left, sub_self, sub_zero,
    intervalIntegral.integral_add_adjacent_intervals (by apply i <;> linarith) (by apply i <;> linarith),
    ← intervalIntegral.integral_add_adjacent_intervals (b := 0) (by apply i <;> linarith) (by apply i <;> linarith), ← h2, two_mul]

lemma on_roof {f : Pt → ℝ} (c : ContinuousOn f (Cl L)) : ContinuousOn (fun x => f (x, roof L x)) {x | |x| ≤ L + 1} :=
  c.comp (by fun_prop) fun _ h => (roof_eq h).le
lemma on_flank (hL : 0 ≤ L) {f : Pt → ℝ} (c : ContinuousOn f (Cl L)) : ContinuousOn (fun y => f (flank L y, y)) {y | |y| ≤ 1} :=
  c.comp (by fun_prop) fun _ h => (flank_eq hL h).le

lemma flux_quarter (hL : 0 ≤ L) {A B : Pt → ℝ} (cA : ContinuousOn A (Cl L)) (cB : ContinuousOn B (Cl L))
    (pA : Par (-1) 1 A) (pB : Par 1 (-1) B) :
    flux L A B = 4 * Wall L fun e t => A (wallPt L e t) * nX e t + B (wallPt L e t) * nY e t := by
  have q : ∀ t ∈ uIcc 0 (Real.pi / 2), 0 ≤ Real.sin t ∧ √(1 - Real.sin t ^ 2) = Real.cos t := fun t ht => by
    --> t : ℝ;  ht : t ∈ uIcc 0 (Real.pi / 2)  ⊢ 0 ≤ Real.sin t ∧ √(1 - Real.sin t ^ 2) = Real.cos t
    rw [uIcc_of_le (by positivity)] at ht
    --> ht : t ∈ Icc 0 (Real.pi / 2)
    exact ⟨Real.sin_nonneg_of_nonneg_of_le_pi ht.1 (by linarith [ht.2, Real.pi_pos]),
      (Real.cos_eq_sqrt_one_sub_sin_sq (by linarith [ht.1, Real.pi_pos]) ht.2).symm⟩
  have m : MapsTo (fun t => (L + Real.sin t, Real.cos t)) (uIcc 0 (Real.pi / 2)) (Cl L) := fun t ht => by
    --> t : ℝ;  ht : t ∈ uIcc 0 (Real.pi / 2)  ⊢ (fun t => (L + Real.sin t, Real.cos t)) t ∈ Cl L
    simp [Cl, past_add hL (q t ht).1]
  have h1 := even_integral le_rfl (f := fun y => A (flank L y, y)) (by simpa using on_flank hL cA) (by simp [flank, pA.2])
  --> h1 : ∫ (x : ℝ) in -(0 + 1)..0 + 1, A (flank L x, x) = 2 * ((∫ (t : ℝ) in 0..0, A (flank L (0 - t), 0 - t)) + ∫ (t : ℝ) in 0..Real.pi / 2, A (flank L (0 + Real.sin t), 0 + Real.sin t) * Real.cos t)
  have h2 := even_integral hL (on_roof cB) (by simp [roof, pB.1])
  --> h2 : ∫ (x : ℝ) in -(L + 1)..L + 1, B (x, roof L x) = 2 * ((∫ (t : ℝ) in 0..L, B (L - t, roof L (L - t))) + ∫ (t : ℝ) in 0..Real.pi / 2, B (L + Real.sin t, roof L (L + Real.sin t)) * Real.cos t)
  simp only [zero_add, intervalIntegral.integral_same] at h1
  --> h1 : ∫ (x : ℝ) in -1..1, A (flank L x, x) = 2 * ∫ (t : ℝ) in 0..Real.pi / 2, A (flank L (Real.sin t), Real.sin t) * Real.cos t
  have h3 : ∫ t in 0..Real.pi / 2, A (flank L (Real.sin t), Real.sin t) * Real.cos t =
      ∫ t in 0..Real.pi / 2, A (L + Real.sin t, Real.cos t) * Real.sin t := by
    have := intervalIntegral.integral_comp_sub_left (a := 0) (b := Real.pi / 2)
      (fun t => A (L + Real.sin t, Real.cos t) * Real.sin t) (Real.pi / 2)
    --> this : ∫ (x : ℝ) in 0..Real.pi / 2, A (L + Real.sin (Real.pi / 2 - x), Real.cos (Real.pi / 2 - x)) * Real.sin (Real.pi / 2 - x) = ∫ (x : ℝ) in Real.pi / 2 - Real.pi / 2..Real.pi / 2 - 0, A (L + Real.sin x, Real.cos x) * Real.sin x
    rw [sub_self, sub_zero] at this
    --> this : … = ∫ (x : ℝ) in 0..Real.pi / 2, …
    rw [← this]
    --> ⊢ … = ∫ (x : ℝ) in 0..Real.pi / 2, A (L + Real.sin (Real.pi / 2 - x), Real.cos (Real.pi / 2 - x)) * Real.sin (Real.pi / 2 - x)
    exact intervalIntegral.integral_congr fun t ht => by simp [flank, (q t ht).2, Real.sin_pi_div_two_sub, Real.cos_pi_div_two_sub]
  have h4 : ∫ t in 0..Real.pi / 2, B (L + Real.sin t, roof L (L + Real.sin t)) * Real.cos t =
      ∫ t in 0..Real.pi / 2, B (L + Real.sin t, Real.cos t) * Real.cos t :=
    intervalIntegral.integral_congr fun t ht => by simp [roof, past_add hL (q t ht).1, (q t ht).2]
  have h5 : ∫ t in 0..L, B (L - t, roof L (L - t)) = ∫ t in 0..L, B (L - t, 1) :=
    intervalIntegral.integral_congr fun t ht => by
      --> t : ℝ;  ht : t ∈ uIcc 0 L  ⊢ B (L - t, roof L (L - t)) = B (L - t, 1)
      rw [uIcc_of_le hL] at ht
      --> ht : t ∈ Icc 0 L
      simp [roof, past, abs_of_nonneg (sub_nonneg.2 ht.2), ht.1]
  simp only [flux, pA.1, pB.2, neg_one_mul, sub_neg_eq_add, ← two_mul, intervalIntegral.integral_const_mul, h1, h2, h3, h4, h5,
    Wall, wallPt, nX, nY, if_true, one_ne_zero, if_false, mul_zero, mul_one, zero_add]
  --> ⊢ 2 * (2 * ∫ (t : ℝ) in 0..Real.pi / 2, A (L + Real.sin t, Real.cos t) * Real.sin t) + 2 * (2 * ((∫ (t : ℝ) in 0..L, B (L - t, 1)) + ∫ (t : ℝ) in 0..Real.pi / 2, B (L + Real.sin t, Real.cos t) * Real.cos t)) = 4 * ((∫ (t : ℝ) in 0..L, B (L - t, 1)) + ∫ (t : ℝ) in 0..Real.pi / 2, A (L + Real.sin t, Real.cos t) * Real.sin t + B (L + Real.sin t, Real.cos t) * Real.cos t)
  rw [intervalIntegral.integral_add]
  --> ⊢ … = 4 * ((∫ (t : ℝ) in 0..L, B (L - t, 1)) + ((∫ (x : ℝ) in 0..Real.pi / 2, A (L + Real.sin x, Real.cos x) * Real.sin x) + ∫ (x : ℝ) in 0..Real.pi / 2, B (L + Real.sin x, Real.cos x) * Real.cos x))
  · ring
  --> ⊢ IntervalIntegrable (fun t => A (L + Real.sin t, Real.cos t) * Real.sin t) volume 0 (Real.pi / 2)
  · exact ((cA.comp (by fun_prop) m).mul Real.continuousOn_sin).intervalIntegrable
  --> ⊢ IntervalIntegrable (fun t => B (L + Real.sin t, Real.cos t) * Real.cos t) volume 0 (Real.pi / 2)
  · exact ((cB.comp (by fun_prop) m).mul Real.continuousOn_cos).intervalIntegrable

def State (L : ℝ) (φ : Pt → ℝ) : Prop := ContDiff ℝ (⊤ : ℕ∞) φ ∧ tsupport φ ⊆ Om L
lemma State.c1 {φ : Pt → ℝ} (h : State L φ) : ContDiff ℝ 1 φ := h.1.of_le (by simp)
lemma State.zero {φ : Pt → ℝ} (h : State L φ) {p : Pt} (hp : p ∉ Om L) : φ p = 0 :=
  image_eq_zero_of_notMem_tsupport fun k => hp (h.2 k)
lemma State.add {φ ψ : Pt → ℝ} (h : State L φ) (k : State L ψ) : State L (φ + ψ) :=
  ⟨h.1.add k.1, (tsupport_add _ _).trans (union_subset h.2 k.2)⟩
lemma State.smul {φ : Pt → ℝ} (h : State L φ) (c : ℝ) : State L (c • φ) :=
  ⟨h.1.const_smul c, (tsupport_smul_subset_right (fun _ => c) φ).trans h.2⟩
lemma compact_of {φ : Pt → ℝ} (h : tsupport φ ⊆ Om L) : HasCompactSupport φ :=
  (Cl_compact L).of_isClosed_subset (isClosed_tsupport _) (h.trans (Om_sub L))

end Plane

/-! ## A function that is small on the wall is near a state -/
noncomputable section Density
open Set MeasureTheory Topology Filter
variable {L s t : ℝ}

def jet3 (f : Pt → ℝ) (p : Pt) : ℝ × ℝ × ℝ := (f p, dx f p, dy f p)
def sq3 (v : ℝ × ℝ × ℝ) : ℝ := v.2.1 ^ 2 + v.2.2 ^ 2 + v.1 ^ 2
def cost (L : ℝ) (u f : Pt → ℝ) : ℝ := ∫ p in Om L, sq3 (jet3 u p - jet3 f p)
@[fun_prop] lemma sq3_cont : Continuous sq3 := by unfold sq3; fun_prop
lemma jet3_cont {f : Pt → ℝ} {p : Pt} (h : ContDiffAt ℝ 1 f p) : ContinuousAt (jet3 f) p :=
  h.continuousAt.prodMk ((cont_dx h).prodMk (cont_dy h))

lemma cost_limit {u f : Pt → ℝ} {φ : ℕ → Pt → ℝ} {C c : ℝ} (hu : ContinuousOn (jet3 u) (Cl L)) (h1 : ∀ n, ContDiff ℝ 1 (φ n))
    (hb : ∀ n, ∀ p ∈ Om L, ‖jet3 (φ n) p‖ ≤ C)
    (hl : ∀ᵐ p, p ∈ Om L → Tendsto (fun n => jet3 (φ n) p) atTop (𝓝 (jet3 f p))) (hc : cost L u f < c) :
    ∃ n, cost L u (φ n) < c := by
  have m := (Om_open L).measurableSet
  --> m : MeasurableSet (Om L)
  obtain ⟨U, hU⟩ := (Cl_compact L).exists_bound_of_continuousOn hu
  --> U : ℝ;  hU : ∀ x ∈ Cl L, ‖jet3 u x‖ ≤ U
  obtain ⟨B, hB⟩ := (isCompact_closedBall 0 (U + C)).exists_bound_of_continuousOn sq3_cont.continuousOn
  --> B : ℝ;  hB : ∀ x ∈ Metric.closedBall 0 (U + C), ‖sq3 x‖ ≤ B
  have : Tendsto (fun n => cost L u (φ n)) atTop (𝓝 (cost L u f)) := by
    refine tendsto_integral_of_dominated_convergence (fun _ => B) (fun n => ?_) (integrable_const _) (fun n => ?_) ?_
    --> n : ℕ  ⊢ AEStronglyMeasurable (fun p => sq3 (jet3 u p - jet3 (φ n) p)) (volume.restrict (Om L))
    · exact (Om_int (sq3_cont.comp_continuousOn (hu.sub fun p _ => (jet3_cont (h1 n).contDiffAt).continuousWithinAt))).1
    --> n : ℕ  ⊢ ∀ᵐ (a : Pt) ∂volume.restrict (Om L), ‖sq3 (jet3 u a - jet3 (φ n) a)‖ ≤ B
    · exact ae_restrict_of_forall_mem m fun p hp => hB _ (mem_closedBall_zero_iff.2 (norm_sub_le_of_le (hU p (Om_sub L hp)) (hb n p hp)))
    --> ⊢ ∀ᵐ (a : Pt) ∂volume.restrict (Om L), Tendsto (fun n => sq3 (jet3 u a - jet3 (φ n) a)) atTop (𝓝 (sq3 (jet3 u a - jet3 f a)))
    · exact (ae_restrict_iff' m).2 (hl.mono fun p h hp => (sq3_cont.tendsto _).comp ((h hp).const_sub _))
  exact (this.eventually_lt_const hc).exists

def Smoothing (L : ℝ) (f : Pt → ℝ) (φ : ℕ → Pt → ℝ) : Prop :=
  (∀ n, State L (φ n)) ∧ (∃ C, ∀ n p, ‖φ n p‖ ≤ C) ∧ (∀ v, ∃ C, ∀ n p, ‖fderiv ℝ (φ n) p v‖ ≤ C) ∧
    (∀ p, Tendsto (fun n => φ n p) atTop (𝓝 (f p))) ∧ ∀ p v, Tendsto (fun n => fderiv ℝ (φ n) p v) atTop (𝓝 (fderiv ℝ f p v))

open Convolution ContinuousLinearMap in
lemma smoothing {f : Pt → ℝ} (h : ContDiff ℝ 1 f) (hs : tsupport f ⊆ Om L) : ∃ φ, Smoothing L f φ := by
  have : (volume : Measure Pt).IsAddHaarMeasure := Measure.prod.instIsAddHaarMeasure _ _
  have hc := compact_of hs
  --> hc : HasCompactSupport f
  obtain ⟨δ, δ0, hδ⟩ := hc.exists_cthickening_subset_open (Om_open L) hs
  --> δ : ℝ;  δ0 : 0 < δ;  hδ : Metric.cthickening δ (tsupport f) ⊆ Om L
  let b : ℕ → ContDiffBump (0 : Pt) := fun n => ⟨δ / (n + 1) / 2, δ / (n + 1), by positivity, half_lt_self (by positivity)⟩
  have lim : Tendsto (fun n => (b n).rOut) atTop (𝓝 0) :=
    tendsto_const_nhds.div_atTop (tendsto_atTop_add_const_right _ _ tendsto_natCast_atTop_atTop)
  have bd : ∀ g : Pt → ℝ, Continuous g → HasCompactSupport g → ∃ C, ∀ n p, ‖((b n).normed volume ⋆[lsmul ℝ ℝ] g) p‖ ≤ C := by
    intro g c k
    --> g : Pt → ℝ;  c : Continuous g;  k : HasCompactSupport g
    obtain ⟨C, hC⟩ := c.bounded_above_of_compact_support k
    --> C : ℝ;  hC : ∀ (x : Pt), ‖g x‖ ≤ C
    refine ⟨C, fun n p => ?_⟩
    --> n : ℕ;  p : Pt
    rw [← dist_zero_right]
    --> ⊢ dist (((b n).normed volume ⋆[lsmul ℝ ℝ, volume] g) p) 0 ≤ C
    exact dist_convolution_le ((norm_nonneg _).trans (hC 0)) (b n).support_normed_eq.subset (b n).nonneg_normed
      (b n).integral_normed c.aestronglyMeasurable fun x _ => by simpa using hC x
  have der : ∀ n p v, fderiv ℝ ((b n).normed volume ⋆[lsmul ℝ ℝ] f) p v = ((b n).normed volume ⋆[lsmul ℝ ℝ] fun q => fderiv ℝ f q v) p := by
    intro n p v
    --> n : ℕ;  p v : Pt
    have li : LocallyIntegrable ((b n).normed volume) volume := (b n).integrable_normed.locallyIntegrable
    rw [(hc.hasFDerivAt_convolution_right _ li h p).fderiv]
    --> ⊢ (((b n).normed volume ⋆[precompR Pt (lsmul ℝ ℝ), volume] fderiv ℝ f) p) v = …
    exact convolution_precompR_apply _ li (hc.fderiv ℝ) (h.continuous_fderiv one_ne_zero) _ _
  have cd : ∀ v, Continuous fun q => fderiv ℝ f q v := fun v => (h.continuous_fderiv one_ne_zero).clm_apply continuous_const
  refine ⟨fun n => (b n).normed volume ⋆[lsmul ℝ ℝ] f, fun n => ⟨?_, ?_⟩, bd f h.continuous hc, fun v => ?_,
    fun p => ContDiffBump.convolution_tendsto_right_of_continuous lim h.continuous p, fun p v => ?_⟩
  --> n : ℕ  ⊢ ContDiff ℝ (↑⊤) ((fun n => (b n).normed volume ⋆[lsmul ℝ ℝ, volume] f) n)
  · exact (b n).hasCompactSupport_normed.contDiff_convolution_left _ (b n).contDiff_normed h.continuous.locallyIntegrable
  --> n : ℕ  ⊢ tsupport ((fun n => (b n).normed volume ⋆[lsmul ℝ ℝ, volume] f) n) ⊆ Om L
  · refine (closure_minimal ((support_convolution_subset _).trans ?_) Metric.isClosed_cthickening).trans hδ
    --> ⊢ Function.support ((b n).normed volume) + Function.support f ⊆ Metric.cthickening δ (tsupport f)
    rintro _ ⟨x, hx, y, hy, rfl⟩
    --> x : Pt;  hx : x ∈ Function.support ((b n).normed volume);  y : Pt;  hy : y ∈ Function.support f
    --> ⊢ (fun x1 x2 => x1 + x2) x y ∈ Metric.cthickening δ (tsupport f)
    rw [(b n).support_normed_eq, mem_ball_zero_iff] at hx
    --> hx : ‖x‖ < (b n).rOut
    refine Metric.mem_cthickening_of_dist_le _ y _ _ (subset_tsupport _ hy) ?_
    --> ⊢ dist ((fun x1 x2 => x1 + x2) x y) y ≤ δ
    rw [dist_eq_norm, add_sub_cancel_right]
    --> ⊢ ‖x‖ ≤ δ
    exact hx.le.trans (div_le_self δ0.le (by simp))
  --> v : Pt
  --> ⊢ ∃ C, ∀ (n : ℕ) (p : Pt), ‖(fderiv ℝ ((fun n => (b n).normed volume ⋆[lsmul ℝ ℝ, volume] f) n) p) v‖ ≤ C
  · simp only [der]; /-> ⊢ ∃ C, ∀ (n : ℕ) (p : Pt), ‖((b n).normed volume ⋆[lsmul ℝ ℝ, volume] fun q => (fderiv ℝ f q) v) p‖ ≤ C -/ exact bd _ (cd v) (hc.fderiv_apply ℝ v)
  --> p v : Pt
  --> ⊢ Tendsto (fun n => (fderiv ℝ ((fun n => (b n).normed volume ⋆[lsmul ℝ ℝ, volume] f) n) p) v) atTop (𝓝 ((fderiv ℝ f p) v))
  · simp only [der]; /-> ⊢ Tendsto (fun n => ((b n).normed volume ⋆[lsmul ℝ ℝ, volume] fun q => (fderiv ℝ f q) v) p) atTop (𝓝 ((fderiv ℝ f p) v)) -/ exact ContDiffBump.convolution_tendsto_right_of_continuous lim (cd v) p

lemma Smoothing.mirror {f : Pt → ℝ} {φ : ℕ → Pt → ℝ} (h : Smoothing L f φ) (d : ContDiff ℝ 1 f) (R : Pt ≃L[ℝ] Pt) (c : ℝ)
    (hR : ∀ p, R p ∈ Om L → p ∈ Om L) (e : ∀ p, c * f (R p) = f p) :
    Smoothing L f fun n => (2⁻¹ : ℝ) • (φ n + c • (φ n ∘ R)) := by
  obtain ⟨st, ⟨C, hC⟩, b, l, l'⟩ := h
  --> st : ∀ (n : ℕ), State L (φ n);  C : ℝ;  hC : ∀ (n : ℕ) (p : Pt), ‖φ n p‖ ≤ C
  --> b : ∀ (v : Pt), ∃ C, ∀ (n : ℕ) (p : Pt), ‖(fderiv ℝ (φ n) p) v‖ ≤ C
  --> l : ∀ (p : Pt), Tendsto (fun n => φ n p) atTop (𝓝 (f p))
  --> l' : ∀ (p v : Pt), Tendsto (fun n => (fderiv ℝ (φ n) p) v) atTop (𝓝 ((fderiv ℝ f p) v))
  have der : ∀ g : Pt → ℝ, ContDiff ℝ 1 g → ∀ p v, fderiv ℝ ((2⁻¹ : ℝ) • (g + c • (g ∘ R))) p v =
      2⁻¹ * (fderiv ℝ g p v + c * fderiv ℝ g (R p) (R v)) := fun g hg p v => by
    --> g : Pt → ℝ;  hg : ContDiff ℝ 1 g;  p v : Pt
    --> ⊢ (fderiv ℝ (2⁻¹ • (g + c • g ∘ ⇑R)) p) v = 2⁻¹ * ((fderiv ℝ g p) v + c * (fderiv ℝ g (R p)) (R v))
    have k := fun p => (hg.differentiable one_ne_zero p).hasFDerivAt
    --> k : ∀ (p : Pt), HasFDerivAt g (fderiv ℝ g p) p
    rw [(((k p).add (((k (R p)).comp p R.hasFDerivAt).const_smul c)).const_smul (2⁻¹ : ℝ)).fderiv]; /-> ⊢ (2⁻¹ • (fderiv ℝ g p + c • fderiv ℝ g (R p) ∘SL ↑R)) v = … -/ rfl
  rw [show f = (2⁻¹ : ℝ) • (f + c • (f ∘ R)) by ext p; simp [e]; /-> p : Pt  ⊢ f p = 2⁻¹ * (f p + f p) -/ ring]
  --> ⊢ Smoothing L (2⁻¹ • (f + c • f ∘ ⇑R)) fun n => 2⁻¹ • (φ n + c • φ n ∘ ⇑R)
  have bd : ∀ {x y A B : ℝ}, ‖x‖ ≤ A → ‖y‖ ≤ B → ‖2⁻¹ * (x + c * y)‖ ≤ ‖(2⁻¹ : ℝ)‖ * (A + ‖c‖ * B) :=
    fun h k => norm_mul_le_of_le le_rfl (norm_add_le_of_le h (norm_mul_le_of_le le_rfl k))
  refine ⟨fun n => ((st n).add (State.smul ⟨(st n).1.comp R.contDiff, fun p hp =>
    hR p ((st n).2 (tsupport_comp_subset_preimage _ R.continuous hp))⟩ c)).smul _,
    ⟨_, fun n p => bd (hC n p) (hC n (R p))⟩, fun v => ?_, fun p => ((l p).add ((l (R p)).const_mul c)).const_mul _, fun p v => ?_⟩
  --> v : Pt  ⊢ ∃ C, ∀ (n : ℕ) (p : Pt), ‖(fderiv ℝ ((fun n => 2⁻¹ • (φ n + c • φ n ∘ ⇑R)) n) p) v‖ ≤ C
  · obtain ⟨A, hA⟩ := b v
    --> A : ℝ;  hA : ∀ (n : ℕ) (p : Pt), ‖(fderiv ℝ (φ n) p) v‖ ≤ A
    obtain ⟨B, hB⟩ := b (R v)
    --> B : ℝ;  hB : ∀ (n : ℕ) (p : Pt), ‖(fderiv ℝ (φ n) p) (R v)‖ ≤ B
    simp only [der _ (st _).c1]
    --> ⊢ ∃ C, ∀ (n : ℕ) (p : Pt), ‖2⁻¹ * ((fderiv ℝ (φ n) p) v + c * (fderiv ℝ (φ n) (R p)) (R v))‖ ≤ C
    exact ⟨_, fun n p => bd (hA n p) (hB n (R p))⟩
  --> p v : Pt
  --> ⊢ Tendsto (fun n => (fderiv ℝ ((fun n => 2⁻¹ • (φ n + c • φ n ∘ ⇑R)) n) p) v) atTop (𝓝 ((fderiv ℝ (2⁻¹ • (f + c • f ∘ ⇑R)) p) v))
  · simp only [der _ (st _).c1, der _ d]
    --> ⊢ Tendsto (fun n => 2⁻¹ * ((fderiv ℝ (φ n) p) v + c * (fderiv ℝ (φ n) (R p)) (R v))) atTop (𝓝 (2⁻¹ * ((fderiv ℝ f p) v + c * (fderiv ℝ f (R p)) (R v))))
    exact ((l' p v).add ((l' _ _).const_mul c)).const_mul _

lemma state_of_compact {u f : Pt → ℝ} {c : ℝ} (hu : ContinuousOn (jet3 u) (Cl L)) (h : ContDiff ℝ 1 f) (sp : tsupport f ⊆ Om L)
    (hs : s * s = 1) (ht : t * t = 1) (par : Par s t f) (hc : cost L u f < c) : ∃ φ, State L φ ∧ Par s t φ ∧ cost L u φ < c := by
  obtain ⟨φ, k⟩ := smoothing h sp
  --> φ : ℕ → Pt → ℝ;  k : Smoothing L f φ
  obtain ⟨st, ⟨C, hC⟩, b, l, l'⟩ := (k.mirror h mirX s (by simp [Om]) (by simp [par.1, ← mul_assoc, hs])).mirror h mirY t
    (by simp [Om]) (by simp [par.2, ← mul_assoc, ht])
  --> st : ∀ (n : ℕ), State L ((fun n => 2⁻¹ • (2⁻¹ • (φ n + s • φ n ∘ ⇑mirX) + t • (2⁻¹ • (φ n + s • φ n ∘ ⇑mirX)) ∘ ⇑mirY)) n)
  --> C : ℝ
  --> hC : ∀ (n : ℕ) (p : Pt), ‖(fun n => 2⁻¹ • (2⁻¹ • (φ n + s • φ n ∘ ⇑mirX) + t • (2⁻¹ • (φ n + s • φ n ∘ ⇑mirX)) ∘ ⇑mirY)) n p‖ ≤ C
  --> b : ∀ (v : Pt), ∃ C, ∀ (n : ℕ) (p : Pt), ‖(fderiv ℝ ((fun n => 2⁻¹ • (2⁻¹ • (φ n + s • φ n ∘ ⇑mirX) + t • (2⁻¹ • (φ n + s • φ n ∘ ⇑mirX)) ∘ ⇑mirY)) n) p) v‖ ≤ C
  --> l : ∀ (p : Pt), Tendsto (fun n => (fun n => 2⁻¹ • (2⁻¹ • (φ n + s • φ n ∘ ⇑mirX) + t • (2⁻¹ • (φ n + s • φ n ∘ ⇑mirX)) ∘ ⇑mirY)) n p) atTop (𝓝 (f p))
  --> l' : ∀ (p v : Pt), Tendsto (fun n => (fderiv ℝ ((fun n => 2⁻¹ • (2⁻¹ • (φ n + s • φ n ∘ ⇑mirX) + t • (2⁻¹ • (φ n + s • φ n ∘ ⇑mirX)) ∘ ⇑mirY)) n) p) v) atTop (𝓝 ((fderiv ℝ f p) v))
  obtain ⟨A, hA⟩ := b (1, 0)
  --> A : ℝ
  --> hA : ∀ (n : ℕ) (p : Pt), ‖(fderiv ℝ ((fun n => 2⁻¹ • (2⁻¹ • (φ n + s • φ n ∘ ⇑mirX) + t • (2⁻¹ • (φ n + s • φ n ∘ ⇑mirX)) ∘ ⇑mirY)) n) p) (1, 0)‖ ≤ A
  obtain ⟨B, hB⟩ := b (0, 1)
  --> B : ℝ
  --> hB : ∀ (n : ℕ) (p : Pt), ‖(fderiv ℝ ((fun n => 2⁻¹ • (2⁻¹ • (φ n + s • φ n ∘ ⇑mirX) + t • (2⁻¹ • (φ n + s • φ n ∘ ⇑mirX)) ∘ ⇑mirY)) n) p) (0, 1)‖ ≤ B
  obtain ⟨n, hn⟩ := cost_limit hu (fun n => (st n).c1) (fun n p _ => max_le_max (hC n p) (max_le_max (hA n p) (hB n p)))
    (.of_forall fun p _ => (l p).prodMk_nhds ((l' p _).prodMk_nhds (l' p _))) hc
  --> n : ℕ
  --> hn : cost L u (2⁻¹ • (2⁻¹ • (φ n + s • φ n ∘ ⇑mirX) + t • (2⁻¹ • (φ n + s • φ n ∘ ⇑mirX)) ∘ ⇑mirY)) < c
  refine ⟨_, st n, ⟨fun x y => ?_, fun x y => ?_⟩, hn⟩
  --> x y : ℝ
  --> ⊢ (fun n => 2⁻¹ • (2⁻¹ • (φ n + s • φ n ∘ ⇑mirX) + t • (2⁻¹ • (φ n + s • φ n ∘ ⇑mirX)) ∘ ⇑mirY)) n (-x, y) = s * (fun n => 2⁻¹ • (2⁻¹ • (φ n + s • φ n ∘ ⇑mirX) + t • (2⁻¹ • (φ n + s • φ n ∘ ⇑mirX)) ∘ ⇑mirY)) n (x, y)
  · rcases mul_self_eq_one_iff.1 hs with rfl | rfl <;> simp <;> ring
  --> x y : ℝ
  --> ⊢ (fun n => 2⁻¹ • (2⁻¹ • (φ n + s • φ n ∘ ⇑mirX) + t • (2⁻¹ • (φ n + s • φ n ∘ ⇑mirX)) ∘ ⇑mirY)) n (x, -y) = t * (fun n => 2⁻¹ • (2⁻¹ • (φ n + s • φ n ∘ ⇑mirX) + t • (2⁻¹ • (φ n + s • φ n ∘ ⇑mirX)) ∘ ⇑mirY)) n (x, y)
  · rcases mul_self_eq_one_iff.1 ht with rfl | rfl <;> simp <;> ring

lemma simple_zeros (f : ℝ → ℝ) : ∀ᵐ x, ∀ d, HasDerivAt f d x → f x = 0 → d = 0 := by
  let S := {x | ∃ d, HasDerivAt f d x ∧ f x = 0 ∧ d ≠ 0}
  have : S.Countable := (countable_setOfPred_isolated_right_within (s := S)).mono fun x hx => by
    --> x : ℝ;  hx : x ∈ S  ⊢ x ∈ {x | x ∈ S ∧ 𝓝[S ∩ Ioi x] x = ⊥}
    refine ⟨hx, ?_⟩
    --> ⊢ 𝓝[S ∩ Ioi x] x = ⊥
    obtain ⟨d, h, z, d0⟩ := hx
    --> d : ℝ;  h : HasDerivAt f d x;  z : f x = 0;  d0 : d ≠ 0
    rw [← eventually_false_iff_eq_bot]
    --> ⊢ ∀ᶠ (x : ℝ) in 𝓝[S ∩ Ioi x] x, False
    filter_upwards [nhdsWithin_mono x (fun y (hy : y ∈ S ∩ Ioi x) => ne_of_gt hy.2) (h.eventually_ne (c := 0) d0), self_mem_nhdsWithin]
    --> ⊢ ∀ (a : ℝ), f a ≠ 0 → a ∈ S ∩ Ioi x → False
    exact fun y h1 ⟨⟨_, _, h2, _⟩, _⟩ => h1 h2
  filter_upwards [this.ae_notMem volume] with x hx d h z
  --> x : ℝ;  hx : x ∉ S;  d : ℝ;  h : HasDerivAt f d x;  z : f x = 0
  by_contra d0
  --> d0 : ¬d = 0  ⊢ False
  exact hx ⟨d, h, z, d0⟩

lemma flat_zeros {v : Pt → ℝ} (h : ∀ p ∈ Om L, ContDiffAt ℝ 1 v p) : ∀ᵐ p, p ∈ Om L → v p = 0 → dx v p = 0 ∧ dy v p = 0 := by
  have o : IsOpen (Om L ∩ v ⁻¹' {0}ᶜ) :=
    ContinuousOn.isOpen_inter_preimage (fun p hp => (h p hp).continuousAt.continuousWithinAt) (Om_open L) isOpen_compl_singleton
  have m : ∀ w, MeasurableSet {p | p ∈ Om L → v p = 0 → fderiv ℝ v p w = 0} := fun w => by
    --> w : Pt  ⊢ MeasurableSet {p | p ∈ Om L → v p = 0 → (fderiv ℝ v p) w = 0}
    convert ((Om_open L).measurableSet.compl.union o.measurableSet).union (measurable_fderiv_apply_const ℝ v w (measurableSet_singleton 0)) using 1
    --> ⊢ … = (Om L)ᶜ ∪ Om L ∩ v ⁻¹' {0}ᶜ ∪ (fun x => (fderiv ℝ v x) w) ⁻¹' {0}
    ext p; simp; /-> p : Pt  ⊢ p ∈ Om L → v p = 0 → (fderiv ℝ v p) w = 0 ↔ (p ∉ Om L ∨ p ∈ Om L ∧ ¬v p = 0) ∨ (fderiv ℝ v p) w = 0 -/ tauto
  have a : ∀ᵐ p, p ∈ Om L → v p = 0 → dy v p = 0 := (Measure.ae_prod_iff_ae_ae (m _)).2 (.of_forall fun x =>
    (simple_zeros fun y => v (x, y)).mono fun y k hp => k _ (has_dy ((h _ hp).differentiableAt one_ne_zero)))
  have b : ∀ᵐ p, p ∈ Om L → v p = 0 → dx v p = 0 := (Measure.ae_prod_iff_ae_ae (m _)).2
    ((Measure.ae_ae_comm (p := fun x y => (x, y) ∈ Om L → v (x, y) = 0 → dx v (x, y) = 0) (m _)).2 (.of_forall fun y =>
    (simple_zeros fun x => v (x, y)).mono fun x k hp => k _ (has_dx ((h _ hp).differentiableAt one_ne_zero))))
  filter_upwards [a, b] with p a b hp z using ⟨b hp z, a hp z⟩

lemma state_of_vanishing {u v : Pt → ℝ} {c C : ℝ} (hu : ContinuousOn (jet3 u) (Cl L)) (h : ∀ p ∈ Om L, ContDiffAt ℝ 1 v p)
    (cv : ContinuousOn v (Cl L)) (z : ∀ p ∈ Cl L, p ∉ Om L → v p = 0) (bv : ∀ p ∈ Om L, ‖jet3 v p‖ ≤ C)
    (hs : s * s = 1) (ht : t * t = 1) (par : Par s t v) (hc : cost L u v < c) : ∃ φ, State L φ ∧ Par s t φ ∧ cost L u φ < c := by
  let b : ContDiffBump (0 : ℝ) := ⟨1, 2, one_pos, one_lt_two⟩
  let G : ℝ → ℝ := fun x => x * b x
  have Gd : ContDiff ℝ 1 G := contDiff_id.mul b.contDiff
  have Gc : HasCompactSupport G := b.hasCompactSupport.mul_left
  obtain ⟨B, hB⟩ := (Gd.continuous_deriv le_rfl).bounded_above_of_compact_support Gc.deriv
  --> B : ℝ;  hB : ∀ (x : ℝ), ‖deriv G x‖ ≤ B
  let f : ℕ → Pt → ℝ := fun n => (Om L).indicator fun p => (1 - b ((n + 1) * v p)) * v p
  have ev : ∀ n, ∀ p ∈ Om L, f n =ᶠ[𝓝 p] fun p => v p - (n + 1 : ℝ)⁻¹ * G ((n + 1) * v p) := fun n p hp => by
    --> n : ℕ;  p : Pt;  hp : p ∈ Om L  ⊢ f n =ᶠ[𝓝 p] fun p => v p - (↑n + 1)⁻¹ * G ((↑n + 1) * v p)
    filter_upwards [(Om_open L).mem_nhds hp] with q hq
    --> q : Pt;  hq : q ∈ Om L  ⊢ f n q = v q - (↑n + 1)⁻¹ * G ((↑n + 1) * v q)
    simp only [f, G, indicator_of_mem hq]; /-> ⊢ (1 - ↑b ((↑n + 1) * v q)) * v q = v q - (↑n + 1)⁻¹ * ((↑n + 1) * v q * ↑b ((↑n + 1) * v q)) -/ field_simp
  have sp : ∀ n, tsupport (f n) ⊆ Om L := fun n => by
    --> n : ℕ  ⊢ tsupport (f n) ⊆ Om L
    have cl : IsClosed (Cl L ∩ (fun p => |(n + 1) * v p|) ⁻¹' Ici 1) :=
      ContinuousOn.preimage_isClosed_of_isClosed (by fun_prop) (Cl_compact L).isClosed isClosed_Ici
    refine (closure_minimal (fun p hp => ?_) cl).trans fun p hp => ?_
    --> p : Pt;  hp : p ∈ Function.support (f n)  ⊢ p ∈ Cl L ∩ (fun p => |(↑n + 1) * v p|) ⁻¹' Ici 1
    · have m : p ∈ Om L := support_indicator_subset hp
      refine ⟨Om_sub L m, le_of_not_ge (α := ℝ) fun (k : |(n + 1) * v p| ≤ 1) => hp ?_⟩
      --> k : |(↑n + 1) * v p| ≤ 1  ⊢ f n p = 0
      simp [f, b.one_of_mem_closedBall (mem_closedBall_zero_iff.2 k)]
    --> p : Pt;  hp : p ∈ Cl L ∩ (fun p => |(↑n + 1) * v p|) ⁻¹' Ici 1  ⊢ p ∈ Om L
    · by_contra k
      --> k : p ∉ Om L  ⊢ False
      have := hp.2
      --> this : p ∈ (fun p => |(↑n + 1) * v p|) ⁻¹' Ici 1
      norm_num [z p hp.1 k] at this
  have c1 : ∀ n, ContDiff ℝ 1 (f n) := fun n => contDiff_iff_contDiffAt.2 fun p => by
    --> n : ℕ;  p : Pt  ⊢ ContDiffAt ℝ 1 (f n) p
    by_cases hp : p ∈ Om L
    --> hp : p ∈ Om L
    · exact ((h p hp).sub (contDiffAt_const.mul (Gd.contDiffAt.comp p (contDiffAt_const.mul (h p hp))))).congr_of_eventuallyEq (ev n p hp)
    --> hp : p ∉ Om L
    · exact contDiffAt_const.congr_of_eventuallyEq (notMem_tsupport_iff_eventuallyEq.1 fun k => hp (sp n k))
  have je : ∀ n, ∀ p ∈ Om L, jet3 (f n) p = ((1 - b ((n + 1) * v p)) * v p,
      (1 - deriv G ((n + 1) * v p)) * dx v p, (1 - deriv G ((n + 1) * v p)) * dy v p) := fun n p hp => by
    --> n : ℕ;  p : Pt;  hp : p ∈ Om L
    --> ⊢ jet3 (f n) p = ((1 - ↑b ((↑n + 1) * v p)) * v p, (1 - deriv G ((↑n + 1) * v p)) * dx v p, (1 - deriv G ((↑n + 1) * v p)) * dy v p)
    have d := ((h p hp).differentiableAt one_ne_zero).hasFDerivAt
    --> d : HasFDerivAt v (fderiv ℝ v p) p
    have := (d.sub (((Gd.differentiable one_ne_zero _).hasDerivAt.comp_hasFDerivAt p
      (d.const_mul (n + 1 : ℝ))).const_mul (n + 1 : ℝ)⁻¹)).congr_of_eventuallyEq (ev n p hp)
    --> this : HasFDerivAt (f n) (fderiv ℝ v p - (↑n + 1)⁻¹ • deriv G ((↑n + 1) * v p) • (↑n + 1) • fderiv ℝ v p) p
    refine Prod.ext (by simp [jet3, f, hp]) (Prod.ext ?_ ?_) <;> simp [jet3, dx, dy, this.fderiv] <;> field_simp
  obtain ⟨n, hn⟩ := cost_limit (C := max ((‖(1 : ℝ)‖ + 1) * C) (max ((‖(1 : ℝ)‖ + B) * C) ((‖(1 : ℝ)‖ + B) * C))) hu c1 (fun n p hp => by
    --> n : ℕ;  p : Pt;  hp : p ∈ Om L
    --> ⊢ ‖jet3 (f n) p‖ ≤ max ((‖1‖ + 1) * C) (max ((‖1‖ + B) * C) ((‖1‖ + B) * C))
    obtain ⟨b0, b1⟩ := norm_prod_le_iff.1 (bv p hp)
    --> b0 : ‖(jet3 v p).1‖ ≤ C;  b1 : ‖(jet3 v p).2‖ ≤ C
    obtain ⟨b1, b2⟩ := norm_prod_le_iff.1 b1
    --> b1 : ‖(jet3 v p).2.1‖ ≤ C;  b2 : ‖(jet3 v p).2.2‖ ≤ C
    rw [je n p hp]
    --> ⊢ ‖((1 - ↑b ((↑n + 1) * v p)) * v p, (1 - deriv G ((↑n + 1) * v p)) * dx v p, (1 - deriv G ((↑n + 1) * v p)) * dy v p)‖ ≤ …
    exact max_le_max (norm_mul_le_of_le (norm_sub_le_of_le le_rfl ((abs_of_nonneg b.nonneg).trans_le b.le_one)) b0)
      (max_le_max (norm_mul_le_of_le (norm_sub_le_of_le le_rfl (hB _)) b1) (norm_mul_le_of_le (norm_sub_le_of_le le_rfl (hB _)) b2))) (by
    --> ⊢ ∀ᵐ (p : Pt), p ∈ Om L → Tendsto (fun n => jet3 (f n) p) atTop (𝓝 (jet3 v p))
    filter_upwards [flat_zeros h] with p k hp
    --> p : Pt;  k : p ∈ Om L → v p = 0 → dx v p = 0 ∧ dy v p = 0;  hp : p ∈ Om L
    simp only [je _ p hp]
    --> ⊢ Tendsto (fun n => ((1 - ↑b ((↑n + 1) * v p)) * v p, (1 - deriv G ((↑n + 1) * v p)) * dx v p, (1 - deriv G ((↑n + 1) * v p)) * dy v p)) atTop (𝓝 (jet3 v p))
    by_cases v0 : v p = 0
    --> v0 : v p = 0
    · simp [jet3, v0, k hp v0]
    --> v0 : ¬v p = 0
    · have l : Tendsto (fun n : ℕ => (n + 1) * v p) atTop (cocompact ℝ) := (tendsto_cocompact_mul_right₀ v0).comp
        ((tendsto_atTop_add_const_right _ _ tendsto_natCast_atTop_atTop).mono_right atTop_le_cocompact)
      have key : ∀ g : ℝ → ℝ, HasCompactSupport g → ∀ x, Tendsto (fun n : ℕ => (1 - g ((n + 1) * v p)) * x) atTop (𝓝 x) :=
        fun g hg x => by simpa using ((hg.is_zero_at_infty.comp l).const_sub 1).mul_const x
      exact (key _ b.hasCompactSupport _).prodMk_nhds ((key _ Gc.deriv _).prodMk_nhds (key _ Gc.deriv _))) hc
  --> n : ℕ;  hn : cost L u (f n) < c
  refine state_of_compact hu (c1 n) (sp n) hs ht ⟨fun x y => ?_, fun x y => ?_⟩ hn
  --> x y : ℝ  ⊢ f n (-x, y) = s * f n (x, y)
  · rcases mul_self_eq_one_iff.1 hs with rfl | rfl <;> simp [f, indicator, Om, par.1, b.neg, neg_ite]
  --> x y : ℝ  ⊢ f n (x, -y) = t * f n (x, y)
  · rcases mul_self_eq_one_iff.1 ht with rfl | rfl <;> simp [f, indicator, Om, par.2, b.neg, neg_ite]

/-! The extension of the wall values into the stadium. -/
def ramp (s L x : ℝ) : ℝ := max (x - L) 0 ^ 2 + s * max (-x - L) 0 ^ 2
def ramp' (s L x : ℝ) : ℝ := max (x - L) 0 - s * max (-x - L) 0
lemma ramp_deriv (s L x : ℝ) : HasDerivAt (ramp s L) (2 * ramp' s L x) x := by
  have k : ∀ x : ℝ, HasDerivAt (fun x : ℝ => max x 0 ^ 2) (2 * max x 0) x := by
    refine hasDerivAt_of_hasDerivAt_of_ne' (x := 0) (fun y hy => ?_) (by fun_prop) (by fun_prop)
    --> y : ℝ;  hy : y ≠ 0  ⊢ HasDerivAt (fun x => max x 0 ^ 2) (2 * max y 0) y
    rcases hy.lt_or_gt with h | h
    --> h : y < 0
    · exact ((hasDerivAt_const y 0).congr_deriv (by simp [h.le])).congr_of_eventuallyEq ((eventually_le_nhds h).mono fun z hz => by simp [hz])
    --> h : 0 < y
    · exact ((hasDerivAt_pow 2 y).congr_deriv (by simp [h.le])).congr_of_eventuallyEq ((eventually_ge_nhds h).mono fun z hz => by simp [hz])
  exact (((k _).comp x ((hasDerivAt_id' x).sub_const L)).add (((k _).comp x ((hasDerivAt_neg x).sub_const L)).const_mul s)).congr_deriv
    (by unfold ramp'; /-> ⊢ 2 * max (x - L) 0 * 1 + s * (2 * max (-x - L) 0 * -1) = 2 * (max (x - L) 0 - s * max (-x - L) 0) -/ ring)
@[fun_prop] lemma ramp'_cont : Continuous (ramp' s L) := by unfold ramp'; /-> ⊢ Continuous fun x => max (x - L) 0 - s * max (-x - L) 0 -/ fun_prop
@[fun_prop] lemma ramp_c1 : ContDiff ℝ 1 (ramp s L) := contDiff_one_iff_deriv.2
  ⟨fun x => (ramp_deriv s L x).differentiableAt, by rw [funext fun x => (ramp_deriv s L x).deriv]; /-> ⊢ Continuous fun x => 2 * ramp' s L x -/ fun_prop⟩
lemma ramp_right (hL : 0 ≤ L) {x : ℝ} (h : 0 ≤ x) (s : ℝ) : ramp s L x = past L x ^ 2 ∧ ramp' s L x = past L x := by
  simp [ramp, ramp', past, abs_of_nonneg h, max_eq_right (show -x - L ≤ 0 by linarith)]
lemma ramp_neg (hs : s * s = 1) (L x : ℝ) : ramp s L (-x) = s * ramp s L x ∧ ramp' s L (-x) = -s * ramp' s L x := by
  rcases mul_self_eq_one_iff.1 hs with rfl | rfl <;> simp only [ramp, ramp', neg_neg] <;> constructor <;> ring
lemma ramp_sq (hL : 0 ≤ L) (hs : s * s = 1) (x : ℝ) :
    ramp 1 L x = past L x ^ 2 ∧ ramp s L x ^ 2 = (past L x ^ 2) ^ 2 ∧ ramp' s L x ^ 2 = past L x ^ 2 := by
  rcases le_total 0 x with h | h
  --> h : 0 ≤ x
  · simp [ramp_right hL h]
  --> h : x ≤ 0
  · obtain ⟨y, rfl⟩ := neg_surjective x
    --> y : ℝ;  h : -y ≤ 0
    --> ⊢ ramp 1 L (-y) = past L (-y) ^ 2 ∧ ramp s L (-y) ^ 2 = (past L (-y) ^ 2) ^ 2 ∧ ramp' s L (-y) ^ 2 = past L (-y) ^ 2
    simp [ramp_neg hs, ramp_neg (mul_one 1), ramp_right hL (neg_nonpos.1 h), mul_pow, sq s, hs]

def along (L : ℝ) (u : Pt → ℝ) (p : Pt) : ℝ := p.2 * dx u p - ramp' 1 L p.1 * dy u p

theorem near_state (hL : 0 ≤ L) {u : Pt → ℝ} {c : ℝ} (hu : ContinuousOn (jet3 u) (Cl L)) (du : ∀ p ∈ Cl L, DifferentiableAt ℝ u p)
    (c1 : ∀ p ∈ Om L, ContDiffAt ℝ 1 u p) (hs : s * s = 1) (ht : t * t = 1) (par : Par s t u)
    (hc : 40 * Wall L (fun e t => ((wallPt L e t).1 * nX e t + (wallPt L e t).2 * nY e t) *
      (u (wallPt L e t) ^ 2 + along L u (wallPt L e t) ^ 2)) < c) : ∃ φ, State L φ ∧ Par s t φ ∧ cost L u φ < c := by
  have cu : ContinuousOn u (Cl L) := hu.fst
  have cx : ContinuousOn (dx u) (Cl L) := hu.snd.fst
  have cy : ContinuousOn (dy u) (Cl L) := hu.snd.snd
  have cT : ContinuousOn (along L u) (Cl L) := by unfold along; /-> ⊢ ContinuousOn (fun p => p.2 * dx u p - ramp' 1 L p.1 * dy u p) (Cl L) -/ fun_prop
  let Φ : Pt → ℝ := fun p => u p ^ 2 + along L u p ^ 2
  have cΦ : ContinuousOn Φ (Cl L) := by fun_prop
  have top : ∀ {f : Pt → ℝ}, ContinuousOn f (Cl L) → ContinuousOn (fun p : Pt => f (p.1, roof L p.1)) (Cl L) :=
    fun h => (on_roof h).comp continuousOn_fst fun p hp => (Cl_box L hp).1
  have side : ∀ {f : Pt → ℝ}, ContinuousOn f (Cl L) → ContinuousOn (fun p : Pt => f (flank L p.2, p.2)) (Cl L) :=
    fun h => (on_flank hL h).comp continuousOn_snd fun p hp => (Cl_box L hp).2
  have p1 : ∀ x, |x| < L + 1 → 0 < 1 - past L x ^ 2 := fun x h => by
    --> x : ℝ;  h : |x| < L + 1  ⊢ 0 < 1 - past L x ^ 2
    have : past L x < 1 := max_lt (by linarith) one_pos
    nlinarith [past_pos L x]
  have p2 : ∀ y : ℝ, |y| < 1 → 0 < 1 - y ^ 2 := fun y h => by simpa using h
  have dg : ∀ x, |x| < L + 1 → HasDerivAt (fun x => u (x, roof L x)) (along L u (x, roof L x) / roof L x) x := fun x h => by
    --> x : ℝ;  h : |x| < L + 1
    --> ⊢ HasDerivAt (fun x => u (x, roof L x)) (along L u (x, roof L x) / roof L x) x
    have := (ramp_deriv 1 L x).const_sub 1
    --> this : HasDerivAt (fun x => 1 - ramp 1 L x) (-(2 * ramp' 1 L x)) x
    simp only [(ramp_sq hL hs _).1] at this
    --> this : HasDerivAt (fun x => 1 - past L x ^ 2) (-(2 * ramp' 1 L x)) x
    have r0 : roof L x ≠ 0 := (Real.sqrt_pos.2 (p1 x h)).ne'
    refine (chain2 (b := roof L) (hasDerivAt_id' x) (this.sqrt (p1 x h).ne') (du _ (roof_eq h.le).le)).congr_deriv ?_
    --> ⊢ 1 * dx u (x, roof L x) + -(2 * ramp' 1 L x) / (2 * √(1 - past L x ^ 2)) * dy u (x, roof L x) = along L u (x, roof L x) / roof L x
    rw [← roof, along]; field_simp; /-> ⊢ dx u (x, roof L x) * roof L x + -(ramp' 1 L x * dy u (x, roof L x)) = dx u (x, roof L x) * roof L x - ramp' 1 L x * dy u (x, roof L x) -/ ring
  have dk : ∀ y, |y| < 1 → HasDerivAt (fun y => u (flank L y, y)) (-along L u (flank L y, y) / √(1 - y ^ 2)) y := fun y h => by
    --> y : ℝ;  h : |y| < 1
    --> ⊢ HasDerivAt (fun y => u (flank L y, y)) (-along L u (flank L y, y) / √(1 - y ^ 2)) y
    have r0 := (Real.sqrt_pos.2 (p2 y h)).ne'
    --> r0 : √(1 - y ^ 2) ≠ 0
    refine (chain2 (a := flank L) ((((hasDerivAt_pow 2 y).const_sub 1).sqrt (p2 y h).ne').const_add L) (hasDerivAt_id' y)
      (du _ (flank_eq hL h.le).le)).congr_deriv ?_
    --> ⊢ -(↑2 * y ^ (2 - 1)) / (2 * √(1 - y ^ 2)) * dx u (flank L y, y) + 1 * dy u (flank L y, y) = -along L u (flank L y, y) / √(1 - y ^ 2)
    have : ramp' 1 L (flank L y) = √(1 - y ^ 2) :=
      (ramp_right hL (add_nonneg hL (Real.sqrt_nonneg _)) 1).2.trans (past_add hL (Real.sqrt_nonneg _))
    simp [along, this]; field_simp; /-> ⊢ -(y * dx u (flank L y, y)) + √(1 - y ^ 2) * dy u (flank L y, y) = √(1 - y ^ 2) * dy u (flank L y, y) - y * dx u (flank L y, y) -/ ring
  have smooth : ∀ {g g' : ℝ → ℝ} {a : ℝ}, (∀ x, |x| < a → HasDerivAt g (g' x) x) → ContinuousOn g' {x | |x| < a} →
      ∀ x, |x| < a → ContDiffAt ℝ 1 g x := fun {g g' a} d c x h => by
    --> hc : (40 * Wall L fun e t => ((wallPt L e t).1 * nX e t + (wallPt L e t).2 * nY e t) * (u (wallPt L e t) ^ 2 + along L u (wallPt L e t) ^ 2)) < c✝
    --> g g' : ℝ → ℝ;  a : ℝ;  d : ∀ (x : ℝ), |x| < a → HasDerivAt g (g' x) x
    --> c : ContinuousOn g' {x | |x| < a};  x : ℝ;  h : |x| < a  ⊢ ContDiffAt ℝ 1 g x
    have o : IsOpen {x : ℝ | |x| < a} := isOpen_lt continuous_abs continuous_const
    refine ContDiffOn.contDiffAt ((contDiffOn_succ_iff_deriv_of_isOpen (n := 0) o).2
      ⟨fun x h => (d x h).differentiableAt.differentiableWithinAt, by simp, contDiffOn_zero.2 (c.congr fun x h => (d x h).deriv)⟩) (o.mem_nhds h)
  have sg := smooth dg (((on_roof cT).mono fun x h => le_of_lt (α := ℝ) h).div (by fun_prop) fun x h => (Real.sqrt_pos.2 (p1 x h)).ne')
  --> sg : ∀ (x : ℝ), |x| < L + 1 → ContDiffAt ℝ 1 (fun x => u (x, roof L x)) x
  have sk := smooth dk (((on_flank hL cT).mono fun x h => le_of_lt (α := ℝ) h).neg.div (by fun_prop) fun x h => (Real.sqrt_pos.2 (p2 x h)).ne')
  --> sk : ∀ (x : ℝ), |x| < 1 → ContDiffAt ℝ 1 (fun y => u (flank L y, y)) x
  let w : Pt → ℝ := fun p => ramp t 0 p.2 * u (p.1, roof L p.1) + ramp s L p.1 * u (flank L p.2, p.2)
  have w1 : ∀ p ∈ Om L, ContDiffAt ℝ 1 w p := fun p hp =>
    ((ramp_c1.contDiffAt.comp p contDiffAt_snd).mul ((sg _ ((Om_roof p).1 hp).1).comp p contDiffAt_fst)).add
      ((ramp_c1.contDiffAt.comp p contDiffAt_fst).mul ((sk _ ((Om_flank p).1 hp).1).comp p contDiffAt_snd))
  have past0 : ∀ y, past 0 y ^ 2 = y ^ 2 := by simp [past]
  have wb : ∀ p ∈ Om L, sq3 (jet3 w p) ≤ 10 * (Φ (flank L p.2, p.2) + Φ (p.1, roof L p.1)) := by
    rintro ⟨x, y⟩ hp
    --> x y : ℝ;  hp : (x, y) ∈ Om L
    --> ⊢ sq3 (jet3 w (x, y)) ≤ 10 * (Φ (flank L (x, y).2, (x, y).2) + Φ ((x, y).1, roof L (x, y).1))
    have hx := ((Om_roof _).1 hp).1
    --> hx : |(x, y).1| < L + 1
    have hy := ((Om_flank _).1 hp).1
    --> hy : |(x, y).2| < 1
    have d := (w1 _ hp).differentiableAt one_ne_zero
    --> d : DifferentiableAt ℝ w (x, y)
    have ex := (has_dx d).unique (((dg x hx).const_mul (ramp t 0 y)).add ((ramp_deriv s L x).mul_const (u (flank L y, y))))
    --> ex : dx w (x, y) = ramp t 0 y * (along L u (x, roof L x) / roof L x) + 2 * ramp' s L x * u (flank L y, y)
    have ey := (has_dy d).unique (((ramp_deriv t 0 y).mul_const (u (x, roof L x))).add ((dk y hy).const_mul (ramp s L x)))
    --> ey : dy w (x, y) = 2 * ramp' t 0 y * u (x, roof L x) + ramp s L x * (-along L u (flank L y, y) / √(1 - y ^ 2))
    have hp : past L x ^ 2 + y ^ 2 < 1 := hp
    obtain ⟨-, a1, a2⟩ := ramp_sq hL hs x
    --> a1 : ramp s L x ^ 2 = (past L x ^ 2) ^ 2;  a2 : ramp' s L x ^ 2 = past L x ^ 2
    obtain ⟨-, b1, b2⟩ := ramp_sq le_rfl ht y
    --> b1 : ramp t 0 y ^ 2 = (past 0 y ^ 2) ^ 2;  b2 : ramp' t 0 y ^ 2 = past 0 y ^ 2
    rw [past0] at b1 b2
    --> b1 : ramp t 0 y ^ 2 = (y ^ 2) ^ 2;  b2 : ramp' t 0 y ^ 2 = y ^ 2
    have X0 := sq_nonneg (past L x)
    --> X0 : 0 ≤ past L x ^ 2
    have Y0 := sq_nonneg y
    --> Y0 : 0 ≤ y ^ 2
    have key : ∀ {a b : ℝ} (f g : ℝ), a ^ 2 ≤ 1 → b ^ 2 ≤ 1 → (a * f + b * g) ^ 2 ≤ 2 * f ^ 2 + 2 * g ^ 2 := fun {a b} f g h k => by
      --> a b f g : ℝ;  h : a ^ 2 ≤ 1;  k : b ^ 2 ≤ 1  ⊢ (a * f + b * g) ^ 2 ≤ 2 * f ^ 2 + 2 * g ^ 2
      linarith [sq_nonneg (a * f - b * g), mul_le_mul_of_nonneg_right h (sq_nonneg f), mul_le_mul_of_nonneg_right k (sq_nonneg g)]
    have X2 : (past L x ^ 2) ^ 2 ≤ past L x ^ 2 := sq_le X0 (by linarith)
    have Y2 : (y ^ 2) ^ 2 ≤ y ^ 2 := sq_le Y0 (by linarith)
    have k0 := key (a := ramp t 0 y) (b := ramp s L x) (u (x, roof L x)) (u (flank L y, y)) (by linarith) (by linarith)
    --> k0 : (ramp t 0 y * u (x, roof L x) + ramp s L x * u (flank L y, y)) ^ 2 ≤ 2 * u (x, roof L x) ^ 2 + 2 * u (flank L y, y) ^ 2
    have k1 := key (a := ramp t 0 y / roof L x) (b := ramp' s L x) (along L u (x, roof L x)) (2 * u (flank L y, y))
      (by rw [div_pow, roof, Real.sq_sqrt (p1 x hx).le, div_le_one (p1 x hx)]; linarith) (by linarith)
    --> k1 : (ramp t 0 y / roof L x * along L u (x, roof L x) + ramp' s L x * (2 * u (flank L y, y))) ^ 2 ≤ 2 * along L u (x, roof L x) ^ 2 + 2 * (2 * u (flank L y, y)) ^ 2
    have k2 := key (a := ramp' t 0 y) (b := ramp s L x / √(1 - y ^ 2)) (2 * u (x, roof L x)) (-along L u (flank L y, y))
      (by linarith) (by rw [div_pow, Real.sq_sqrt (p2 y hy).le, div_le_one (p2 y hy)]; /-> ⊢ ramp s L x ^ 2 ≤ 1 - y ^ 2 -/ linarith)
    --> k2 : (ramp' t 0 y * (2 * u (x, roof L x)) + ramp s L x / √(1 - y ^ 2) * -along L u (flank L y, y)) ^ 2 ≤ 2 * (2 * u (x, roof L x)) ^ 2 + 2 * (-along L u (flank L y, y)) ^ 2
    simp only [sq3, jet3, ex, ey]
    --> ⊢ (ramp t 0 y * (along L u (x, roof L x) / roof L x) + 2 * ramp' s L x * u (flank L y, y)) ^ 2 + (2 * ramp' t 0 y * u (x, roof L x) + ramp s L x * (-along L u (flank L y, y) / √(1 - y ^ 2))) ^ 2 + w (x, y) ^ 2 ≤ 10 * (Φ (flank L y, y) + Φ (x, roof L x))
    simp only [w, Φ]
    --> ⊢ … + (ramp t 0 y * u (x, roof L x) + ramp s L x * u (flank L y, y)) ^ 2 ≤ 10 * (u (flank L y, y) ^ 2 + along L u (flank L y, y) ^ 2 + (u (x, roof L x) ^ 2 + along L u (x, roof L x) ^ 2))
    linear_combination k0 + k1 + k2 + 8 * sq_nonneg (along L u (x, roof L x)) + 8 * sq_nonneg (along L u (flank L y, y))
  have jv : ∀ p ∈ Om L, jet3 (u - w) p = jet3 u p - jet3 w p := fun p hp => by
    --> p : Pt;  hp : p ∈ Om L  ⊢ jet3 (u - w) p = jet3 u p - jet3 w p
    simp [jet3, dx, dy, fderiv_sub (du p (Om_sub L hp)) ((w1 p hp).differentiableAt one_ne_zero)]
  have pv : Par s t (u - w) := by
    constructor <;> intro x y <;> simp [w, roof, flank, par.1, par.2, ramp_neg hs, ramp_neg ht] <;> ring
  have cB : ContinuousOn (fun p : Pt => 10 * (Φ (flank L p.2, p.2) + Φ (p.1, roof L p.1))) (Cl L) :=
    continuousOn_const.mul ((side cΦ).add (top cΦ))
  obtain ⟨U, hU⟩ := (Cl_compact L).exists_bound_of_continuousOn hu
  --> U : ℝ;  hU : ∀ x ∈ Cl L, ‖jet3 u x‖ ≤ U
  obtain ⟨B, hB⟩ := (Cl_compact L).exists_bound_of_continuousOn cB
  --> B : ℝ;  hB : ∀ x ∈ Cl L, ‖10 * (Φ (flank L x.2, x.2) + Φ (x.1, roof L x.1))‖ ≤ B
  refine state_of_vanishing (v := u - w) (C := U + (B + 1)) hu (fun p hp => (c1 p hp).sub (w1 p hp))
    (cu.sub (((ramp_c1.continuous.comp continuous_snd).continuousOn.mul (top cu)).add
      ((ramp_c1.continuous.comp continuous_fst).continuousOn.mul (side cu)))) ?_ (fun p hp => ?_) hs ht pv (lt_of_le_of_lt ?_ hc)
  --> ⊢ ∀ p ∈ Cl L, p ∉ Om L → (u - w) p = 0
  · have q : ∀ x y, 0 ≤ x → 0 ≤ y → past L x ^ 2 + y ^ 2 = 1 → (u - w) (x, y) = 0 := fun x y hx hy e => by
      --> x y : ℝ;  hx : 0 ≤ x;  hy : 0 ≤ y;  e : past L x ^ 2 + y ^ 2 = 1  ⊢ (u - w) (x, y) = 0
      have e1 : roof L x = y := by rw [roof, ← e, add_sub_cancel_left, Real.sqrt_sq hy]
      have e2 : flank L y = L + past L x := by rw [flank, ← e, add_sub_cancel_right, Real.sqrt_sq (past_pos _ _)]
      have e3 : past L x ^ 2 * u (L + past L x, y) = past L x ^ 2 * u (x, y) := by
        rcases max_choice (x - L) 0 with h | h <;> simp [past, abs_of_nonneg hx, h]
      simp only [Pi.sub_apply, w, e1, e2, (ramp_right hL hx s).1, (ramp_right le_rfl hy t).1, past0, e3]
      --> ⊢ u (x, y) - (y ^ 2 * u (x, y) + past L x ^ 2 * u (x, y)) = 0
      linear_combination -u (x, y) * e
    rintro ⟨x, y⟩ h k
    --> x y : ℝ;  h : (x, y) ∈ Cl L;  k : (x, y) ∉ Om L  ⊢ (u - w) (x, y) = 0
    have e : past L x ^ 2 + y ^ 2 = 1 := le_antisymm h (not_lt.1 k)
    have := q |x| |y| (abs_nonneg _) (abs_nonneg _) (by simpa [past] using e)
    --> this : (u - w) (|x|, |y|) = 0
    have s0 := left_ne_zero_of_mul_eq_one hs
    --> s0 : s ≠ 0
    have t0 := left_ne_zero_of_mul_eq_one ht
    --> t0 : t ≠ 0
    rcases abs_choice x with a | a <;> rcases abs_choice y with b | b <;> rw [a, b] at this <;>
      simpa only [pv.1, pv.2, mul_eq_zero, s0, t0, false_or] using this
  --> p : Pt;  hp : p ∈ Om L  ⊢ ‖jet3 (u - w) p‖ ≤ U + (B + 1)
  · rw [jv p hp]
    --> ⊢ ‖jet3 u p - jet3 w p‖ ≤ U + (B + 1)
    refine norm_sub_le_of_le (hU p (Om_sub L hp)) ?_
    --> ⊢ ‖jet3 w p‖ ≤ B + 1
    have := (wb p hp).trans ((le_abs_self _).trans (hB p (Om_sub L hp)))
    --> this : sq3 (jet3 w p) ≤ B
    generalize jet3 w p = j at this
    --> j : ℝ × ℝ × ℝ;  this : sq3 j ≤ B  ⊢ ‖j‖ ≤ B + 1
    have k : ∀ x : ℝ, ‖x‖ ≤ x ^ 2 + 1 := fun x => by rw [← sq_abs, Real.norm_eq_abs]; /-> x : ℝ  ⊢ |x| ≤ |x| ^ 2 + 1 -/ linarith [sq_nonneg (|x| - 1 / 2)]
    unfold sq3 at this
    --> this : j.2.1 ^ 2 + j.2.2 ^ 2 + j.1 ^ 2 ≤ B
    refine max_le ((k _).trans ?_) (max_le ((k _).trans ?_) ((k _).trans ?_)) <;> linarith [sq_nonneg j.1, sq_nonneg j.2.1, sq_nonneg j.2.2]
  --> ⊢ cost L u (u - w) ≤ 40 * Wall L fun e t => ((wallPt L e t).1 * nX e t + (wallPt L e t).2 * nY e t) * (u (wallPt L e t) ^ 2 + along L u (wallPt L e t) ^ 2)
  · refine (integral_mono_of_nonneg (.of_forall fun p => by unfold sq3; positivity) (Om_int cB)
      (ae_restrict_of_forall_mem (Om_open L).measurableSet fun p hp => by simpa only [jv p hp, sub_sub_cancel] using wb p hp)).trans_eq ?_
    --> ⊢ ∫ (a : Pt) in Om L, 10 * (Φ (flank L a.2, a.2) + Φ (a.1, roof L a.1)) = …
    have pΦ : Par 1 1 Φ := by
      obtain ⟨a, b⟩ := par.deriv
      --> a : Par (-s) t (dx u);  b : Par s (-t) (dy u)
      constructor <;> intro x y <;> simp only [Φ, along, par.1, par.2, a.1, a.2, b.1, b.2, (ramp_neg (mul_one 1) _ _).2]
      --> x y : ℝ
      --> ⊢ (s * u (x, y)) ^ 2 + (y * (-s * dx u (x, y)) - -1 * ramp' 1 L x * (s * dy u (x, y))) ^ 2 = 1 * (u (x, y) ^ 2 + (y * dx u (x, y) - ramp' 1 L x * dy u (x, y)) ^ 2)
      · rcases mul_self_eq_one_iff.1 hs with rfl | rfl <;> ring
      --> x y : ℝ
      --> ⊢ (t * u (x, y)) ^ 2 + (-y * (t * dx u (x, y)) - ramp' 1 L x * (-t * dy u (x, y))) ^ 2 = 1 * (u (x, y) ^ 2 + (y * dx u (x, y) - ramp' 1 L x * dy u (x, y)) ^ 2)
      · rcases mul_self_eq_one_iff.1 ht with rfl | rfl <;> ring
    have fl := flux_quarter hL (A := fun p => p.1 * Φ p) (B := fun p => p.2 * Φ p) (continuousOn_fst.mul cΦ) (continuousOn_snd.mul cΦ)
      (by simp [Par, pΦ.1, pΦ.2]) (by simp [Par, pΦ.1, pΦ.2])
    --> fl : (flux L (fun p => p.1 * Φ p) fun p => p.2 * Φ p) = 4 * Wall L fun e t => (wallPt L e t).1 * Φ (wallPt L e t) * nX e t + (wallPt L e t).2 * Φ (wallPt L e t) * nY e t
    simp only [flux, pΦ.1, pΦ.2, one_mul] at fl
    --> fl : (∫ (y : ℝ) in -1..1, flank L y * Φ (flank L y, y) - -flank L y * Φ (flank L y, y)) + ∫ (x : ℝ) in -(L + 1)..L + 1, roof L x * Φ (x, roof L x) - -roof L x * Φ (x, roof L x) = …
    rw [integral_const_mul, integral_add (Om_int (side cΦ)) (Om_int (top cΦ)), by_flank hL (side cΦ), by_roof hL (top cΦ)]
    --> ⊢ 10 * ((∫ (y : ℝ) in -1..1, ∫ (x : ℝ) in -flank L y..flank L y, Φ (flank L (x, y).2, (x, y).2)) + ∫ (x : ℝ) in -(L + 1)..L + 1, ∫ (y : ℝ) in -roof L x..roof L x, Φ ((x, y).1, roof L (x, y).1)) = …
    simp only [intervalIntegral.integral_const, smul_eq_mul, sub_mul]
    --> ⊢ 10 * ((∫ (y : ℝ) in -1..1, flank L y * Φ (flank L y, y) - -flank L y * Φ (flank L y, y)) + ∫ (x : ℝ) in -(L + 1)..L + 1, roof L x * Φ (x, roof L x) - -roof L x * Φ (x, roof L x)) = …
    rw [fl, ← mul_assoc]
    --> ⊢ (10 * 4 * Wall L fun e t => (wallPt L e t).1 * Φ (wallPt L e t) * nX e t + (wallPt L e t).2 * Φ (wallPt L e t) * nY e t) = …
    congr 1
    --> ⊢ 10 * 4 = 40
    · norm_num
    --> ⊢ (Wall L …) = …
    · congr 1; ext e t; simp only [Φ]; /-> ht : t✝ * t✝ = 1;  par : Par s t✝ u;  pv : Par s t✝ (u - w);  e : ℕ  ⊢ (wallPt L e t).1 * … * nX e t + (wallPt L e t).2 * (u (wallPt L e t) ^ 2 + along L u (wallPt L e t) ^ 2) * nY e t = ((wallPt L e t).1 * nX e t + (wallPt L e t).2 * nY e t) * (u (wallPt L e t) ^ 2 + along L u (wallPt L e t) ^ 2) -/ ring

end Density

/-! ## The energy form, and Green's and Rellich's identities -/
noncomputable section Green
open Set MeasureTheory Topology
variable {L l s t : ℝ}

lemma jet3_add {f g : Pt → ℝ} {p : Pt} (h : DifferentiableAt ℝ f p) (k : DifferentiableAt ℝ g p) : jet3 (f + g) p = jet3 f p + jet3 g p := by
  simp [jet3, dx, dy, fderiv_add h k]
lemma jet3_smul (c : ℝ) (f : Pt → ℝ) (p : Pt) : jet3 (c • f) p = c • jet3 f p := by
  simp [jet3, dx, dy, fderiv_const_smul_field]
def Nice (L : ℝ) : Submodule ℝ (Pt → ℝ) where
  carrier := {f | (∀ p ∈ Cl L, DifferentiableAt ℝ f p) ∧ ContinuousOn (jet3 f) (Cl L)}
  zero_mem' := ⟨fun _ _ => differentiableAt_const _, fun _ _ => (jet3_cont contDiffAt_const).continuousWithinAt⟩
  add_mem' h k := ⟨fun p hp => (h.1 p hp).add (k.1 p hp), (h.2.add k.2).congr fun p hp => jet3_add (h.1 p hp) (k.1 p hp)⟩
  smul_mem' c f h := ⟨fun p hp => (h.1 p hp).const_smul c, (h.2.const_smul c).congr fun p _ => jet3_smul c f p⟩
def States (L : ℝ) : Submodule ℝ (Nice L) where
  carrier := {f | State L f}
  zero_mem' := ⟨contDiff_const, by simp⟩
  add_mem' h k := State.add h k
  smul_mem' c _ h := State.smul h c
lemma State.nice {φ : Pt → ℝ} (h : State L φ) : φ ∈ Nice L :=
  ⟨fun p _ => h.c1.differentiable one_ne_zero p, fun _ _ => (jet3_cont h.c1.contDiffAt).continuousWithinAt⟩

def dot3 (α β : ℝ) (v w : ℝ × ℝ × ℝ) : ℝ := α * (v.2.1 * w.2.1 + v.2.2 * w.2.2) + β * (v.1 * w.1)
def pairing (α β : ℝ) (f g : Nice L) : ℝ := ∫ p in Om L, dot3 α β (jet3 f p) (jet3 g p)
lemma dot3_cont (α β : ℝ) (f g : Nice L) : ContinuousOn (fun p => dot3 α β (jet3 f p) (jet3 g p)) (Cl L) := by
  have a := f.2.2
  --> a : ContinuousOn (jet3 ↑f) (Cl L)
  have b := g.2.2
  --> b : ContinuousOn (jet3 ↑g) (Cl L)
  exact (continuousOn_const.mul ((a.snd.fst.mul b.snd.fst).add (a.snd.snd.mul b.snd.snd))).add (continuousOn_const.mul (a.fst.mul b.fst))
lemma pairing_symm (α β : ℝ) (f g : Nice L) : pairing α β f g = pairing α β g f := by
  unfold pairing dot3; congr 1; ext p; /-> p : Pt  ⊢ α * ((jet3 (↑f) p).2.1 * (jet3 (↑g) p).2.1 + (jet3 (↑f) p).2.2 * (jet3 (↑g) p).2.2) + β * ((jet3 (↑f) p).1 * (jet3 (↑g) p).1) = α * ((jet3 (↑g) p).2.1 * (jet3 (↑f) p).2.1 + (jet3 (↑g) p).2.2 * (jet3 (↑f) p).2.2) + β * ((jet3 (↑g) p).1 * (jet3 (↑f) p).1) -/ ring
lemma pairing_add (α β : ℝ) (f f' g : Nice L) : pairing α β (f + f') g = pairing α β f g + pairing α β f' g := by
  unfold pairing
  --> ⊢ ∫ (p : Pt) in Om L, dot3 α β (jet3 (↑(f + f')) p) (jet3 (↑g) p) = (∫ (p : Pt) in Om L, dot3 α β (jet3 (↑f) p) (jet3 (↑g) p)) + ∫ (p : Pt) in Om L, dot3 α β (jet3 (↑f') p) (jet3 (↑g) p)
  rw [← integral_add (Om_int (dot3_cont _ _ _ _)) (Om_int (dot3_cont _ _ _ _))]
  --> ⊢ … = ∫ (a : Pt) in Om L, dot3 α β (jet3 (↑f) a) (jet3 (↑g) a) + dot3 α β (jet3 (↑f') a) (jet3 (↑g) a)
  refine setIntegral_congr_fun (Om_open L).measurableSet fun p hp => ?_
  --> p : Pt;  hp : p ∈ Om L
  --> ⊢ … = dot3 α β (jet3 (↑f) p) (jet3 (↑g) p) + dot3 α β (jet3 (↑f') p) (jet3 (↑g) p)
  simp [jet3_add (f.2.1 p (Om_sub L hp)) (f'.2.1 p (Om_sub L hp)), dot3]; ring
lemma pairing_smul (α β c : ℝ) (f g : Nice L) : pairing α β (c • f) g = c • pairing α β f g := by
  unfold pairing
  --> ⊢ ∫ (p : Pt) in Om L, dot3 α β (jet3 (↑(c • f)) p) (jet3 (↑g) p) = c • ∫ (p : Pt) in Om L, dot3 α β (jet3 (↑f) p) (jet3 (↑g) p)
  rw [← integral_smul]; congr 1; ext p; simp [jet3_smul, dot3]; /-> p : Pt  ⊢ α * (c * (jet3 (↑f) p).2.1 * (jet3 (↑g) p).2.1 + c * (jet3 (↑f) p).2.2 * (jet3 (↑g) p).2.2) + β * (c * (jet3 (↑f) p).1 * (jet3 (↑g) p).1) = c * (α * ((jet3 (↑f) p).2.1 * (jet3 (↑g) p).2.1 + (jet3 (↑f) p).2.2 * (jet3 (↑g) p).2.2) + β * ((jet3 (↑f) p).1 * (jet3 (↑g) p).1)) -/ ring
def bilin (L α β : ℝ) : LinearMap.BilinForm ℝ (Nice L) :=
  LinearMap.mk₂ ℝ (pairing α β) (pairing_add α β) (pairing_smul α β)
    (fun f _ _ => by simp only [pairing_symm α β f, pairing_add]) fun _ f _ => by simp only [pairing_symm α β f, pairing_smul]
def forms (L : ℝ) : Forms (Nice L) where
  a := bilin L 1 0
  b := bilin L 0 1
  a_symm := pairing_symm 1 0
  b_symm := pairing_symm 0 1
  a_pos f := integral_nonneg fun p => by simp only [dot3, ← sq, Pi.zero_apply]; /-> ⊢ 0 ≤ 1 * ((jet3 (↑f) p).2.1 ^ 2 + (jet3 (↑f) p).2.2 ^ 2) + 0 * (jet3 (↑f) p).1 ^ 2 -/ positivity
  b_pos f := integral_nonneg fun p => by simp only [dot3, ← sq, Pi.zero_apply]; /-> ⊢ 0 ≤ 0 * ((jet3 (↑f) p).2.1 ^ 2 + (jet3 (↑f) p).2.2 ^ 2) + 1 * (jet3 (↑f) p).1 ^ 2 -/ positivity
lemma forms_a (f g : Nice L) : (forms L).a f g = pairing 1 0 f g := rfl
lemma forms_b (f g : Nice L) : (forms L).b f g = pairing 0 1 f g := rfl
lemma forms_Q (μ : ℝ) (f g : Nice L) : (forms L).Q μ f g = pairing 1 (-μ) f g := by
  rw [Forms.Q_apply, forms_a, forms_b]
  --> ⊢ pairing 1 0 f g - μ * pairing 0 1 f g = pairing 1 (-μ) f g
  unfold pairing
  --> ⊢ (∫ (p : Pt) in Om L, dot3 1 0 (jet3 (↑f) p) (jet3 (↑g) p)) - μ * ∫ (p : Pt) in Om L, dot3 0 1 (jet3 (↑f) p) (jet3 (↑g) p) = ∫ (p : Pt) in Om L, dot3 1 (-μ) (jet3 (↑f) p) (jet3 (↑g) p)
  rw [← integral_const_mul, ← integral_sub (Om_int (dot3_cont _ _ _ _)) ((Om_int (dot3_cont _ _ _ _)).const_mul μ)]
  --> ⊢ ∫ (a : Pt) in Om L, dot3 1 0 (jet3 (↑f) a) (jet3 (↑g) a) - μ * dot3 0 1 (jet3 (↑f) a) (jet3 (↑g) a) = …
  unfold dot3; congr 1; ext p; /-> p : Pt  ⊢ 1 * ((jet3 (↑f) p).2.1 * (jet3 (↑g) p).2.1 + (jet3 (↑f) p).2.2 * (jet3 (↑g) p).2.2) + 0 * ((jet3 (↑f) p).1 * (jet3 (↑g) p).1) - μ * (0 * ((jet3 (↑f) p).2.1 * (jet3 (↑g) p).2.1 + (jet3 (↑f) p).2.2 * (jet3 (↑g) p).2.2) + 1 * ((jet3 (↑f) p).1 * (jet3 (↑g) p).1)) = 1 * ((jet3 (↑f) p).2.1 * (jet3 (↑g) p).2.1 + (jet3 (↑f) p).2.2 * (jet3 (↑g) p).2.2) + -μ * ((jet3 (↑f) p).1 * (jet3 (↑g) p).1) -/ ring

lemma pairing_par {s' t' : ℝ} {f g : Nice L} (h : Par s t f) (k : Par s' t' g) (o : s * s' = -1 ∨ t * t' = -1) (α β : ℝ) :
    pairing α β f g = 0 := by
  have key : ∀ (R : Pt ≃L[ℝ] Pt) (F : Pt → ℝ), MeasurePreserving R volume volume → R ⁻¹' Om L = Om L → (∀ p, F (R p) = -1 * F p) →
      ∫ p in Om L, F p = 0 := fun R F mp e o => by
    --> R : Pt ≃L[ℝ] Pt;  F : Pt → ℝ;  mp : MeasurePreserving (⇑R) volume volume;  e : ⇑R ⁻¹' Om L = Om L
    --> o : ∀ (p : Pt), F (R p) = -1 * F p  ⊢ ∫ (p : Pt) in Om L, F p = 0
    have := mp.setIntegral_preimage_emb R.toHomeomorph.measurableEmbedding F (Om L)
    --> this : ∫ (x : Pt) in ⇑R ⁻¹' Om L, F (R x) = ∫ (y : Pt) in Om L, F y
    simp only [e, o, integral_const_mul] at this
    --> this : -1 * ∫ (a : Pt) in Om L, F a = ∫ (a : Pt) in Om L, F a
    linarith
  obtain ⟨a, b⟩ := h.deriv
  --> a : Par (-s) t (dx ↑f);  b : Par s (-t) (dy ↑f)
  obtain ⟨c, d⟩ := k.deriv
  --> c : Par (-s') t' (dx ↑g);  d : Par s' (-t') (dy ↑g)
  rcases o with o | o
  --> o : s * s' = -1
  · refine key mirX _ ((Measure.measurePreserving_neg volume).prod (.id volume)) (by simp [Om]) fun p => ?_
    --> p : Pt
    --> ⊢ dot3 α β (jet3 (↑f) (mirX p)) (jet3 (↑g) (mirX p)) = -1 * dot3 α β (jet3 (↑f) p) (jet3 (↑g) p)
    rw [← o]; simp only [dot3, jet3, mirX_apply, h.1, k.1, a.1, b.1, c.1, d.1]; /-> ⊢ α * (-s * dx ↑f (p.1, p.2) * (-s' * dx ↑g (p.1, p.2)) + s * dy ↑f (p.1, p.2) * (s' * dy ↑g (p.1, p.2))) + β * (s * ↑f (p.1, p.2) * (s' * ↑g (p.1, p.2))) = s * s' * (α * (dx (↑f) p * dx (↑g) p + dy (↑f) p * dy (↑g) p) + β * (↑f p * ↑g p)) -/ ring
  --> o : t * t' = -1
  · refine key mirY _ ((MeasurePreserving.id volume).prod (Measure.measurePreserving_neg volume)) (by simp [Om]) fun p => ?_
    --> p : Pt
    --> ⊢ dot3 α β (jet3 (↑f) (mirY p)) (jet3 (↑g) (mirY p)) = -1 * dot3 α β (jet3 (↑f) p) (jet3 (↑g) p)
    rw [← o]; simp only [dot3, jet3, mirY_apply, h.2, k.2, a.2, b.2, c.2, d.2]; /-> ⊢ α * (t * dx ↑f (p.1, p.2) * (t' * dx ↑g (p.1, p.2)) + -t * dy ↑f (p.1, p.2) * (-t' * dy ↑g (p.1, p.2))) + β * (t * ↑f (p.1, p.2) * (t' * ↑g (p.1, p.2))) = t * t' * (α * (dx (↑f) p * dx (↑g) p + dy (↑f) p * dy (↑g) p) + β * (↑f p * ↑g p)) -/ ring

/-- `f` is continuously differentiable near `p`, where its gradient is `(a, b)`. -/
def Grad (f : Pt → ℝ) (p : Pt) (a b : ℝ) : Prop := ContDiffAt ℝ 1 f p ∧ dx f p = a ∧ dy f p = b
namespace Grad
variable {f g : Pt → ℝ} {p : Pt} {a b c d : ℝ}
lemma of (h : ContDiffAt ℝ 1 f p) : Grad f p (dx f p) (dy f p) := ⟨h, rfl, rfl⟩
lemma const (c : ℝ) : Grad (fun _ => c) p 0 0 := ⟨contDiffAt_const, by simp [dx, dy]⟩
lemma fst : Grad (fun p => p.1) p 1 0 := ⟨contDiffAt_fst, by simp [dx, dy, fderiv_fst]⟩
lemma snd : Grad (fun p => p.2) p 0 1 := ⟨contDiffAt_snd, by simp [dx, dy, fderiv_snd]⟩
lemma add (h : Grad f p a b) (k : Grad g p c d) : Grad (fun p => f p + g p) p (a + c) (b + d) := by
  obtain ⟨h, rfl, rfl⟩ := h
  --> h : ContDiffAt ℝ 1 f p  ⊢ Grad (fun p => f p + g p) p (dx f p + c) (dy f p + d)
  obtain ⟨k, rfl, rfl⟩ := k
  --> k : ContDiffAt ℝ 1 g p  ⊢ Grad (fun p => f p + g p) p (dx f p + dx g p) (dy f p + dy g p)
  exact ⟨h.add k, by simp [dx, dy, fderiv_fun_add (h.differentiableAt one_ne_zero) (k.differentiableAt one_ne_zero)]⟩
lemma mul (h : Grad f p a b) (k : Grad g p c d) : Grad (fun p => f p * g p) p (f p * c + g p * a) (f p * d + g p * b) := by
  obtain ⟨h, rfl, rfl⟩ := h
  --> h : ContDiffAt ℝ 1 f p
  --> ⊢ Grad (fun p => f p * g p) p (f p * c + g p * dx f p) (f p * d + g p * dy f p)
  obtain ⟨k, rfl, rfl⟩ := k
  --> k : ContDiffAt ℝ 1 g p
  --> ⊢ Grad (fun p => f p * g p) p (f p * dx g p + g p * dx f p) (f p * dy g p + g p * dy f p)
  exact ⟨h.mul k, by simp [dx, dy, fderiv_fun_mul (h.differentiableAt one_ne_zero) (k.differentiableAt one_ne_zero)]⟩
end Grad

def Sol (L l : ℝ) (u : Pt → ℝ) : Prop :=
  ∀ p ∈ Om L, ContDiffAt ℝ 1 u p ∧ ∃ a b, Grad (dx u) p a b ∧ Grad (dy u) p b (-l * u p - a)

/-- The value and the tangential and normal derivatives on the wall. -/
def onWall (L : ℝ) (u : Pt → ℝ) (e d : ℕ) (t : ℝ) : ℝ :=
  if d = 0 then u (wallPt L e t) else if d = 1 then (if e = 0 then -1 else 1) * (nY e t * dx u (wallPt L e t) - nX e t * dy u (wallPt L e t))
  else nX e t * dx u (wallPt L e t) + nY e t * dy u (wallPt L e t)
def arm (L : ℝ) (e w : ℕ) (t : ℝ) : ℝ := if w = 0 then 1 else if w = 1 then 1 + L * nX e t else if e = 0 then t - L else L * Real.cos t
def dens (L : ℝ) (u : Pt → ℝ) (w a b e : ℕ) (t : ℝ) : ℝ := arm L e w t * (onWall L u e a t * onWall L u e b t)
def sideSet (L : ℝ) (e : ℕ) : Set ℝ := Icc 0 (if e = 0 then L else Real.pi / 2)

lemma wall_past (hL : 0 ≤ L) {e : ℕ} (h : t ∈ sideSet L e) : 0 ≤ (wallPt L e t).1 ∧ past L (wallPt L e t).1 = nX e t := by
  obtain ⟨h0, h1⟩ := h
  --> h0 : 0 ≤ t;  h1 : t ≤ if e = 0 then L else Real.pi / 2
  by_cases he : e = 0 <;> simp only [he, if_true, if_false, wallPt, nX] at h1 ⊢
  --> he : e = 0;  h1 : t ≤ L  ⊢ 0 ≤ L - t ∧ past L (L - t) = 0
  · simp [past, abs_of_nonneg (sub_nonneg.2 h1), h0, h1]
  --> he : ¬e = 0;  h1 : t ≤ Real.pi / 2  ⊢ 0 ≤ L + Real.sin t ∧ past L (L + Real.sin t) = Real.sin t
  · have := Real.sin_nonneg_of_nonneg_of_le_pi h0 (by linarith [Real.pi_pos])
    --> this : 0 ≤ Real.sin t
    exact ⟨add_nonneg hL this, past_add hL this⟩
lemma wall_mem (hL : 0 ≤ L) {e : ℕ} (h : t ∈ sideSet L e) : wallPt L e t ∈ Cl L := by
  rw [Cl, mem_ofPred_eq, (wall_past hL h).2]
  --> ⊢ nX e t ^ 2 + (wallPt L e t).2 ^ 2 ≤ 1
  by_cases he : e = 0 <;> simp [he, nX, wallPt]
lemma dens_cont (hL : 0 ≤ L) (u : Nice L) (w a b e : ℕ) : ContinuousOn (dens L u w a b e) (sideSet L e) := by
  have c0 : Continuous (wallPt L e) := by unfold wallPt; /-> ⊢ Continuous fun t => (if e = 0 then L - t else L + Real.sin t, if e = 0 then 1 else Real.cos t) -/ split_ifs <;> fun_prop
  have c1 : Continuous (nX e) := by unfold nX; /-> ⊢ Continuous fun t => if e = 0 then 0 else Real.sin t -/ split_ifs <;> fun_prop
  have c2 : Continuous (nY e) := by unfold nY; /-> ⊢ Continuous fun t => if e = 0 then 1 else Real.cos t -/ split_ifs <;> fun_prop
  have j := u.2.2.comp c0.continuousOn fun t h => wall_mem hL h
  --> j : ContinuousOn (jet3 ↑u ∘ wallPt L e) (sideSet L e)
  have : ∀ d, ContinuousOn (onWall L u e d) (sideSet L e) := fun d => by
    --> d : ℕ  ⊢ ContinuousOn (onWall L (↑u) e d) (sideSet L e)
    unfold onWall
    --> ⊢ ContinuousOn (fun t => if d = 0 then ↑u (wallPt L e t) else if d = 1 then (if e = 0 then -1 else 1) * (nY e t * dx (↑u) (wallPt L e t) - nX e t * dy (↑u) (wallPt L e t)) else nX e t * dx (↑u) (wallPt L e t) + nY e t * dy (↑u) (wallPt L e t)) (sideSet L e)
    generalize (if e = 0 then -1 else 1 : ℝ) = σ
    --> σ : ℝ
    --> ⊢ ContinuousOn (fun t => if d = 0 then ↑u (wallPt L e t) else if d = 1 then σ * … else …) (sideSet L e)
    split_ifs
    --> h✝ : d = 0  ⊢ ContinuousOn (fun t => ↑u (wallPt L e t)) (sideSet L e)
    · exact j.fst
    --> h✝¹ : ¬d = 0;  h✝ : d = 1
    --> ⊢ ContinuousOn (fun t => σ * (nY e t * dx (↑u) (wallPt L e t) - nX e t * dy (↑u) (wallPt L e t))) (sideSet L e)
    · exact continuousOn_const.mul ((c2.continuousOn.mul j.snd.fst).sub (c1.continuousOn.mul j.snd.snd))
    --> h✝¹ : ¬d = 0;  h✝ : ¬d = 1
    --> ⊢ ContinuousOn (fun t => nX e t * dx (↑u) (wallPt L e t) + nY e t * dy (↑u) (wallPt L e t)) (sideSet L e)
    · exact (c1.continuousOn.mul j.snd.fst).add (c2.continuousOn.mul j.snd.snd)
  exact ContinuousOn.mul (by unfold arm; split_ifs <;> fun_prop) ((this a).mul (this b))

lemma Wall_comb (hL : 0 ≤ L) (u : Nice L) {f : ℕ → ℝ → ℝ} {n : ℕ} (c : Fin n → ℝ) (w a b : Fin n → ℕ)
    (h : ∀ e, ∀ t ∈ sideSet L e, f e t = ∑ k, c k * dens L u (w k) (a k) (b k) e t) :
    Wall L f = ∑ k, c k * Wall L (dens L u (w k) (a k) (b k)) := by
  have key : ∀ e x, 0 ≤ x → sideSet L e = Icc 0 x → ∫ t in 0..x, f e t = ∑ k, c k * ∫ t in 0..x, dens L u (w k) (a k) (b k) e t := by
    intro e x hx he
    --> e : ℕ;  x : ℝ;  hx : 0 ≤ x;  he : sideSet L e = Icc 0 x
    rw [← uIcc_of_le hx] at he
    --> he : sideSet L e = uIcc 0 x
    simp only [← intervalIntegral.integral_const_mul]
    --> ⊢ ∫ (t : ℝ) in 0..x, f e t = ∑ x_1, ∫ (x : ℝ) in 0..x, c x_1 * dens L (↑u) (w x_1) (a x_1) (b x_1) e x
    rw [← intervalIntegral.integral_finsetSum fun k _ => (ContinuousOn.intervalIntegrable (he ▸ dens_cont hL u _ _ _ _)).const_mul _]
    --> ⊢ ∫ (t : ℝ) in 0..x, f e t = ∫ (x : ℝ) in 0..x, ∑ i, c i * dens L (↑u) (w i) (a i) (b i) e x
    exact intervalIntegral.integral_congr fun t ht => h e t (he ▸ ht)
  simp only [Wall, key 0 L hL rfl, key 1 (Real.pi / 2) (by positivity) rfl, mul_add, Finset.sum_add_distrib]

theorem exists_mode (hL : 0 ≤ L) (u : Nice L) (sol : Sol L l u) (hl : 1 ≤ l) (hs : s * s = 1) (ht : t * t = 1) (par : Par s t u)
    (I E : ℕ → ℕ → ℕ → ℝ) (hI : ∀ w, ∀ a < 3, ∀ b < 3, |Wall L (dens L u w a b) - I w a b| ≤ E w a b) {B eB G eG η eb δ : ℝ} (δ0 : 0 < δ)
    (h1 : B = (2 * I 1 2 2 - 2 * I 1 1 1 + 2 * l * I 1 0 0 + 4 * I 2 1 2) / l)
    (h2 : eB = (2 * E 1 2 2 + 2 * E 1 1 1 + 2 * l * E 1 0 0 + 4 * E 2 1 2) / l) (h3 : G = 4 * I 0 0 2) (h4 : eG = 4 * E 0 0 2)
    (h5 : η = √(40 * (I 1 0 0 + E 1 0 0 + I 1 1 1 + E 1 1 1) + δ)) (he : eb = eB + η * (2 * √(B + eB) + η)) (hlt : eb < B) :
    ∃ v : Nice L, Par s t v ∧ (forms L).Mode (States L) v (l - G / B) ((eG + l * η ^ 2 + |G / B| * eb) / (B - eb))
      (l * η / √(B - eb) + |G / B|) := by
  have cu : ContinuousOn u.1 (Cl L) := u.2.2.fst
  have cx : ContinuousOn (dx u) (Cl L) := u.2.2.snd.fst
  have cy : ContinuousOn (dy u) (Cl L) := u.2.2.snd.snd
  have l0 : 0 < l := by linarith
  obtain ⟨px, py⟩ := par.deriv
  --> px : Par (-s) t (dx ↑u);  py : Par s (-t) (dy ↑u)
  have i100 := abs_le.1 (hI 1 0 (by omega) 0 (by omega))
  --> i100 : -E 1 0 0 ≤ Wall L (dens L (↑u) 1 0 0) - I 1 0 0 ∧ Wall L (dens L (↑u) 1 0 0) - I 1 0 0 ≤ E 1 0 0
  have i111 := abs_le.1 (hI 1 1 (by omega) 1 (by omega))
  --> i111 : -E 1 1 1 ≤ Wall L (dens L (↑u) 1 1 1) - I 1 1 1 ∧ Wall L (dens L (↑u) 1 1 1) - I 1 1 1 ≤ E 1 1 1
  obtain ⟨φ, st, pφ, close⟩ := near_state (c := 40 * (I 1 0 0 + E 1 0 0 + I 1 1 1 + E 1 1 1) + δ) hL u.2.2 u.2.1 (fun p hp => (sol p hp).1) hs ht par (by
    --> ⊢ (40 * Wall L fun e t => ((wallPt L e t).1 * nX e t + (wallPt L e t).2 * nY e t) * (↑u (wallPt L e t) ^ 2 + along L (↑u) (wallPt L e t) ^ 2)) < 40 * (I 1 0 0 + E 1 0 0 + I 1 1 1 + E 1 1 1) + δ
    rw [Wall_comb hL u ![1, 1] ![1, 1] ![0, 1] ![0, 1]]
    --> ⊢ 40 * ∑ k, ![1, 1] k * Wall L (dens L (↑u) (![1, 1] k) (![0, 1] k) (![0, 1] k)) < …
    · simp; /-> ⊢ 40 * (Wall L (dens L (↑u) 1 0 0) + Wall L (dens L (↑u) 1 1 1)) < … -/ linarith
    --> ⊢ ∀ (e : ℕ), ∀ t ∈ sideSet L e, … = ∑ k, ![1, 1] k * dens L (↑u) (![1, 1] k) (![0, 1] k) (![0, 1] k) e t
    · intro e t h
      --> ht : t✝ * t✝ = 1;  par : Par s t✝ ↑u;  px : Par (-s) t✝ (dx ↑u);  py : Par s (-t✝) (dy ↑u);  e : ℕ
      --> h : t ∈ sideSet L e
      rw [along, (ramp_right hL (wall_past hL h).1 1).2, (wall_past hL h).2]
      --> ⊢ … * (↑u (wallPt L e t) ^ 2 + ((wallPt L e t).2 * dx (↑u) (wallPt L e t) - nX e t * dy (↑u) (wallPt L e t)) ^ 2) = …
      have : (wallPt L e t).1 * nX e t + (wallPt L e t).2 * nY e t = 1 + L * nX e t := by
        by_cases he : e = 0 <;> simp [wallPt, nX, nY, he]
        --> he : ¬e = 0  ⊢ (L + Real.sin t) * Real.sin t + Real.cos t * Real.cos t = 1 + L * Real.sin t
        linarith [Real.sin_sq_add_cos_sq t]
      rw [this, show (wallPt L e t).2 = nY e t from rfl]
      --> ⊢ (1 + L * nX e t) * (↑u (wallPt L e t) ^ 2 + (nY e t * dx (↑u) (wallPt L e t) - nX e t * dy (↑u) (wallPt L e t)) ^ 2) = …
      by_cases he : e = 0 <;> simp [dens, arm, onWall, he] <;> ring)
  --> φ : Pt → ℝ;  st : State L φ;  pφ : Par s t φ
  --> close : cost L (↑u) φ < 40 * (I 1 0 0 + E 1 0 0 + I 1 1 1 + E 1 1 1) + δ
  have weak : ∀ ψ ∈ States L, (forms L).Q l u ψ = 0 := fun ψ (h : State L ψ) => by
    --> ψ : ↥(Nice L);  h : State L ↑ψ  ⊢ (((forms L).Q l) u) ψ = 0
    have cψ : ContinuousOn ψ.1 (Cl L) := ψ.2.2.fst
    rw [forms_Q, pairing, gauss hL (A := fun p => ψ.1 p * dx u p) (B := fun p => ψ.1 p * dy u p) (cψ.mul cx) (cψ.mul cy) (dot3_cont _ _ _ _),
      flux_congr hL (A' := 0) (B' := 0)]
    --> ⊢ flux L 0 0 = 0
    · simp [flux]
    --> ⊢ ∀ (p : Pt), past L p.1 ^ 2 + p.2 ^ 2 = 1 → ↑ψ p * dx (↑u) p = 0 p ∧ ↑ψ p * dy (↑u) p = 0 p
    · intro p hp; /-> p : Pt;  hp : past L p.1 ^ 2 + p.2 ^ 2 = 1 -/ simp [h.zero (p := p) hp.not_lt]
    --> ⊢ ∀ p ∈ Om L, ContDiffAt ℝ 1 (fun p => ↑ψ p * dx (↑u) p) p ∧ ContDiffAt ℝ 1 (fun p => ↑ψ p * dy (↑u) p) p ∧ dx (fun p => ↑ψ p * dx (↑u) p) p + dy (fun p => ↑ψ p * dy (↑u) p) p = dot3 1 (-l) (jet3 (↑u) p) (jet3 (↑ψ) p)
    · intro p hp
      --> p : Pt;  hp : p ∈ Om L
      obtain ⟨-, a, b, X, Y⟩ := sol p hp
      --> a b : ℝ;  X : Grad (dx ↑u) p a b;  Y : Grad (dy ↑u) p b (-l * ↑u p - a)
      have P := Grad.of (p := p) h.c1.contDiffAt
      --> P : Grad (↑ψ) p (dx (↑ψ) p) (dy (↑ψ) p)
      exact ⟨(P.mul X).1, (P.mul Y).1, by rw [(P.mul X).2.1, (P.mul Y).2.2]; simp only [dot3, jet3]; /-> ⊢ ↑ψ p * a + dx (↑u) p * dx (↑ψ) p + (↑ψ p * (-l * ↑u p - a) + dy (↑u) p * dy (↑ψ) p) = 1 * (dx (↑u) p * dx (↑ψ) p + dy (↑u) p * dy (↑ψ) p) + -l * (↑u p * ↑ψ p) -/ ring⟩
  have green : (forms L).Q l u u = 4 * Wall L (dens L u 0 0 2) := by
    rw [forms_Q, pairing, gauss hL (A := fun p => u.1 p * dx u p) (B := fun p => u.1 p * dy u p) (cu.mul cx) (cu.mul cy) (dot3_cont _ _ _ _),
      flux_quarter hL (by exact cu.mul cx) (by exact cu.mul cy)]
    --> ⊢ (4 * Wall L fun e t => ↑u (wallPt L e t) * dx (↑u) (wallPt L e t) * nX e t + ↑u (wallPt L e t) * dy (↑u) (wallPt L e t) * nY e t) = 4 * Wall L (dens L (↑u) 0 0 2)
    · congr 2; ext e t; simp [dens, arm, onWall]; /-> ht : t✝ * t✝ = 1;  par : Par s t✝ ↑u;  px : Par (-s) t✝ (dx ↑u);  py : Par s (-t✝) (dy ↑u);  pφ : Par s t✝ φ;  e : ℕ  ⊢ … = ↑u (wallPt L e t) * (nX e t * dx (↑u) (wallPt L e t) + nY e t * dy (↑u) (wallPt L e t)) -/ ring
    --> ⊢ Par (-1) 1 fun p => ↑u p * dx (↑u) p
    iterate 2
      constructor <;> intro x y <;> simp only [par.1, par.2, px.1, px.2, py.1, py.2] <;>
        rcases mul_self_eq_one_iff.1 hs with rfl | rfl <;> rcases mul_self_eq_one_iff.1 ht with rfl | rfl <;> ring
    --> ⊢ ∀ p ∈ Om L, ContDiffAt ℝ 1 (fun p => ↑u p * dx (↑u) p) p ∧ ContDiffAt ℝ 1 (fun p => ↑u p * dy (↑u) p) p ∧ dx (fun p => ↑u p * dx (↑u) p) p + dy (fun p => ↑u p * dy (↑u) p) p = dot3 1 (-l) (jet3 (↑u) p) (jet3 (↑u) p)
    · intro p hp
      --> p : Pt;  hp : p ∈ Om L
      obtain ⟨P, a, b, X, Y⟩ := sol p hp
      --> P : ContDiffAt ℝ 1 (↑u) p;  a b : ℝ;  X : Grad (dx ↑u) p a b;  Y : Grad (dy ↑u) p b (-l * ↑u p - a)
      have P := Grad.of P
      --> P : Grad (↑u) p (dx (↑u) p) (dy (↑u) p)
      exact ⟨(P.mul X).1, (P.mul Y).1, by rw [(P.mul X).2.1, (P.mul Y).2.2]; simp only [dot3, jet3]; /-> ⊢ ↑u p * a + dx (↑u) p * dx (↑u) p + (↑u p * (-l * ↑u p - a) + dy (↑u) p * dy (↑u) p) = 1 * (dx (↑u) p * dx (↑u) p + dy (↑u) p * dy (↑u) p) + -l * (↑u p * ↑u p) -/ ring⟩
  have rellich : 2 * l * (forms L).b u u = 4 * (Wall L (dens L u 1 2 2) - Wall L (dens L u 1 1 1) + l * Wall L (dens L u 1 0 0) + 2 * Wall L (dens L u 2 1 2)) := by
    rw [forms_b, pairing, ← integral_const_mul, gauss hL
      (A := fun p => p.1 * (dx u p * dx u p + -1 * (dy u p * dy u p) + l * (u.1 p * u.1 p)) + 2 * p.2 * (dx u p * dy u p))
      (B := fun p => p.2 * (dy u p * dy u p + -1 * (dx u p * dx u p) + l * (u.1 p * u.1 p)) + 2 * p.1 * (dx u p * dy u p))
      (by fun_prop) (by fun_prop) (by exact continuousOn_const.mul (dot3_cont _ _ _ _)), flux_quarter hL (by fun_prop) (by fun_prop),
      Wall_comb hL u ![1, -1, l, 2] ![1, 1, 1, 2] ![2, 1, 0, 1] ![2, 1, 0, 2]]
    --> ⊢ 4 * ∑ k, ![1, -1, l, 2] k * Wall L (dens L (↑u) (![1, 1, 1, 2] k) (![2, 1, 0, 1] k) (![2, 1, 0, 2] k)) = …
    · simp [Fin.sum_univ_four]; /-> ⊢ Wall L (dens L (↑u) 1 2 2) + -Wall L (dens L (↑u) 1 1 1) = … -/ ring
    · intro e t _
      --> ht : t✝ * t✝ = 1;  par : Par s t✝ ↑u;  px : Par (-s) t✝ (dx ↑u);  py : Par s (-t✝) (dy ↑u)
      --> pφ : Par s t✝ φ;  e : ℕ;  a✝ : t ∈ sideSet L e  ⊢ (long)
      by_cases he : e = 0 <;> simp [Fin.sum_univ_four, dens, arm, onWall, he, wallPt, nX, nY]
      --> he : e = 0
      --> ⊢ 2 * (L - t) * (dx ↑u (L - t, 1) * dy ↑u (L - t, 1)) = -(2 * ((t - L) * (dx ↑u (L - t, 1) * dy ↑u (L - t, 1))))
      · ring
      --> he : ¬e = 0  ⊢ (long)
      · have := Real.sin_sq_add_cos_sq t
        --> this : Real.sin t ^ 2 + Real.cos t ^ 2 = 1  ⊢ (long)
        clear * - this
        grind
    --> ⊢ Par (-1) 1 fun p => p.1 * (dx (↑u) p * dx (↑u) p + -1 * (dy (↑u) p * dy (↑u) p) + l * (↑u p * ↑u p)) + 2 * p.2 * (dx (↑u) p * dy (↑u) p)
    iterate 2
      constructor <;> intro x y <;> simp only [par.1, par.2, px.1, px.2, py.1, py.2] <;>
        rcases mul_self_eq_one_iff.1 hs with rfl | rfl <;> rcases mul_self_eq_one_iff.1 ht with rfl | rfl <;> ring
    · intro p hp
      --> p : Pt;  hp : p ∈ Om L  ⊢ (long)
      obtain ⟨P, a, b, X, Y⟩ := sol p hp
      --> P : ContDiffAt ℝ 1 (↑u) p;  a b : ℝ;  X : Grad (dx ↑u) p a b;  Y : Grad (dy ↑u) p b (-l * ↑u p - a)
      --> ⊢ (long)
      have P := Grad.of P
      --> P : Grad (↑u) p (dx (↑u) p) (dy (↑u) p)  ⊢ (long)
      have A := (Grad.fst.mul (((X.mul X).add ((Grad.const (-1)).mul (Y.mul Y))).add ((Grad.const l).mul (P.mul P)))).add (((Grad.const 2).mul Grad.snd).mul (X.mul Y))
      have B := (Grad.snd.mul (((Y.mul Y).add ((Grad.const (-1)).mul (X.mul X))).add ((Grad.const l).mul (P.mul P)))).add (((Grad.const 2).mul Grad.fst).mul (X.mul Y))
      --> h1 : B✝ = (2 * I 1 2 2 - 2 * I 1 1 1 + 2 * l * I 1 0 0 + 4 * I 2 1 2) / l
      --> he : eb = eB + η * (2 * √(B✝ + eB) + η);  hlt : eb < B✝  ⊢ (long)
      exact ⟨A.1, B.1, by rw [A.2.1, B.2.2]; simp only [dot3, jet3]; ring⟩
  obtain ⟨c, hc⟩ := (forms L).mode_of (S := States L) (u := u) (v := ⟨φ, st.nice⟩) (G := G) (eG := eG) hl st weak (by
      --> ⊢ |((forms L).b u) u - B| ≤ eB
      have i122 := abs_le.1 (hI 1 2 (by omega) 2 (by omega))
      --> i122 : -E 1 2 2 ≤ Wall L (dens L (↑u) 1 2 2) - I 1 2 2 ∧ Wall L (dens L (↑u) 1 2 2) - I 1 2 2 ≤ E 1 2 2
      have i212 := abs_le.1 (hI 2 1 (by omega) 2 (by omega))
      --> i212 : -E 2 1 2 ≤ Wall L (dens L (↑u) 2 1 2) - I 2 1 2 ∧ Wall L (dens L (↑u) 2 1 2) - I 2 1 2 ≤ E 2 1 2
      rw [h1, h2, sub_div' l0.ne', abs_div, abs_of_pos l0, div_le_div_iff_of_pos_right l0, abs_le]
      --> ⊢ -(2 * E 1 2 2 + 2 * E 1 1 1 + 2 * l * E 1 0 0 + 4 * E 2 1 2) ≤ ((forms L).b u) u * l - (2 * I 1 2 2 - 2 * I 1 1 1 + 2 * l * I 1 0 0 + 4 * I 2 1 2) ∧ ((forms L).b u) u * l - (2 * I 1 2 2 - 2 * I 1 1 1 + 2 * l * I 1 0 0 + 4 * I 2 1 2) ≤ 2 * E 1 2 2 + 2 * E 1 1 1 + 2 * l * E 1 0 0 + 4 * E 2 1 2
      constructor <;> linarith [mul_le_mul_of_nonneg_left i100.1 l0.le, mul_le_mul_of_nonneg_left i100.2 l0.le])
    (by have := abs_le.1 (hI 0 0 (by omega) 2 (by omega)); rw [abs_le]; constructor <;> linarith) (by
      --> ⊢ (forms L).N (u - ⟨φ, ⋯⟩) ≤ η
      rw [h5]
      --> ⊢ (forms L).N (u - ⟨φ, ⋯⟩) ≤ √(40 * (I 1 0 0 + E 1 0 0 + I 1 1 1 + E 1 1 1) + δ)
      refine Real.sqrt_le_sqrt (le_of_eq_of_le ?_ close.le)
      --> ⊢ ((forms L).a (u - ⟨φ, ⋯⟩)) (u - ⟨φ, ⋯⟩) + ((forms L).b (u - ⟨φ, ⋯⟩)) (u - ⟨φ, ⋯⟩) = cost L (↑u) φ
      have : ∀ w, (forms L).a w w + (forms L).b w w = (forms L).Q (-1) w w := by simp [Forms.Q_apply]
      rw [this, forms_Q]
      --> ⊢ pairing 1 (- -1) (u - ⟨φ, ⋯⟩) (u - ⟨φ, ⋯⟩) = cost L (↑u) φ
      refine setIntegral_congr_fun (Om_open L).measurableSet fun p hp => ?_
      --> p : Pt;  hp : p ∈ Om L
      --> ⊢ dot3 1 (- -1) (jet3 (↑(u - ⟨φ, ⋯⟩)) p) (jet3 (↑(u - ⟨φ, ⋯⟩)) p) = sq3 (jet3 (↑u) p - jet3 φ p)
      simp [dot3, sq3, jet3, dx, dy, fderiv_sub (u.2.1 p (Om_sub L hp)) (st.nice.1 p (Om_sub L hp)), sq]) he hlt
  --> c : ℝ
  --> hc : (forms L).Mode (States L) (c • ⟨φ, ⋯⟩) (l - G / B) ((eG + l * η ^ 2 + |G / B| * eb) / (B - eb)) (l * η / √(B - eb) + |G / B|)
  exact ⟨_, by simp [Par, pφ.1, pφ.2, mul_left_comm], hc⟩

end Green

/-! ## Bessel functions and their derivatives by the order -/
noncomputable section Bessel
open Finset Topology ComplexConjugate Numerics

def bb (n : ℕ) : ℝ := (n + 1) / n.factorial
lemma bb_pos (n : ℕ) : 0 < bb n := by unfold bb; /-> ⊢ 0 < (↑n + 1) / ↑n.factorial -/ positivity
lemma bb_succ (n : ℕ) : bb (n + 1) = bb n * ((n + 2) / (n + 1) ^ 2) := by
  unfold bb; push_cast [Nat.factorial_succ]; field_simp; /-> ⊢ ↑n + 1 + 1 = ↑n + 2 -/ ring
lemma bb_add (n j : ℕ) : bb (n + j) ≤ bb n * (2 ^ j / j.factorial) := by
  induction j with
  --> ⊢ bb (n + 0) ≤ bb n * (2 ^ 0 / ↑(Nat.factorial 0))
  | zero => simp
  | succ j ih =>
    --> ih : bb (n + j) ≤ bb n * (2 ^ j / ↑j.factorial)
    --> ⊢ bb (n + (j + 1)) ≤ bb n * (2 ^ (j + 1) / ↑(j + 1).factorial)
    have : (((n + j : ℕ) : ℝ) + 2) / ((n + j : ℕ) + 1) ^ 2 ≤ 2 / (j + 1) := by
      rw [div_le_div_iff₀ (by positivity) (by positivity)]; norm_cast; /-> ⊢ (n + j + 2) * (j + 1) ≤ 2 * (n + j + 1) ^ 2 -/ nlinarith
    rw [← add_assoc, bb_succ]
    --> ⊢ bb (n + j) * ((↑(n + j) + 2) / (↑(n + j) + 1) ^ 2) ≤ bb n * (2 ^ (j + 1) / ↑(j + 1).factorial)
    refine (mul_le_mul ih this (by positivity) ((bb_pos _).le.trans ih)).trans_eq ?_
    --> ⊢ bb n * (2 ^ j / ↑j.factorial) * (2 / (↑j + 1)) = bb n * (2 ^ (j + 1) / ↑(j + 1).factorial)
    push_cast [Nat.factorial_succ]; field_simp; /-> ⊢ bb n * 2 ^ j * 2 = bb n * 2 ^ (j + 1) -/ ring
lemma gam_rec (n m : ℕ) : gam n m = (n + 1) * gam (n + 1) m + if m = 0 then 0 else gam (n + 1) (m - 1) := by
  rw [gam.eq_1 (n + 1) m]; simp; field_simp; /-> ⊢ gam n m = (gam n m - if m = 0 then 0 else gam (n + 1) (m - 1)) + if m = 0 then 0 else gam (n + 1) (m - 1) -/ ring
lemma gam_le (n m : ℕ) : |gam n m| ≤ 2 ^ m * bb n := by
  induction n generalizing m with
  --> ⊢ |gam 0 m| ≤ 2 ^ m * bb 0
  | zero => rw [gam]; /-> ⊢ |if 0 = 0 then if m = 0 then 1 else 0 else (gam (0 - 1) m - if m = 0 then 0 else gam 0 (m - 1)) / ↑0| ≤ 2 ^ m * bb 0 -/ by_cases h : m = 0 <;> simp [bb, h]
  | succ n ih =>
    --> ih : ∀ (m : ℕ), |gam n m| ≤ 2 ^ m * bb n  ⊢ |gam (n + 1) m| ≤ 2 ^ m * bb (n + 1)
    have p := bb_pos (n + 1)
    --> p : 0 < bb (n + 1)
    have k : bb n + bb (n + 1) / 2 ≤ bb (n + 1) * (n + 1) := by
      have := bb_pos n
      --> this : 0 < bb n
      rw [bb_succ]; field_simp; /-> ⊢ 2 * (↑n + 1) ^ 2 + (↑n + 2) ≤ 2 * (↑n + 2) * (↑n + 1) -/ nlinarith [n.cast_nonneg (α := ℝ)]
    induction m using Nat.strong_induction_on with | _ m im
    --> im : ∀ m_1 < m, |gam (n + 1) m_1| ≤ 2 ^ m_1 * bb (n + 1)
    have : |if m = 0 then 0 else gam (n + 1) (m - 1)| ≤ 2 ^ m * (bb (n + 1) / 2) := by
      cases m with
      --> im : ∀ m < 0, |gam (n + 1) m| ≤ 2 ^ m * bb (n + 1)
      --> ⊢ |if 0 = 0 then 0 else gam (n + 1) (0 - 1)| ≤ 2 ^ 0 * (bb (n + 1) / 2)
      | zero => simp; /-> ⊢ 0 ≤ bb (n + 1) / 2 -/ positivity
      --> im : ∀ m_1 < m + 1, |gam (n + 1) m_1| ≤ 2 ^ m_1 * bb (n + 1)
      --> ⊢ |if m + 1 = 0 then 0 else gam (n + 1) (m + 1 - 1)| ≤ 2 ^ (m + 1) * (bb (n + 1) / 2)
      | succ m => exact (im m (by omega)).trans_eq (by ring)
    rw [gam, if_neg n.succ_ne_zero, abs_div, Nat.abs_cast, div_le_iff₀ (by positivity)]
    --> ⊢ |gam (n + 1 - 1) m - if m = 0 then 0 else gam (n + 1) (m - 1)| ≤ 2 ^ m * bb (n + 1) * ↑(n + 1)
    refine (abs_sub _ _).trans ((add_le_add (ih m) this).trans ?_)
    --> ⊢ 2 ^ m * bb n + 2 ^ m * (bb (n + 1) / 2) ≤ 2 ^ m * bb (n + 1) * ↑(n + 1)
    rw [← mul_add, mul_assoc]; push_cast; /-> ⊢ 2 ^ m * (bb n + bb (n + 1) / 2) ≤ 2 ^ m * (bb (n + 1) * (↑n + 1)) -/ gcongr

lemma fact_split {y : ℝ} (h : 0 ≤ y) (j J p : ℕ) :
    y ^ (j + J) / (j + J).factorial ^ p ≤ y ^ j / j.factorial ^ p * (y ^ J / J.factorial ^ p) := by
  rw [div_mul_div_comm, ← pow_add, ← mul_pow]
  --> ⊢ y ^ (j + J) / ↑(j + J).factorial ^ p ≤ y ^ (j + J) / (↑j.factorial * ↑J.factorial) ^ p
  gcongr
  --> ⊢ ↑j.factorial * ↑J.factorial ≤ ↑(j + J).factorial
  exact_mod_cast Nat.le_of_dvd (Nat.factorial_pos _) (Nat.factorial_mul_factorial_dvd_factorial_add j J)

def term (n m j : ℕ) (x : ℂ) : ℂ := (-x) ^ j / j.factorial * gam (n + j) m
def fN (n m : ℕ) (x : ℂ) : ℂ := ∑' j, term n m j x
def tailOf (R : ℝ) (J : ℕ) : ℝ := Real.exp (3 * R) * ((2 * R ^ 2) ^ J / J.factorial ^ 2)

lemma term_le {R : ℝ} (hR : 0 ≤ R) (n m J : ℕ) : ∃ u : ℕ → ℝ, HasSum u (2 ^ m * bb n * tailOf R J) ∧
    ∀ j x, ‖x‖ ≤ R ^ 2 → ‖term n m (j + J) x‖ ≤ u j := by
  have b := bb_pos n
  --> b : 0 < bb n
  refine ⟨fun j => 2 ^ m * bb n * ((3 / 2 * R) ^ j / j.factorial * Real.exp (3 / 2 * R) * ((2 * R ^ 2) ^ J / J.factorial ^ 2)), ?_, fun j x hx => ?_⟩
  --> ⊢ HasSum (fun j => 2 ^ m * bb n * ((3 / 2 * R) ^ j / ↑j.factorial * Real.exp (3 / 2 * R) * ((2 * R ^ 2) ^ J / ↑J.factorial ^ 2))) (2 ^ m * bb n * tailOf R J)
  · rw [tailOf, show 3 * R = 3 / 2 * R + 3 / 2 * R by ring, Real.exp_add]
    --> ⊢ HasSum … (2 ^ m * bb n * (Real.exp (3 / 2 * R) * Real.exp (3 / 2 * R) * ((2 * R ^ 2) ^ J / ↑J.factorial ^ 2)))
    refine ((HasSum.mul_right _ ?_).mul_right _).mul_left _
    --> ⊢ HasSum (fun j => (3 / 2 * R) ^ j / ↑j.factorial) (Real.exp (3 / 2 * R))
    rw [Real.exp_eq_exp_ℝ]; /-> ⊢ HasSum (fun j => (3 / 2 * R) ^ j / ↑j.factorial) (NormedSpace.exp (3 / 2 * R)) -/ exact NormedSpace.expSeries_div_hasSum_exp _
  --> j : ℕ;  x : ℂ;  hx : ‖x‖ ≤ R ^ 2
  --> ⊢ ‖term n m (j + J) x‖ ≤ (fun j => 2 ^ m * bb n * ((3 / 2 * R) ^ j / ↑j.factorial * Real.exp (3 / 2 * R) * ((2 * R ^ 2) ^ J / ↑J.factorial ^ 2))) j
  calc ‖term n m (j + J) x‖ ≤ (R ^ 2) ^ (j + J) / (j + J).factorial * (2 ^ m * (bb n * (2 ^ (j + J) / (j + J).factorial))) :=
        norm_mul_le_of_le (by simp; gcongr) (by rw [Complex.norm_real]; /-> ⊢ ‖gam (n + (j + J)) m‖ ≤ 2 ^ m * (bb n * (2 ^ (j + J) / ↑(j + J).factorial)) -/ exact (gam_le _ _).trans (by gcongr; /-> ⊢ bb (n + (j + J)) ≤ bb n * (2 ^ (j + J) / ↑(j + J).factorial) -/ exact bb_add _ _))
    _ = 2 ^ m * bb n * ((2 * R ^ 2) ^ (j + J) / (j + J).factorial ^ 2) := by ring
    _ ≤ 2 ^ m * bb n * ((2 * R ^ 2) ^ j / j.factorial ^ 2 * ((2 * R ^ 2) ^ J / J.factorial ^ 2)) := by
        gcongr; /-> ⊢ (2 * R ^ 2) ^ (j + J) / ↑(j + J).factorial ^ 2 ≤ (2 * R ^ 2) ^ j / ↑j.factorial ^ 2 * … -/ exact fact_split (by positivity) _ _ _
    _ ≤ _ := by
        beta_reduce
        --> ⊢ 2 ^ m * bb n * ((2 * R ^ 2) ^ j / ↑j.factorial ^ 2 * ((2 * R ^ 2) ^ J / ↑J.factorial ^ 2)) ≤ 2 ^ m * bb n * ((3 / 2 * R) ^ j / ↑j.factorial * Real.exp (3 / 2 * R) * ((2 * R ^ 2) ^ J / ↑J.factorial ^ 2))
        gcongr _ * (?_ * _)
        --> ⊢ (2 * R ^ 2) ^ j / ↑j.factorial ^ 2 ≤ (3 / 2 * R) ^ j / ↑j.factorial * Real.exp (3 / 2 * R)
        refine le_trans ?_ (mul_le_mul_of_nonneg_left (Real.pow_div_factorial_le_exp _ (by positivity) j) (by positivity))
        --> ⊢ (2 * R ^ 2) ^ j / ↑j.factorial ^ 2 ≤ (3 / 2 * R) ^ j / ↑j.factorial * ((3 / 2 * R) ^ j / ↑j.factorial)
        rw [div_mul_div_comm, ← mul_pow, sq (j.factorial : ℝ)]
        --> ⊢ (2 * R ^ 2) ^ j / (↑j.factorial * ↑j.factorial) ≤ (3 / 2 * R * (3 / 2 * R)) ^ j / (↑j.factorial * ↑j.factorial)
        gcongr ?_ ^ _ / _; /-> ⊢ 2 * R ^ 2 ≤ 3 / 2 * R * (3 / 2 * R) -/ nlinarith

lemma fN_sum (n m : ℕ) (x : ℂ) : HasSum (fun j => term n m j x) (fN n m x) := by
  obtain ⟨u, s, b⟩ := term_le (Real.sqrt_nonneg ‖x‖) n m 0
  --> u : ℕ → ℝ;  s : HasSum u (2 ^ m * bb n * tailOf (√‖x‖) 0)
  --> b : ∀ (j : ℕ) (x_1 : ℂ), ‖x_1‖ ≤ √‖x‖ ^ 2 → ‖term n m (j + 0) x_1‖ ≤ u j
  exact (s.summable.of_norm_bounded fun j => b j x (by simp)).hasSum
lemma fN_tail {R : ℝ} (hR : 0 ≤ R) (n m J : ℕ) {x : ℂ} (hx : ‖x‖ ≤ R ^ 2) :
    ‖fN n m x - ∑ j ∈ range J, term n m j x‖ ≤ 2 ^ m * bb n * tailOf R J := by
  obtain ⟨u, s, b⟩ := term_le hR n m J
  --> u : ℕ → ℝ;  s : HasSum u (2 ^ m * bb n * tailOf R J)
  --> b : ∀ (j : ℕ) (x : ℂ), ‖x‖ ≤ R ^ 2 → ‖term n m (j + J) x‖ ≤ u j
  exact ((hasSum_nat_add_iff' J).2 (fN_sum n m x)).norm_le_of_bounded s fun j => b j x hx
lemma fact_ne (k : ℕ) : (k.factorial : ℂ) ≠ 0 := by simp [Nat.factorial_ne_zero]
lemma fN_shift (n m : ℕ) (x : ℂ) :
    HasSum (fun j : ℕ => j * (-x) ^ (j - 1) * -1 / j.factorial * gam (n + j) m) (-fN (n + 1) m x) := by
  rw [← hasSum_nat_add_iff' 1]
  --> ⊢ HasSum (fun n_1 => ↑(n_1 + 1) * (-x) ^ (n_1 + 1 - 1) * -1 / ↑(n_1 + 1).factorial * ↑(gam (n + (n_1 + 1)) m)) (-fN (n + 1) m x - ∑ i ∈ range 1, ↑i * (-x) ^ (i - 1) * -1 / ↑i.factorial * ↑(gam (n + i) m))
  convert! (fN_sum (n + 1) m x).neg using 1
  --> ⊢ … = fun b => -term (n + 1) m b x
  · ext j
    --> j : ℕ
    --> ⊢ ↑(j + 1) * (-x) ^ (j + 1 - 1) * -1 / ↑(j + 1).factorial * ↑(gam (n + (j + 1)) m) = -term (n + 1) m j x
    have := fact_ne j
    --> this : ↑j.factorial ≠ 0
    have := Nat.cast_add_one_ne_zero (R := ℂ) j
    --> this : ↑j + 1 ≠ 0
    rw [term, show n + 1 + j = n + (j + 1) by omega]; push_cast [Nat.factorial_succ]; /-> ⊢ (↑j + 1) * (-x) ^ j * -1 / ((↑j + 1) * ↑j.factorial) * ↑(gam (n + (j + 1)) m) = -((-x) ^ j / ↑j.factorial * ↑(gam (n + (j + 1)) m)) -/ field_simp
  --> ⊢ -fN (n + 1) m x - ∑ i ∈ range 1, ↑i * (-x) ^ (i - 1) * -1 / ↑i.factorial * ↑(gam (n + i) m) = -fN (n + 1) m x
  · simp
lemma fN_deriv (n m : ℕ) (x : ℂ) : HasDerivAt (fN n m) (-fN (n + 1) m x) x := by
  obtain ⟨u, s, b⟩ := term_le (R := ‖x‖ + 1) (by positivity) n m 0
  --> u : ℕ → ℝ;  s : HasSum u (2 ^ m * bb n * tailOf (‖x‖ + 1) 0)
  --> b : ∀ (j : ℕ) (x_1 : ℂ), ‖x_1‖ ≤ (‖x‖ + 1) ^ 2 → ‖term n m (j + 0) x_1‖ ≤ u j
  have d : ∀ (j : ℕ) x, HasDerivAt (term n m j) (j * (-x) ^ (j - 1) * -1 / j.factorial * gam (n + j) m) x :=
    fun j x => (((hasDerivAt_neg x).pow j).div_const _).mul_const _
  have hx : x ∈ Metric.ball 0 ((‖x‖ + 1) ^ 2) := mem_ball_zero_iff.2 (by nlinarith [norm_nonneg x])
  have b' := fun j w (hw : w ∈ Metric.ball 0 ((‖x‖ + 1) ^ 2)) => b j w (mem_ball_zero_iff.1 hw).le
  --> b' : ∀ (j : ℕ), ∀ w ∈ Metric.ball 0 ((‖x‖ + 1) ^ 2), ‖term n m (j + 0) w‖ ≤ u j
  have h1 := Complex.differentiableOn_tsum_of_summable_norm s.summable (fun j x _ => (d j x).differentiableAt.differentiableWithinAt) Metric.isOpen_ball b'
  --> h1 : DifferentiableOn ℂ (fun w => ∑' (i : ℕ), term n m i w) (Metric.ball 0 ((‖x‖ + 1) ^ 2))
  have h2 := Complex.hasSum_deriv_of_summable_norm s.summable (fun j x _ => (d j x).differentiableAt.differentiableWithinAt) Metric.isOpen_ball b' hx
  --> h2 : HasSum (fun i => deriv (term n m i) x) (deriv (fun w => ∑' (i : ℕ), term n m i w) x)
  simp only [(d _ _).deriv] at h2
  --> h2 : HasSum (fun i => ↑i * (-x) ^ (i - 1) * -1 / ↑i.factorial * ↑(gam (n + i) m)) …
  exact (h1.differentiableAt (Metric.isOpen_ball.mem_nhds hx)).hasDerivAt.congr_deriv (h2.unique (fN_shift n m x))
lemma fN_rec (n m : ℕ) (x : ℂ) :
    fN n m x = (n + 1) * fN (n + 1) m x + (if m = 0 then 0 else fN (n + 1) (m - 1) x) - x * fN (n + 2) m x := by
  have h := (((fN_sum (n + 1) m x).mul_left (n + 1 : ℂ)).add ((fN_sum (n + 1) (m - 1) x).mul_left (if m = 0 then 0 else 1))).add
    ((fN_shift (n + 1) m x).mul_left x)
  --> h : HasSum (fun b => (↑n + 1) * term (n + 1) m b x + (if m = 0 then 0 else 1) * term (n + 1) (m - 1) b x + x * (↑b * (-x) ^ (b - 1) * -1 / ↑b.factorial * ↑(gam (n + 1 + b) m))) ((↑n + 1) * fN (n + 1) m x + (if m = 0 then 0 else 1) * fN (n + 1) (m - 1) x + x * -fN (n + 1 + 1) m x)
  refine ((fN_sum n m x).unique (h.congr_fun fun j => ?_)).trans (by split_ifs <;> ring)
  --> j : ℕ
  --> ⊢ term n m j x = (↑n + 1) * term (n + 1) m j x + (if m = 0 then 0 else 1) * term (n + 1) (m - 1) j x + x * (↑j * (-x) ^ (j - 1) * -1 / ↑j.factorial * ↑(gam (n + 1 + j) m))
  simp only [term, gam_rec (n + j) m, Nat.add_right_comm n 1 j]
  --> ⊢ (-x) ^ j / ↑j.factorial * ↑((↑(n + j) + 1) * gam (n + j + 1) m + if m = 0 then 0 else gam (n + j + 1) (m - 1)) = (↑n + 1) * ((-x) ^ j / ↑j.factorial * ↑(gam (n + j + 1) m)) + (if m = 0 then 0 else 1) * ((-x) ^ j / ↑j.factorial * ↑(gam (n + j + 1) (m - 1))) + x * (… * ↑(gam (n + j + 1) m))
  cases j <;> split_ifs <;> push_cast <;> ring

def fZ (n : ℤ) (m : ℕ) (x : ℂ) : ℂ :=
  if 0 ≤ n then fN n.toNat m x else (n + 1) * fZ (n + 1) m x + (if m = 0 then 0 else fZ (n + 1) (m - 1) x) - x * fZ (n + 2) m x
termination_by (-n).toNat
decreasing_by all_goals omega
lemma fZ_nat (n m : ℕ) : fZ n m = fN n m := by ext x; rw [fZ]; /-> x : ℂ  ⊢ (if 0 ≤ ↑n then fN (↑n).toNat m x else ((↑↑n + 1) * fZ (↑n + 1) m x + if m = 0 then 0 else fZ (↑n + 1) (m - 1) x) - x * fZ (↑n + 2) m x) = fN n m x -/ simp
lemma fZ_rec (n : ℤ) (m : ℕ) (x : ℂ) :
    fZ n m x = (n + 1) * fZ (n + 1) m x + (if m = 0 then 0 else fZ (n + 1) (m - 1) x) - x * fZ (n + 2) m x := by
  by_cases h : 0 ≤ n
  --> h : 0 ≤ n
  · lift n to ℕ using h
    --> n : ℕ
    --> ⊢ fZ (↑n) m x = ((↑↑n + 1) * fZ (↑n + 1) m x + if m = 0 then 0 else fZ (↑n + 1) (m - 1) x) - x * fZ (↑n + 2) m x
    simpa [← fZ_nat] using fN_rec n m x
  --> h : ¬0 ≤ n
  · rw [fZ, if_neg h]
lemma fZ_deriv (n : ℤ) (m : ℕ) (x : ℂ) : HasDerivAt (fZ n m) (-fZ (n + 1) m x) x := by
  by_cases h : 0 ≤ n
  --> h : 0 ≤ n
  · lift n to ℕ using h
    --> n : ℕ  ⊢ HasDerivAt (fZ (↑n) m) (-fZ (↑n + 1) m x) x
    simpa [← fZ_nat] using fN_deriv n m x
  --> h : ¬0 ≤ n
  · refine (((((fZ_deriv (n + 1) m x).const_mul (n + 1 : ℂ)).add ((fZ_deriv (n + 1) (m - 1) x).const_mul (if m = 0 then 0 else 1))).sub
      ((hasDerivAt_id' x).mul (fZ_deriv (n + 2) m x))).congr_deriv ?_).congr_of_eventuallyEq (.of_forall fun y => ?_)
    --> ⊢ (↑n + 1) * -fZ (n + 1 + 1) m x + (if m = 0 then 0 else 1) * -fZ (n + 1 + 1) (m - 1) x - (1 * fZ (n + 2) m x + x * -fZ (n + 2 + 1) m x) = -fZ (n + 1) m x
    · rw [fZ_rec (n + 1) m x]; push_cast; /-> ⊢ … = -(((↑n + 1 + 1) * fZ (n + 1 + 1) m x + if m = 0 then 0 else fZ (n + 1 + 1) (m - 1) x) - x * fZ (n + 1 + 2) m x) -/ split_ifs <;> ring_nf
    --> y : ℂ
    --> ⊢ fZ n m y = (((fun y => (↑n + 1) * fZ (n + 1) m y) + fun y => (if m = 0 then 0 else 1) * fZ (n + 1) (m - 1) y) - (fun x => x) * fZ (n + 2) m) y
    · rw [fZ_rec n m y]; /-> ⊢ ((↑n + 1) * fZ (n + 1) m y + if m = 0 then 0 else fZ (n + 1) (m - 1) y) - y * fZ (n + 2) m y = … -/ simp
termination_by (-n).toNat
decreasing_by all_goals omega
lemma fZ_neg (k : ℕ) (x : ℂ) : fZ (-k) 0 x = (-x) ^ k * fZ k 0 x := by
  induction k using Nat.twoStepInduction with
  --> ⊢ fZ (-↑0) 0 x = (-x) ^ 0 * fZ (↑0) 0 x
  | zero => simp
  --> ⊢ fZ (-↑1) 0 x = (-x) ^ 1 * fZ (↑1) 0 x
  | one => rw [fZ_rec]; /-> ⊢ ((↑(-↑1) + 1) * fZ (-↑1 + 1) 0 x + if 0 = 0 then 0 else fZ (-↑1 + 1) (0 - 1) x) - x * fZ (-↑1 + 2) 0 x = (-x) ^ 1 * fZ (↑1) 0 x -/ simp
  | more k a b =>
    --> a : fZ (-↑k) 0 x = (-x) ^ k * fZ (↑k) 0 x
    --> b : fZ (-↑(k + 1)) 0 x = (-x) ^ (k + 1) * fZ (↑(k + 1)) 0 x
    --> ⊢ fZ (-↑(k + 2)) 0 x = (-x) ^ (k + 2) * fZ (↑(k + 2)) 0 x
    rw [fZ_rec, show -((k + 2 : ℕ) : ℤ) + 1 = -(k + 1 : ℕ) by omega, show -((k + 2 : ℕ) : ℤ) + 2 = -k by omega, a, b, fZ_rec k]
    --> ⊢ ((↑(-↑(k + 2)) + 1) * ((-x) ^ (k + 1) * fZ (↑(k + 1)) 0 x) + if 0 = 0 then 0 else (-x) ^ (k + 1) * fZ (↑(k + 1)) 0 x) - x * ((-x) ^ k * (((↑↑k + 1) * fZ (↑k + 1) 0 x + if 0 = 0 then 0 else fZ (↑k + 1) (0 - 1) x) - x * fZ (↑k + 2) 0 x)) = (-x) ^ (k + 2) * fZ (↑(k + 2)) 0 x
    simp; /-> ⊢ (-2 + -↑k + 1) * ((-x) ^ (k + 1) * fZ (↑k + 1) 0 x) - x * ((-x) ^ k * ((↑k + 1) * fZ (↑k + 1) 0 x - x * fZ (↑k + 2) 0 x)) = (-x) ^ (k + 2) * fZ (↑k + 2) 0 x -/ ring

def cv (φ : ℕ → ℂ) (L : ℂ) (m : ℕ) : ℂ := ∑ l ∈ range (m + 1), L ^ l / l.factorial * φ (m - l)
def GG (n : ℤ) (m : ℕ) (z : ℂ) : ℂ := z ^ n * cv (fun m => fZ n m (z * conj z)) (Complex.log z) m

/-- `a` and `b` are the Wirtinger derivatives of `f` at `z`. -/
def Wirt (f : ℂ → ℂ) (a b z : ℂ) : Prop := ∃ f' : ℂ →L[ℝ] ℂ, HasFDerivAt f f' z ∧ ∀ h, f' h = a * h + b * conj h
namespace Wirt
variable {f g : ℂ → ℂ} {a b c d z : ℂ}
lemma congr (h : Wirt f a b z) (e : ∀ z, f z = g z) (ea : a = c) (eb : b = d) : Wirt g c d z := by rwa [← funext e, ← ea, ← eb]
lemma id (z : ℂ) : Wirt (fun z => z) 1 0 z := ⟨_, hasFDerivAt_id z, by simp⟩
lemma comp (h : Wirt f a b z) (k : HasDerivAt g c (f z)) : Wirt (fun z => g (f z)) (c * a) (c * b) z := by
  obtain ⟨f', h, e⟩ := h
  --> f' : ℂ →L[ℝ] ℂ;  h : HasFDerivAt f f' z;  e : ∀ (h : ℂ), f' h = a * h + b * (starRingEnd ℂ) h
  exact ⟨_, k.comp_hasFDerivAt z h, fun v => by simp [e]; /-> v : ℂ  ⊢ c * (a * v + b * (starRingEnd ℂ) v) = c * a * v + c * b * (starRingEnd ℂ) v -/ ring⟩
lemma smul (h : Wirt f a b z) (c : ℂ) : Wirt (fun z => c * f z) (c * a) (c * b) z := h.comp (hasDerivAt_const_mul c)
lemma star (h : Wirt f a b z) : Wirt (fun z => conj (f z)) (conj b) (conj a) z := by
  obtain ⟨f', h, e⟩ := h
  --> f' : ℂ →L[ℝ] ℂ;  h : HasFDerivAt f f' z;  e : ∀ (h : ℂ), f' h = a * h + b * (starRingEnd ℂ) h
  exact ⟨_, Complex.conjCLE.hasFDerivAt.comp z h, fun v => by simp [e]; /-> v : ℂ  ⊢ (starRingEnd ℂ) a * (starRingEnd ℂ) v + (starRingEnd ℂ) b * v = (starRingEnd ℂ) b * v + (starRingEnd ℂ) a * (starRingEnd ℂ) v -/ ring⟩
lemma add (h : Wirt f a b z) (k : Wirt g c d z) : Wirt (fun z => f z + g z) (a + c) (b + d) z := by
  obtain ⟨f', h, e⟩ := h
  --> f' : ℂ →L[ℝ] ℂ;  h : HasFDerivAt f f' z;  e : ∀ (h : ℂ), f' h = a * h + b * (starRingEnd ℂ) h
  obtain ⟨g', k, e'⟩ := k
  --> g' : ℂ →L[ℝ] ℂ;  k : HasFDerivAt g g' z;  e' : ∀ (h : ℂ), g' h = c * h + d * (starRingEnd ℂ) h
  exact ⟨_, h.add k, fun v => by simp [e, e']; /-> v : ℂ  ⊢ a * v + b * (starRingEnd ℂ) v + (c * v + d * (starRingEnd ℂ) v) = (a + c) * v + (b + d) * (starRingEnd ℂ) v -/ ring⟩
lemma mul (h : Wirt f a b z) (k : Wirt g c d z) : Wirt (fun z => f z * g z) (a * g z + f z * c) (b * g z + f z * d) z := by
  obtain ⟨f', h, e⟩ := h
  --> f' : ℂ →L[ℝ] ℂ;  h : HasFDerivAt f f' z;  e : ∀ (h : ℂ), f' h = a * h + b * (starRingEnd ℂ) h
  obtain ⟨g', k, e'⟩ := k
  --> g' : ℂ →L[ℝ] ℂ;  k : HasFDerivAt g g' z;  e' : ∀ (h : ℂ), g' h = c * h + d * (starRingEnd ℂ) h
  exact ⟨_, h.mul k, fun v => by simp [e, e']; /-> v : ℂ  ⊢ f z * (c * v + d * (starRingEnd ℂ) v) + g z * (a * v + b * (starRingEnd ℂ) v) = (a * g z + f z * c) * v + (b * g z + f z * d) * (starRingEnd ℂ) v -/ ring⟩
lemma sum {n : ℕ} {f : ℕ → ℂ → ℂ} {a b : ℕ → ℂ} (h : ∀ k < n, Wirt (f k) (a k) (b k) z) :
    Wirt (fun z => ∑ k ∈ range n, f k z) (∑ k ∈ range n, a k) (∑ k ∈ range n, b k) z := by
  induction n with
  --> h : ∀ k < 0, Wirt (f k) (a k) (b k) z
  --> ⊢ Wirt (fun z => ∑ k ∈ range 0, f k z) (∑ k ∈ range 0, a k) (∑ k ∈ range 0, b k) z
  | zero => simpa using (id z).smul 0
  --> ih : (∀ k < n, Wirt (f k) (a k) (b k) z) → Wirt (fun z => ∑ k ∈ range n, f k z) (∑ k ∈ range n, a k) (∑ k ∈ range n, b k) z
  --> h : ∀ k < n + 1, Wirt (f k) (a k) (b k) z
  --> ⊢ Wirt (fun z => ∑ k ∈ range (n + 1), f k z) (∑ k ∈ range (n + 1), a k) (∑ k ∈ range (n + 1), b k) z
  | succ n ih => simpa only [sum_range_succ] using (ih fun k hk => h k (by omega)).add (h n (by omega))
end Wirt

lemma fZ_wirt (n : ℤ) (m : ℕ) (z : ℂ) :
    Wirt (fun z => fZ n m (z * conj z)) (-fZ (n + 1) m (z * conj z) * conj z) (-fZ (n + 1) m (z * conj z) * z) z :=
  (((Wirt.id z).mul (Wirt.id z).star).comp (fZ_deriv n m _)).congr (fun _ => rfl) (by simp) (by simp)

lemma GG_slit (n : ℤ) (m : ℕ) {z : ℂ} (h : z ∈ Complex.slitPlane) : Wirt (GG n m) (GG (n - 1) m z) (-GG (n + 1) m z) z := by
  have z0 := Complex.slitPlane_ne_zero h
  --> z0 : z ≠ 0
  have sh : ∀ (φ : ℕ → ℂ) (L : ℂ), ∑ l ∈ range (m + 1), l * L ^ (l - 1) / l.factorial * φ (m - l) =
      ∑ l ∈ range (m + 1), L ^ l / l.factorial * if m - l = 0 then 0 else φ (m - l - 1) := fun φ L => by
    --> φ : ℕ → ℂ;  L : ℂ
    --> ⊢ ∑ l ∈ range (m + 1), ↑l * L ^ (l - 1) / ↑l.factorial * φ (m - l) = ∑ l ∈ range (m + 1), L ^ l / ↑l.factorial * if m - l = 0 then 0 else φ (m - l - 1)
    rw [sum_range_succ', sum_range_succ]
    --> ⊢ ∑ k ∈ range m, ↑(k + 1) * L ^ (k + 1 - 1) / ↑(k + 1).factorial * φ (m - (k + 1)) + ↑0 * L ^ (0 - 1) / ↑(Nat.factorial 0) * φ (m - 0) = (∑ x ∈ range m, L ^ x / ↑x.factorial * if m - x = 0 then 0 else φ (m - x - 1)) + L ^ m / ↑m.factorial * if m - m = 0 then 0 else φ (m - m - 1)
    refine congrArg₂ _ (sum_congr rfl fun l hl => ?_) (by simp)
    --> l : ℕ;  hl : l ∈ range m
    --> ⊢ ↑(l + 1) * L ^ (l + 1 - 1) / ↑(l + 1).factorial * φ (m - (l + 1)) = L ^ l / ↑l.factorial * if m - l = 0 then 0 else φ (m - l - 1)
    have := fact_ne l
    --> this : ↑l.factorial ≠ 0
    have := Nat.cast_add_one_ne_zero (R := ℂ) l
    --> this : ↑l + 1 ≠ 0
    rw [if_neg (by have := mem_range.1 hl; omega), Nat.sub_sub]; push_cast [Nat.factorial_succ]; /-> ⊢ (↑l + 1) * L ^ l / ((↑l + 1) * ↑l.factorial) * φ (m - (l + 1)) = L ^ l / ↑l.factorial * φ (m - (l + 1)) -/ field_simp
  refine (((Wirt.id z).comp (hasDerivAt_zpow n z (.inl z0))).mul (Wirt.sum (n := m + 1) fun l _ =>
    ((Wirt.id z).comp (((Complex.hasDerivAt_log h).fun_pow l).div_const (l.factorial : ℂ))).mul (fZ_wirt n (m - l) z))).congr (fun _ => rfl) ?_ ?_
  --> ⊢ ↑n * z ^ (n - 1) * 1 * ∑ k ∈ range (m + 1), Complex.log z ^ k / ↑k.factorial * fZ n (m - k) (z * (starRingEnd ℂ) z) + z ^ n * ∑ k ∈ range (m + 1), (↑k * Complex.log z ^ (k - 1) * z⁻¹ / ↑k.factorial * 1 * fZ n (m - k) (z * (starRingEnd ℂ) z) + Complex.log z ^ k / ↑k.factorial * (-fZ (n + 1) (m - k) (z * (starRingEnd ℂ) z) * (starRingEnd ℂ) z)) = GG (n - 1) m z
  · have := congrArg (z ^ (n - 1) * ·) (sh (fun m => fZ n m (z * conj z)) (Complex.log z))
    --> this : z ^ (n - 1) * ∑ l ∈ range (m + 1), ↑l * Complex.log z ^ (l - 1) / ↑l.factorial * fZ n (m - l) (z * (starRingEnd ℂ) z) = z ^ (n - 1) * ∑ l ∈ range (m + 1), Complex.log z ^ l / ↑l.factorial * if m - l = 0 then 0 else fZ n (m - l - 1) (z * (starRingEnd ℂ) z)
    refine sub_left_injective (b := _) (Eq.trans ?_ (congrArg (GG (n - 1) m z - ·) this.symm))
    --> ⊢ (fun a => a - z ^ (n - 1) * ∑ l ∈ range (m + 1), ↑l * Complex.log z ^ (l - 1) / ↑l.factorial * fZ n (m - l) (z * (starRingEnd ℂ) z)) (… + …) = GG (n - 1) m z - z ^ (n - 1) * ∑ l ∈ range (m + 1), Complex.log z ^ l / ↑l.factorial * if m - l = 0 then 0 else fZ n (m - l - 1) (z * (starRingEnd ℂ) z)
    simp only [GG, cv, mul_sum, ← sum_add_distrib, ← sum_sub_distrib]
    refine sum_congr rfl fun l _ => ?_
    --> l : ℕ;  x✝ : l ∈ range (m + 1)  ⊢ (long)
    have := fact_ne l
    --> this : ↑l.factorial ≠ 0  ⊢ (long)
    rw [fZ_rec (n - 1), sub_add_cancel, show n - 1 + 2 = n + 1 by ring, zpow_sub_one₀ z0]
    push_cast; field_simp; ring
  --> ⊢ ↑n * z ^ (n - 1) * 0 * ∑ k ∈ range (m + 1), Complex.log z ^ k / ↑k.factorial * fZ n (m - k) (z * (starRingEnd ℂ) z) + z ^ n * ∑ k ∈ range (m + 1), (↑k * Complex.log z ^ (k - 1) * z⁻¹ / ↑k.factorial * 0 * fZ n (m - k) (z * (starRingEnd ℂ) z) + Complex.log z ^ k / ↑k.factorial * (-fZ (n + 1) (m - k) (z * (starRingEnd ℂ) z) * z)) = -GG (n + 1) m z
  · simp only [GG, cv, mul_sum, ← sum_add_distrib, ← sum_neg_distrib, zpow_add_one₀ z0]
    exact sum_congr rfl fun l _ => by ring

lemma GG_neg (k : ℕ) (z : ℂ) : GG (-k) 0 z = (-conj z) ^ k * fZ k 0 (z * conj z) := by
  simp only [GG, cv, zero_add, sum_range_one, Nat.sub_self, fZ_neg, zpow_neg, zpow_natCast]
  --> ⊢ (z ^ k)⁻¹ * (Complex.log z ^ 0 / ↑(Nat.factorial 0) * ((-(z * (starRingEnd ℂ) z)) ^ k * fZ (↑k) 0 (z * (starRingEnd ℂ) z))) = …
  by_cases h : z = 0
  --> h : z = 0
  · cases k <;> simp [h]
  --> h : ¬z = 0
  · rw [← mul_neg, mul_pow]; /-> ⊢ (z ^ k)⁻¹ * (… * (z ^ k * (-(starRingEnd ℂ) z) ^ k * fZ (↑k) 0 (z * (starRingEnd ℂ) z))) = … -/ simp [mul_assoc, h]
lemma GG_pos (k : ℕ) (z : ℂ) : GG k 0 z = z ^ k * fZ k 0 (z * conj z) := by simp [GG, cv]
lemma GG_entire (n : ℤ) (z : ℂ) : Wirt (GG n 0) (GG (n - 1) 0 z) (-GG (n + 1) 0 z) z := by
  rcases lt_trichotomy n 0 with h | rfl | h
  --> h : n < 0
  · obtain ⟨k, rfl⟩ : ∃ k : ℕ, n = -(k + 1 : ℕ) := ⟨(-n - 1).toNat, by omega⟩
    --> ⊢ Wirt (GG (-↑(k + 1)) 0) (GG (-↑(k + 1) - 1) 0 z) (-GG (-↑(k + 1) + 1) 0 z) z
    refine (((Wirt.id z).star.comp ((hasDerivAt_neg _).fun_pow (k + 1))).mul (fZ_wirt (k + 1 : ℕ) 0 z)).congr (fun z => (GG_neg _ z).symm) ?_ ?_
    --> ⊢ ↑(k + 1) * (-(starRingEnd ℂ) z) ^ (k + 1 - 1) * -1 * (starRingEnd ℂ) 0 * fZ (↑(k + 1)) 0 (z * (starRingEnd ℂ) z) + (-(starRingEnd ℂ) z) ^ (k + 1) * (-fZ (↑(k + 1) + 1) 0 (z * (starRingEnd ℂ) z) * (starRingEnd ℂ) z) = GG (-↑(k + 1) - 1) 0 z
    · rw [show -((k + 1 : ℕ) : ℤ) - 1 = -(k + 1 + 1 : ℕ) by omega, GG_neg]; simp; /-> ⊢ -((-(starRingEnd ℂ) z) ^ (k + 1) * (fZ (↑k + 1 + 1) 0 (z * (starRingEnd ℂ) z) * (starRingEnd ℂ) z)) = (-(starRingEnd ℂ) z) ^ (k + 1 + 1) * fZ (↑k + 1 + 1) 0 (z * (starRingEnd ℂ) z) -/ ring
    --> ⊢ ↑(k + 1) * (-(starRingEnd ℂ) z) ^ (k + 1 - 1) * -1 * (starRingEnd ℂ) 1 * fZ (↑(k + 1)) 0 (z * (starRingEnd ℂ) z) + (-(starRingEnd ℂ) z) ^ (k + 1) * (-fZ (↑(k + 1) + 1) 0 (z * (starRingEnd ℂ) z) * z) = -GG (-↑(k + 1) + 1) 0 z
    · rw [show -((k + 1 : ℕ) : ℤ) + 1 = -k by omega, GG_neg, fZ_rec k]; simp; /-> ⊢ -((↑k + 1) * (-(starRingEnd ℂ) z) ^ k * fZ (↑k + 1) 0 (z * (starRingEnd ℂ) z)) + -((-(starRingEnd ℂ) z) ^ (k + 1) * (fZ (↑k + 1 + 1) 0 (z * (starRingEnd ℂ) z) * z)) = -((-(starRingEnd ℂ) z) ^ k * ((↑k + 1) * fZ (↑k + 1) 0 (z * (starRingEnd ℂ) z) - z * (starRingEnd ℂ) z * fZ (↑k + 2) 0 (z * (starRingEnd ℂ) z))) -/ ring_nf
  --> ⊢ Wirt (GG 0 0) (GG (0 - 1) 0 z) (-GG (0 + 1) 0 z) z
  · refine (fZ_wirt 0 0 z).congr (by simp [GG, cv]) ?_ (by simp [GG, cv, mul_comm])
    --> ⊢ -fZ (0 + 1) 0 (z * (starRingEnd ℂ) z) * (starRingEnd ℂ) z = GG (0 - 1) 0 z
    rw [show (0 - 1 : ℤ) = -(1 : ℕ) from rfl, GG_neg]; /-> ⊢ … = (-(starRingEnd ℂ) z) ^ 1 * fZ (↑1) 0 (z * (starRingEnd ℂ) z) -/ simp [mul_comm]
  --> h : 0 < n
  · obtain ⟨k, rfl⟩ : ∃ k : ℕ, n = (k + 1 : ℕ) := ⟨(n - 1).toNat, by omega⟩
    --> ⊢ Wirt (GG (↑(k + 1)) 0) (GG (↑(k + 1) - 1) 0 z) (-GG (↑(k + 1) + 1) 0 z) z
    refine (((Wirt.id z).comp (hasDerivAt_pow (k + 1) z)).mul (fZ_wirt (k + 1 : ℕ) 0 z)).congr (fun z => (GG_pos _ z).symm) ?_ ?_
    --> ⊢ ↑(k + 1) * z ^ (k + 1 - 1) * 1 * fZ (↑(k + 1)) 0 (z * (starRingEnd ℂ) z) + z ^ (k + 1) * (-fZ (↑(k + 1) + 1) 0 (z * (starRingEnd ℂ) z) * (starRingEnd ℂ) z) = GG (↑(k + 1) - 1) 0 z
    · rw [show ((k + 1 : ℕ) : ℤ) - 1 = k by omega, GG_pos, fZ_rec k]; simp; /-> ⊢ (↑k + 1) * z ^ k * fZ (↑k + 1) 0 (z * (starRingEnd ℂ) z) + -(z ^ (k + 1) * (fZ (↑k + 1 + 1) 0 (z * (starRingEnd ℂ) z) * (starRingEnd ℂ) z)) = z ^ k * ((↑k + 1) * fZ (↑k + 1) 0 (z * (starRingEnd ℂ) z) - z * (starRingEnd ℂ) z * fZ (↑k + 2) 0 (z * (starRingEnd ℂ) z)) -/ ring_nf
    --> ⊢ ↑(k + 1) * z ^ (k + 1 - 1) * 0 * fZ (↑(k + 1)) 0 (z * (starRingEnd ℂ) z) + z ^ (k + 1) * (-fZ (↑(k + 1) + 1) 0 (z * (starRingEnd ℂ) z) * z) = -GG (↑(k + 1) + 1) 0 z
    · rw [show ((k + 1 : ℕ) : ℤ) + 1 = (k + 1 + 1 : ℕ) by omega, GG_pos]; simp; /-> ⊢ z ^ (k + 1) * (fZ (↑k + 1 + 1) 0 (z * (starRingEnd ℂ) z) * z) = z ^ (k + 1 + 1) * fZ (↑k + 1 + 1) 0 (z * (starRingEnd ℂ) z) -/ ring

lemma log_cont {n m : ℕ} (h : m ≤ n) (k : ℤ) : ContinuousAt (fun z => z ^ n * cv (fun m => fZ k m (z * conj z)) (Complex.log z) m) 0 := by
  have c : ContinuousAt (fun z => z * Complex.log z) 0 := by
    have c : Continuous fun z : ℂ => |‖z‖ * Real.log ‖z‖| + ‖z‖ * Real.pi :=
      (Real.continuous_mul_log.comp continuous_norm).abs.add (by fun_prop)
    rw [ContinuousAt, zero_mul]
    --> ⊢ Filter.Tendsto (fun z => z * Complex.log z) (𝓝 0) (𝓝 0)
    refine squeeze_zero_norm (fun z => ?_) (c.tendsto' 0 0 (by simp))
    --> z : ℂ  ⊢ ‖z * Complex.log z‖ ≤ |‖z‖ * Real.log ‖z‖| + ‖z‖ * Real.pi
    rw [norm_mul, abs_mul, abs_norm, ← mul_add]
    --> ⊢ ‖z‖ * ‖Complex.log z‖ ≤ ‖z‖ * (|Real.log ‖z‖| + Real.pi)
    gcongr
    --> ⊢ ‖Complex.log z‖ ≤ |Real.log ‖z‖| + Real.pi
    exact (Complex.norm_le_abs_re_add_abs_im _).trans (by simp [Complex.log_re, Complex.log_im, Complex.abs_arg_le_pi])
  simp only [cv, mul_sum]
  --> ⊢ ContinuousAt (fun z => ∑ i ∈ range (m + 1), z ^ n * (Complex.log z ^ i / ↑i.factorial * fZ k (m - i) (z * (starRingEnd ℂ) z))) 0
  refine tendsto_finsetSum _ fun l hl => ?_
  --> l : ℕ;  hl : l ∈ range (m + 1)
  --> ⊢ Filter.Tendsto (fun z => z ^ n * (Complex.log z ^ l / ↑l.factorial * fZ k (m - l) (z * (starRingEnd ℂ) z))) (𝓝 0) (𝓝 (0 ^ n * (Complex.log 0 ^ l / ↑l.factorial * fZ k (m - l) (0 * (starRingEnd ℂ) 0))))
  obtain ⟨r, rfl⟩ := Nat.exists_eq_add_of_le (show l ≤ n by have := mem_range.1 hl; /-> this : l < m + 1 -/ omega)
  --> r : ℕ;  h : m ≤ l + r  ⊢ Filter.Tendsto (fun z => z ^ (l + r) * …) (𝓝 0) (𝓝 (0 ^ (l + r) * …))
  obtain ⟨_, d, -⟩ := fZ_wirt k (m - l) 0
  --> w✝ : ℂ →L[ℝ] ℂ;  d : HasFDerivAt (fun z => fZ k (m - l) (z * (starRingEnd ℂ) z)) w✝ 0
  exact ContinuousAt.congr ((((c.pow l).mul (continuousAt_id.pow r)).div_const (l.factorial : ℂ)).mul d.continuousAt)
    (.of_forall fun z => by simp; /-> z : ℂ  ⊢ (z * Complex.log z) ^ l * z ^ r / ↑l.factorial * … = z ^ (l + r) * (Complex.log z ^ l / ↑l.factorial * fZ k (m - l) (z * (starRingEnd ℂ) z)) -/ ring)
lemma GG_zero {n m : ℕ} (h : m ≤ n) : Wirt (GG (n + 1) m) (GG n m 0) (-GG (n + 1 + 1) m 0) 0 := by
  by_cases m0 : m = 0
  --> m0 : m = 0
  · simpa [m0] using GG_entire (n + 1) 0
  --> m0 : ¬m = 0
  have n0 : n ≠ 0 := by omega
  have : HasDerivAt (GG (n + 1 : ℕ) m) 0 0 := by
    rw [hasDerivAt_iff_tendsto_slope]
    --> ⊢ Filter.Tendsto (_root_.slope (GG (↑(n + 1)) m) 0) (𝓝[≠] 0) (𝓝 0)
    have := (log_cont h (n + 1 : ℕ)).tendsto
    --> this : Filter.Tendsto (fun z => z ^ n * cv (fun m => fZ (↑(n + 1)) m (z * (starRingEnd ℂ) z)) (Complex.log z) m) (𝓝 0) (𝓝 (0 ^ n * cv (fun m => fZ (↑(n + 1)) m (0 * (starRingEnd ℂ) 0)) (Complex.log 0) m))
    rw [zero_pow n0, zero_mul] at this
    --> this : Filter.Tendsto … (𝓝 0) (𝓝 0)
    refine (this.mono_left nhdsWithin_le_nhds).congr' (eventually_nhdsWithin_of_forall fun z (hz : z ≠ 0) => ?_)
    --> z : ℂ;  hz : z ≠ 0
    --> ⊢ z ^ n * cv (fun m => fZ (↑(n + 1)) m (z * (starRingEnd ℂ) z)) (Complex.log z) m = _root_.slope (GG (↑(n + 1)) m) 0 z
    simp only [slope_def_field, GG, zpow_natCast, zero_pow n.succ_ne_zero, zero_mul, sub_zero]
    --> ⊢ … = z ^ (n + 1) * cv (fun m => fZ (↑(n + 1)) m (z * (starRingEnd ℂ) z)) (Complex.log z) m / z
    field_simp; /-> ⊢ z ^ n * z * … = … * z ^ (n + 1) -/ ring
  exact ((Wirt.id 0).comp this).congr (fun _ => rfl) (by simp [GG, n0]) (by simp [GG, zero_zpow _ (show (n + 1 + 1 : ℤ) ≠ 0 by omega)])

/-- A finite combination of the functions `GG (n + 1) m`. -/
structure Expn where
  rows : ℕ
  cols : ℕ
  mult : ℕ → ℕ
  c : ℕ → ℕ → ℝ
namespace Expn
variable (X : Expn)
def Ok : Prop := ∀ n < X.rows, X.mult n ≤ n + 1 ∧ X.mult n ≤ X.cols
def U (j : ℤ) (z : ℂ) : ℂ := ∑ n ∈ range X.rows, ∑ m ∈ range (X.mult n), X.c n m * GG (n + 1 - j) m z
def S (φ : ℕ → ℕ → ℂ) (z L : ℂ) : ℂ := ∑ n ∈ range X.rows, ∑ m ∈ range (X.mult n), X.c n m * (z ^ n * cv (φ n) L m)
def maj0 (R turn : ℝ) : ℝ := ∑ n ∈ range X.rows, R ^ n * bb n * ∑ m ∈ range (X.mult n), |X.c n m| * (1 / R + R + (turn + 7) + 2) ^ m
def maj (R turn : ℝ) : ℝ := X.maj0 R turn * Real.exp (3 * R) * (1 + 2 * R) ^ 2
variable {X}

lemma wirt_of {j : ℤ} {z : ℂ}
    (h : ∀ n < X.rows, ∀ m < X.mult n, Wirt (GG (n + 1 - j) m) (GG (n + 1 - j - 1) m z) (-GG (n + 1 - j + 1) m z) z) :
    Wirt (X.U j) (X.U (j + 1) z) (-X.U (j - 1) z) z :=
  (Wirt.sum fun n hn => Wirt.sum fun m hm => (h n hn m hm).smul (X.c n m)).congr (fun _ => rfl)
    (by simp only [U, sub_sub]) (by simp only [U, sub_add, mul_neg, sum_neg_distrib])
lemma wirt (ok : X.Ok) {z : ℂ} (h : X.cols ≤ 1 ∨ z ∈ Complex.slitPlane) (j : ℤ) : Wirt (X.U j) (X.U (j + 1) z) (-X.U (j - 1) z) z :=
  wirt_of fun n hn m hm => h.elim (fun h => (show m = 0 by have := ok n hn; omega) ▸ GG_entire _ _) (GG_slit _ _)
lemma wirt_zero (ok : X.Ok) : Wirt (X.U 0) (X.U (0 + 1) 0) (-X.U (0 - 1) 0) 0 :=
  wirt_of fun n hn m hm => by simpa using GG_zero (show m ≤ n by have := ok n hn; /-> this : X.mult n ≤ n + 1 ∧ X.mult n ≤ X.cols -/ omega)
lemma cont_zero (ok : X.Ok) {j : ℤ} (hj : j ≤ 1) : ContinuousAt (X.U j) 0 := by
  refine tendsto_finsetSum _ fun n hn => tendsto_finsetSum _ fun m hm => Filter.Tendsto.const_mul _ ?_
  --> n : ℕ;  hn : n ∈ range X.rows;  m : ℕ;  hm : m ∈ range (X.mult n)
  --> ⊢ Filter.Tendsto (GG (↑n + 1 - j) m) (𝓝 0) (𝓝 (GG (↑n + 1 - j) m 0))
  obtain ⟨k, hk⟩ := Int.eq_ofNat_of_zero_le (show 0 ≤ n + 1 - j by omega)
  --> k : ℕ;  hk : ↑n + 1 - j = ↑k
  simp only [hk, GG, zpow_natCast]
  --> ⊢ Filter.Tendsto (GG (↑k) m) (𝓝 0) (𝓝 (0 ^ k * cv (fun m => fZ (↑k) m (0 * (starRingEnd ℂ) 0)) (Complex.log 0) m))
  exact log_cont (by have := ok n (mem_range.1 hn); have := mem_range.1 hm; omega) _

lemma U_nat (j : ℕ) (z : ℂ) : X.U (1 - j) z = z ^ j * X.S (fun n m => fN (n + j) m (z * conj z)) z (Complex.log z) := by
  simp only [U, S, mul_sum]
  --> ⊢ ∑ n ∈ range X.rows, ∑ m ∈ range (X.mult n), ↑(X.c n m) * GG (↑n + 1 - (1 - ↑j)) m z = ∑ x ∈ range X.rows, ∑ i ∈ range (X.mult x), z ^ j * (↑(X.c x i) * (z ^ x * cv (fun m => fN (x + j) m (z * (starRingEnd ℂ) z)) (Complex.log z) i))
  refine sum_congr rfl fun n _ => sum_congr rfl fun m _ => ?_
  --> n : ℕ;  x✝¹ : n ∈ range X.rows;  m : ℕ;  x✝ : m ∈ range (X.mult n)
  --> ⊢ … = z ^ j * (↑(X.c n m) * (z ^ n * cv (fun m => fN (n + j) m (z * (starRingEnd ℂ) z)) (Complex.log z) m))
  simp only [show (n + 1 - (1 - j) : ℤ) = (n + j : ℕ) by omega, GG, zpow_natCast, fZ_nat]; /-> ⊢ ↑(X.c n m) * (z ^ (n + j) * …) = z ^ j * (↑(X.c n m) * (z ^ n * cv (fun m => fN (n + j) m (z * (starRingEnd ℂ) z)) (Complex.log z) m)) -/ ring
lemma S_sub (φ ψ : ℕ → ℕ → ℂ) (z L : ℂ) : X.S (fun n m => φ n m - ψ n m) z L = X.S φ z L - X.S ψ z L := by
  simp only [S, cv, mul_sub, sum_sub_distrib]
lemma maj0_pos {R turn : ℝ} (hR : 0 ≤ R) (ht : 0 ≤ turn) : 0 ≤ X.maj0 R turn := by unfold maj0 bb; /-> ⊢ 0 ≤ ∑ n ∈ range X.rows, R ^ n * ((↑n + 1) / ↑n.factorial) * ∑ m ∈ range (X.mult n), |X.c n m| * (1 / R + R + (turn + 7) + 2) ^ m -/ positivity

lemma S_le (ok : X.Ok) {R turn : ℝ} {z L x : ℂ} (ht : 0 ≤ turn) (hz : ‖z‖ ≤ R) (hL : ‖z‖ * ‖L‖ ≤ R * (1 / R + R + (turn + 7)))
    (hx : ‖x‖ ≤ R ^ 2) (j J : ℕ) :
    ‖z ^ j * X.S (fun n m => fN (n + j) m x - ∑ a ∈ range J, term (n + j) m a x) z L‖ ≤ X.maj0 R turn * tailOf R J * ((2 * R) ^ j / j.factorial) := by
  have hR := (norm_nonneg _).trans hz
  --> hR : 0 ≤ R
  have t0 : 0 ≤ tailOf R J := by unfold tailOf; /-> ⊢ 0 ≤ Real.exp (3 * R) * ((2 * R ^ 2) ^ J / ↑J.factorial ^ 2) -/ positivity
  refine (norm_mul_le_of_le (r₁ := R ^ j) (r₂ := X.maj0 R turn * (tailOf R J * (2 ^ j / j.factorial))) (by rw [norm_pow]; gcongr) ?_).trans_eq (by ring)
  --> ⊢ ‖…‖ ≤ X.maj0 R turn * (tailOf R J * (2 ^ j / ↑j.factorial))
  simp only [maj0, mul_sum, sum_mul]
  --> ⊢ … ≤ ∑ x ∈ range X.rows, ∑ i ∈ range (X.mult x), R ^ x * bb x * (|X.c x i| * (1 / R + R + (turn + 7) + 2) ^ i) * …
  have l0 : 0 ≤ 1 / R + R + (turn + 7) := by positivity
  generalize 1 / R + R + (turn + 7) = Λ at *
  --> Λ : ℝ;  hL : ‖z‖ * ‖L‖ ≤ R * Λ;  l0 : 0 ≤ Λ
  --> ⊢ … ≤ ∑ x ∈ range X.rows, ∑ i ∈ range (X.mult x), R ^ x * bb x * (|X.c x i| * (Λ + 2) ^ i) * …
  refine norm_sum_le_of_le _ fun n hn => norm_sum_le_of_le _ fun m hm => ?_
  --> n : ℕ;  hn : n ∈ range X.rows;  m : ℕ;  hm : m ∈ range (X.mult n)
  --> ⊢ ‖↑(X.c n m) * (z ^ n * cv (… n) L m)‖ ≤ R ^ n * bb n * (|X.c n m| * (Λ + 2) ^ m) * …
  simp only [cv, add_pow, mul_sum, sum_mul]
  --> ⊢ ‖∑ i ∈ range (m + 1), ↑(X.c n m) * (z ^ n * (L ^ i / ↑i.factorial * (fN (n + j) (m - i) x - ∑ a ∈ range J, term (n + j) (m - i) a x)))‖ ≤ ∑ i ∈ range (m + 1), R ^ n * bb n * (|X.c n m| * (Λ ^ i * 2 ^ (m - i) * ↑(m.choose i))) * …
  refine norm_sum_le_of_le _ fun l hl => ?_
  --> l : ℕ;  hl : l ∈ range (m + 1)
  --> ⊢ ‖↑(X.c n m) * (z ^ n * (L ^ l / ↑l.factorial * (fN (n + j) (m - l) x - ∑ a ∈ range J, term (n + j) (m - l) a x)))‖ ≤ R ^ n * bb n * (|X.c n m| * (Λ ^ l * 2 ^ (m - l) * ↑(m.choose l))) * …
  rw [mem_range] at *
  --> hn : n < X.rows;  hm : m < X.mult n;  hl : l < m + 1
  have b := bb_pos n
  --> b : 0 < bb n
  have h1 : ‖z ^ n * L ^ l‖ ≤ R ^ n * Λ ^ l := by
    obtain ⟨r, rfl⟩ := Nat.exists_eq_add_of_le' (show l ≤ n by have := ok n hn; omega)
    --> r : ℕ;  hn : r + l < X.rows;  hm : m < X.mult (r + l);  b : 0 < bb (r + l)
    --> ⊢ ‖z ^ (r + l) * L ^ l‖ ≤ R ^ (r + l) * Λ ^ l
    simp only [norm_mul, norm_pow, pow_add, mul_assoc, ← mul_pow]; /-> ⊢ ‖z‖ ^ r * (‖z‖ * ‖L‖) ^ l ≤ R ^ r * (R * Λ) ^ l -/ gcongr
  have h2 : ‖(l.factorial : ℂ)⁻¹‖ ≤ m.choose l := by
    rw [norm_inv, Complex.norm_natCast]
    --> ⊢ (↑l.factorial)⁻¹ ≤ ↑(m.choose l)
    exact (Nat.cast_inv_le_one _).trans (by exact_mod_cast Nat.choose_pos (by omega))
  have h3 := (fN_tail hR (n + j) (m - l) J hx).trans (show _ ≤ 2 ^ (m - l) * (bb n * (2 ^ j / j.factorial)) * tailOf R J by gcongr; /-> ⊢ bb (n + j) ≤ bb n * (2 ^ j / ↑j.factorial) -/ exact bb_add _ _)
  --> h3 : ‖fN (n + j) (m - l) x - ∑ j_1 ∈ range J, term (n + j) (m - l) j_1 x‖ ≤ 2 ^ (m - l) * (bb n * (2 ^ j / ↑j.factorial)) * tailOf R J
  refine le_of_eq_of_le (congrArg _ ?_) ((norm_mul_le_of_le (norm_mul_le_of_le (norm_mul_le_of_le (Complex.norm_real (X.c n m)).le h1) h2) h3).trans_eq ?_)
  --> ⊢ … = ↑(X.c n m) * (z ^ n * L ^ l) * (↑l.factorial)⁻¹ * (fN (n + j) (m - l) x - ∑ j_1 ∈ range J, term (n + j) (m - l) j_1 x)
  · ring
  --> ⊢ ‖X.c n m‖ * (R ^ n * Λ ^ l) * ↑(m.choose l) * (2 ^ (m - l) * (bb n * (2 ^ j / ↑j.factorial)) * tailOf R J) = …
  · rw [Real.norm_eq_abs]; /-> ⊢ |X.c n m| * (R ^ n * Λ ^ l) * ↑(m.choose l) * … = … -/ ring

lemma S_le_two (ok : X.Ok) {R turn : ℝ} {z L x : ℂ} (ht : 0 ≤ turn) (hz : ‖z‖ ≤ R) (hL : ‖z‖ * ‖L‖ ≤ R * (1 / R + R + (turn + 7)))
    (hx : ‖x‖ ≤ R ^ 2) {j : ℕ} (hj : j < 3) (J : ℕ) :
    ‖z ^ j * X.S (fun n m => fN (n + j) m x - ∑ a ∈ range J, term (n + j) m a x) z L‖ ≤ X.maj R turn * ((2 * R ^ 2) ^ J / J.factorial ^ 2) := by
  have hR := (norm_nonneg _).trans hz
  --> hR : 0 ≤ R
  have := X.maj0_pos hR ht
  --> this : 0 ≤ X.maj0 R turn
  refine (S_le ok ht hz hL hx j J).trans ((mul_le_mul_of_nonneg_left (c := (1 + 2 * R) ^ 2) ?_ (by unfold tailOf; positivity)).trans_eq (by unfold maj tailOf; /-> ⊢ X.maj0 R turn * (Real.exp (3 * R) * …) * (1 + 2 * R) ^ 2 = X.maj0 R turn * Real.exp (3 * R) * (1 + 2 * R) ^ 2 * ((2 * R ^ 2) ^ J / ↑J.factorial ^ 2) -/ ring))
  --> ⊢ (2 * R) ^ j / ↑j.factorial ≤ (1 + 2 * R) ^ 2
  interval_cases j <;> simp only [Nat.factorial] <;> push_cast <;> nlinarith

lemma log_ok {z : ℂ} {R : ℝ} (h : ‖z‖ ≤ R) : ‖z‖ * ‖Complex.log z‖ ≤ R * (1 / R + R + (0 + 7)) := by
  have hR := (norm_nonneg _).trans h
  --> hR : 0 ≤ R
  by_cases z0 : z = 0
  --> z0 : z = 0
  · rw [z0, norm_zero, zero_mul]; /-> ⊢ 0 ≤ R * (1 / R + R + (0 + 7)) -/ positivity
  --> z0 : ¬z = 0
  · simpa only [Complex.exp_log z0] using log_size (L := Complex.log z) (R := R) (I := 0 + 7) (by rwa [Complex.exp_log z0])
      (by rw [Complex.log_im]; /-> ⊢ |z.arg| ≤ 0 + 7 -/ linarith [Complex.abs_arg_le_pi z, Real.pi_le_four])
lemma sq_ok {z w : ℂ} {R : ℝ} (h : ‖z‖ ≤ R) (k : ‖w‖ ≤ R) : ‖z * conj w‖ ≤ R ^ 2 := by
  rw [sq]; /-> ⊢ ‖z * (starRingEnd ℂ) w‖ ≤ R * R -/ exact norm_mul_le_of_le h (by simpa using k)

lemma U_small (ok : X.Ok) {R : ℝ} {z : ℂ} (hz : ‖z‖ ≤ R) {J j : ℕ} (h : J ≤ j) :
    ‖X.U (-j) z‖ ≤ X.maj R 0 * ((2 * R) ^ J / J.factorial * Real.exp (2 * R)) := by
  have hR := (norm_nonneg _).trans hz
  --> hR : 0 ≤ R
  have m0 := X.maj0_pos hR le_rfl
  --> m0 : 0 ≤ X.maj0 R 0
  have := S_le ok le_rfl hz (log_ok hz) (sq_ok hz hz) (j + 1) 0
  --> this : ‖z ^ (j + 1) * X.S (fun n m => fN (n + (j + 1)) m (z * (starRingEnd ℂ) z) - ∑ a ∈ range 0, term (n + (j + 1)) m a (z * (starRingEnd ℂ) z)) z (Complex.log z)‖ ≤ X.maj0 R 0 * tailOf R 0 * ((2 * R) ^ (j + 1) / ↑(j + 1).factorial)
  simp only [sum_range_zero, sub_zero, ← U_nat, show (1 - (j + 1 : ℕ) : ℤ) = -j by omega] at this
  --> this : ‖X.U (-↑j) z‖ ≤ X.maj0 R 0 * tailOf R 0 * ((2 * R) ^ (j + 1) / ↑(j + 1).factorial)
  refine this.trans (mul_le_mul ?_ ?_ (by positivity) (by unfold maj; /-> ⊢ 0 ≤ X.maj0 R 0 * Real.exp (3 * R) * (1 + 2 * R) ^ 2 -/ positivity))
  --> ⊢ X.maj0 R 0 * tailOf R 0 ≤ X.maj R 0
  · simp only [tailOf, pow_zero, Nat.factorial_zero, Nat.cast_one, one_pow, div_one, mul_one]
    --> ⊢ X.maj0 R 0 * Real.exp (3 * R) ≤ X.maj R 0
    exact le_mul_of_one_le_right (by positivity) (by nlinarith)
  --> ⊢ (2 * R) ^ (j + 1) / ↑(j + 1).factorial ≤ (2 * R) ^ J / ↑J.factorial * Real.exp (2 * R)
  · obtain ⟨r, hr⟩ := Nat.exists_eq_add_of_le' (show J ≤ j + 1 by omega)
    --> r : ℕ;  hr : j + 1 = r + J
    have := fact_split (show 0 ≤ 2 * R by positivity) r J 1
    --> this : (2 * R) ^ (r + J) / ↑(r + J).factorial ^ 1 ≤ (2 * R) ^ r / ↑r.factorial ^ 1 * ((2 * R) ^ J / ↑J.factorial ^ 1)
    simp only [pow_one] at this
    --> this : (2 * R) ^ (r + J) / ↑(r + J).factorial ≤ (2 * R) ^ r / ↑r.factorial * ((2 * R) ^ J / ↑J.factorial)
    rw [hr, mul_comm _ (Real.exp _)]
    --> ⊢ (2 * R) ^ (r + J) / ↑(r + J).factorial ≤ Real.exp (2 * R) * ((2 * R) ^ J / ↑J.factorial)
    exact this.trans (mul_le_mul_of_nonneg_right (Real.pow_div_factorial_le_exp _ (by positivity) _) (by positivity))

lemma holo (ok : X.Ok) {R turn : ℝ} (ht : 0 ≤ turn) {f : ℝ → ℂ} (Z L : ℂ → ℂ)
    (h : ∀ z : ℂ, ‖z‖ < 1 → DifferentiableAt ℂ Z z ∧ DifferentiableAt ℂ L z ∧ ‖Z z‖ ≤ R ∧ ‖Z z‖ * ‖L z‖ ≤ R * (1 / R + R + (turn + 7)))
    (e : ∀ x : ℝ, |x| < 1 → Z x = f x ∧ (X.cols ≤ 1 ∨ L x = Complex.log (f x))) :
    ∀ j : ℕ, j < 3 → Holo (fun x => X.U (1 - j) (f x)) (X.maj R turn) := by
  refine fun j hj => ⟨fun z => Z z ^ j * X.S (fun n m => fN (n + j) m (Z z * conj (Z (conj z)))) (Z z) (L z), fun z hz => ?_, fun x hx => ?_⟩
  --> j : ℕ;  hj : j < 3;  z : ℂ;  hz : ‖z‖ < 1
  --> ⊢ DifferentiableAt ℂ (fun z => Z z ^ j * X.S (fun n m => fN (n + j) m (Z z * (starRingEnd ℂ) (Z ((starRingEnd ℂ) z)))) (Z z) (L z)) z ∧ ‖(fun z => Z z ^ j * X.S (fun n m => fN (n + j) m (Z z * (starRingEnd ℂ) (Z ((starRingEnd ℂ) z)))) (Z z) (L z)) z‖ ≤ X.maj R turn
  · obtain ⟨dZ, dL, bZ, bL⟩ := h z hz
    --> dZ : DifferentiableAt ℂ Z z;  dL : DifferentiableAt ℂ L z;  bZ : ‖Z z‖ ≤ R
    --> bL : ‖Z z‖ * ‖L z‖ ≤ R * (1 / R + R + (turn + 7))
    obtain ⟨dW, -, bW, -⟩ := h (conj z) (by simpa using hz)
    --> dW : DifferentiableAt ℂ Z ((starRingEnd ℂ) z);  bW : ‖Z ((starRingEnd ℂ) z)‖ ≤ R
    refine ⟨?_, by simpa using S_le_two ok ht bZ bL (sq_ok bZ bW) hj 0⟩
    --> ⊢ DifferentiableAt ℂ (fun z => Z z ^ j * X.S (fun n m => fN (n + j) m (Z z * (starRingEnd ℂ) (Z ((starRingEnd ℂ) z)))) (Z z) (L z)) z
    exact (dZ.fun_pow _).mul (.fun_sum fun n _ => .fun_sum fun m _ => ((dZ.fun_pow _).mul (.fun_sum fun l _ =>
      ((dL.fun_pow _).div_const _).mul ((fN_deriv _ _ _).differentiableAt.comp z (dZ.mul (diff_conj dW))))).const_mul _)
  --> j : ℕ;  hj : j < 3;  x : ℝ;  hx : |x| < 1
  --> ⊢ (fun z => Z z ^ j * X.S (fun n m => fN (n + j) m (Z z * (starRingEnd ℂ) (Z ((starRingEnd ℂ) z)))) (Z z) (L z)) ↑x = (fun x => X.U (1 - ↑j) (f x)) x
  · obtain ⟨e1, e2⟩ := e x hx
    --> e1 : Z ↑x = f x;  e2 : X.cols ≤ 1 ∨ L ↑x = Complex.log (f x)
    simp only [U_nat, Complex.conj_ofReal, e1]
    --> ⊢ f x ^ j * X.S (fun n m => fN (n + j) m (f x * (starRingEnd ℂ) (f x))) (f x) (L ↑x) = f x ^ j * X.S (fun n m => fN (n + j) m (f x * (starRingEnd ℂ) (f x))) (f x) (Complex.log (f x))
    rcases e2 with c | e2
    --> c : X.cols ≤ 1
    · refine congrArg _ (sum_congr rfl fun n hn => sum_congr rfl fun m hm => ?_)
      --> n : ℕ;  hn : n ∈ range X.rows;  m : ℕ;  hm : m ∈ range (X.mult n)
      --> ⊢ ↑(X.c n m) * (f x ^ n * cv (… n) (L ↑x) m) = ↑(X.c n m) * (f x ^ n * cv (… n) (Complex.log (f x)) m)
      simp [cv, show m = 0 by have := ok n (mem_range.1 hn); have := mem_range.1 hm; /-> this✝ : X.mult n ≤ n + 1 ∧ X.mult n ≤ X.cols;  this : m < X.mult n -/ omega]
    --> e2 : L ↑x = Complex.log (f x)
    · rw [e2]

end Expn
end Bessel

/-! ## Trial functions: five expansions, about the four junctions and the centre -/
noncomputable section TrialFunctions
open Finset Topology ComplexConjugate Numerics Complex

lemma hl_pos : 0 ≤ hl := by norm_num [hl]
lemma hh_ge : 1 ≤ hh := by norm_num [hh]
@[simp] lemma chop_eq (x b : ℝ) : chop x b = x := by simp [chop]
@[simp] lemma sg_zero : sg 0 = 1 := by simp [sg]
@[simp] lemma sg_one : sg 1 = -1 := by simp [sg]
lemma flipX_cases (q : ℕ) : flipX q = -1 ∨ flipX q = 1 := ite_eq_or_eq _ _ _
lemma flipY_cases (q : ℕ) : flipY q = -1 ∨ flipY q = 1 := ite_eq_or_eq _ _ _
@[simp] lemma abs_flipX (q : ℕ) : |flipX q| = 1 := by rcases flipX_cases q with h | h <;> simp [h]
@[simp] lemma abs_flipY (q : ℕ) : |flipY q| = 1 := by rcases flipY_cases q with h | h <;> simp [h]
@[simp] lemma abs_sg (k : ℕ) : |sg k| = 1 := by unfold sg; split_ifs <;> simp

def loc (q : ℕ) (p : Pt) : ℂ := ⟨locX q p.1, locY q p.2⟩
def mir (q : ℕ) (z : ℂ) : ℂ := ⟨z.re, flipX q * flipY q * z.im⟩
def dir (e : ℕ) (t : ℝ) : ℂ := exp (Numerics.slope e t * I)
lemma dir_eq (e : ℕ) (t : ℝ) : dir e t = ⟨if e = 0 then -1 else Real.cos t, if e = 0 then 0 else -Real.sin t⟩ := by
  apply Complex.ext <;> simp only [dir, exp_ofReal_mul_I_re, exp_ofReal_mul_I_im, Numerics.slope] <;> split_ifs <;> simp
@[simp] lemma norm_dir (e : ℕ) (t : ℝ) : ‖dir e t‖ = 1 := norm_exp_ofReal_mul_I _
lemma away_eq (q e : ℕ) (t : ℝ) : away q e t = ‖loc q (wallPt hl e t)‖ := (norm_eq_sqrt_sq_add_sq (loc q (wallPt hl e t))).symm

/-- The ladder relation between the complex derivatives `F j` of a solution of the Helmholtz equation. -/
def Rung (κ : ℝ) (F : ℤ → Pt → ℂ) (j : ℤ) (p : Pt) : Prop :=
  ∃ f' : Pt →L[ℝ] ℂ, HasFDerivAt (F j) f' p ∧ ∀ v, f' v = κ * (F (j + 1) p * ⟨v.1, v.2⟩ - F (j - 1) p * ⟨v.1, -v.2⟩)

lemma Rung.sum {κ : ℝ} {F : ℕ → ℤ → Pt → ℂ} {j : ℤ} {p : Pt} {first n : ℕ} (h : ∀ q < n, first ≤ q → Rung κ (F q) j p) :
    Rung κ (fun j p => ∑ q ∈ range n, if q < first then 0 else F q j p) j p := by
  induction n with
  --> h : ∀ q < 0, first ≤ q → Rung κ (F q) j p
  --> ⊢ Rung κ (fun j p => ∑ q ∈ range 0, if q < first then 0 else F q j p) j p
  | zero => exact ⟨0, hasFDerivAt_const _ _, by simp⟩
  | succ n ih =>
    --> ih : (∀ q < n, first ≤ q → Rung κ (F q) j p) → Rung κ (fun j p => ∑ q ∈ range n, if q < first then 0 else F q j p) j p
    --> h : ∀ q < n + 1, first ≤ q → Rung κ (F q) j p
    --> ⊢ Rung κ (fun j p => ∑ q ∈ range (n + 1), if q < first then 0 else F q j p) j p
    have ih := ih fun q hq => h q (by omega)
    --> ih : Rung κ (fun j p => ∑ q ∈ range n, if q < first then 0 else F q j p) j p
    by_cases k : n < first <;> simp only [sum_range_succ, k, if_true, if_false, add_zero]
    --> k : n < first  ⊢ Rung κ (fun j p => ∑ q ∈ range n, if q < first then 0 else F q j p) j p
    · exact ih
    --> k : ¬n < first  ⊢ Rung κ (fun j p => (∑ q ∈ range n, if q < first then 0 else F q j p) + F n j p) j p
    obtain ⟨f, a, b⟩ := ih
    --> ih : (∀ q < n, first ≤ q → Rung κ (F q) j p) → …;  f : Pt →L[ℝ] ℂ
    --> a : HasFDerivAt ((fun j p => ∑ q ∈ range n, if q < first then 0 else F q j p) j) f p
    --> b : ∀ (v : Pt), f v = ↑κ * ((fun j p => ∑ q ∈ range n, if q < first then 0 else F q j p) (j + 1) p * { re := v.1, im := v.2 } - (fun j p => ∑ q ∈ range n, if q < first then 0 else F q j p) (j - 1) p * { re := v.1, im := -v.2 })
    obtain ⟨g, c, d⟩ := h n (by omega) (by omega)
    --> g : Pt →L[ℝ] ℂ;  c : HasFDerivAt (F n j) g p
    --> d : ∀ (v : Pt), g v = ↑κ * (F n (j + 1) p * { re := v.1, im := v.2 } - F n (j - 1) p * { re := v.1, im := -v.2 })
    exact ⟨_, a.add c, fun v => by rw [_root_.add_apply, b, d]; /-> v : Pt  ⊢ (long) -/ ring⟩

structure Trial where
  κ : ℝ
  px : ℕ
  py : ℕ
  X : ℕ → Expn
namespace Trial
variable (T : Trial)
structure Ok : Prop where
  big : 0.5 < T.κ
  px : T.px < 2
  py : T.py < 2
  plain : (T.X 1).cols ≤ 1
  ok : ∀ s < 2, (T.X s).Ok
  par : ∀ n < (T.X 1).rows, (T.X 1).mult n = 0 ∨ (n + T.px + T.py) % 2 = 1
def ph (q : ℕ) : ℂ := if q = 4 ∧ T.py = 0 then 1 else -I
def sign (q : ℕ) : ℝ := if q < 4 then (-flipX q) ^ T.px * (-flipY q) ^ T.py else 1
def V (q : ℕ) (j : ℤ) (z : ℂ) : ℂ := 2⁻¹ * (T.ph q * (T.X (q / 4)).U j z + (-1) ^ j * conj (T.ph q * (T.X (q / 4)).U (-j) z))
def Y (q : ℕ) (j : ℤ) (p : Pt) : ℂ := (T.sign q * flipX q ^ j : ℝ) * mir q (T.V q j (T.κ * loc q p))
def F (first : ℕ) (j : ℤ) (p : Pt) : ℂ := ∑ q ∈ range 5, if q < first then 0 else T.Y q j p
def u (p : Pt) : ℝ := (T.F 0 0 p).re
def W (first e : ℕ) (j : ℤ) (t : ℝ) : ℂ := dir e t ^ j * T.F first j (wallPt hl e t)
def g (first e d : ℕ) (t : ℝ) : ℝ :=
  if d = 0 then (T.W first e 0 t).re else if d = 1 then 2 * T.κ * (T.W first e 1 t).re else sg e * (2 * T.κ) * (T.W first e 1 t).im
@[simp] lemma norm_ph (q : ℕ) : ‖T.ph q‖ = 1 := by unfold ph; /-> ⊢ ‖if q = 4 ∧ T.py = 0 then 1 else -I‖ = 1 -/ split_ifs <;> simp
@[simp] lemma abs_sign (q : ℕ) : |T.sign q| = 1 := by unfold sign; /-> ⊢ |if q < 4 then (-flipX q) ^ T.px * (-flipY q) ^ T.py else 1| = 1 -/ split_ifs <;> simp
lemma F_real (first : ℕ) (p : Pt) : (T.F first 0 p).im = 0 := by
  rw [F, im_sum]; refine sum_eq_zero fun q _ => ?_
  --> q : ℕ;  x✝ : q ∈ range 5  ⊢ (if q < first then 0 else T.Y q 0 p).im = 0
  split_ifs <;> simp [Y, V, mir, -map_mul]
lemma F_neg (first : ℕ) (p : Pt) : T.F first (-1) p = -conj (T.F first 1 p) := by
  rw [F, F, map_sum, ← sum_neg_distrib]; refine sum_congr rfl fun q _ => ?_
  --> q : ℕ;  x✝ : q ∈ range 5
  --> ⊢ (if q < first then 0 else T.Y q (-1) p) = -(starRingEnd ℂ) (if q < first then 0 else T.Y q 1 p)
  split_ifs
  --> h✝ : q < first  ⊢ 0 = -(starRingEnd ℂ) 0
  · simp
  --> h✝ : ¬q < first  ⊢ T.Y q (-1) p = -(starRingEnd ℂ) (T.Y q 1 p)
  · rcases flipX_cases q with h | h <;> apply Complex.ext <;> simp only [Y, V, mir, h] <;> simp [-mul_eq_mul_left_iff] <;> ring
variable {T}
lemma Ok.pos (h : T.Ok) : 0 < T.κ := lt_trans (by norm_num) h.big

lemma rung_of {q : ℕ} {j : ℤ} {p : Pt} (h : ∀ k, k = j ∨ k = -j → Wirt ((T.X (q / 4)).U k) ((T.X (q / 4)).U (k + 1) (T.κ * loc q p))
    (-(T.X (q / 4)).U (k - 1) (T.κ * loc q p)) (T.κ * loc q p)) : Rung T.κ (T.Y q) j p := by
  obtain ⟨f, d, e⟩ : Wirt (T.V q j) (T.V q (j + 1) (T.κ * loc q p)) (-T.V q (j - 1) (T.κ * loc q p)) (T.κ * loc q p) := by
    refine ((((h j (.inl rfl)).smul (T.ph q)).add (((h (-j) (.inr rfl)).smul (T.ph q)).star.smul ((-1) ^ j))).smul 2⁻¹).congr (fun _ => rfl) ?_ ?_
    --> ⊢ 2⁻¹ * (T.ph q * (T.X (q / 4)).U (j + 1) (↑T.κ * loc q p) + (-1) ^ j * (starRingEnd ℂ) (T.ph q * -(T.X (q / 4)).U (-j - 1) (↑T.κ * loc q p))) = T.V q (j + 1) (↑T.κ * loc q p)
    · rw [V, zpow_add_one₀ (by simp), neg_add']; /-> ⊢ … = 2⁻¹ * (T.ph q * (T.X (q / 4)).U (j + 1) (↑T.κ * loc q p) + (-1) ^ j * -1 * (starRingEnd ℂ) (T.ph q * (T.X (q / 4)).U (-j - 1) (↑T.κ * loc q p))) -/ simp
    --> ⊢ 2⁻¹ * (T.ph q * -(T.X (q / 4)).U (j - 1) (↑T.κ * loc q p) + (-1) ^ j * (starRingEnd ℂ) (T.ph q * (T.X (q / 4)).U (-j + 1) (↑T.κ * loc q p))) = -T.V q (j - 1) (↑T.κ * loc q p)
    · rw [V, zpow_sub_one₀ (by simp), neg_sub', sub_neg_eq_add]; simp; /-> ⊢ 2⁻¹ * (-(T.ph q * …) + (-1) ^ j * ((starRingEnd ℂ) (T.ph q) * (starRingEnd ℂ) ((T.X (q / 4)).U (-j + 1) (↑T.κ * loc q p)))) = -(2⁻¹ * (T.ph q * (T.X (q / 4)).U (j - 1) (↑T.κ * loc q p) + -((-1) ^ j * ((starRingEnd ℂ) (T.ph q) * (starRingEnd ℂ) ((T.X (q / 4)).U (-j + 1) (↑T.κ * loc q p)))))) -/ ring
  have a : HasFDerivAt (loc q) _ p := equivRealProdCLM.symm.hasFDerivAt.comp p
    ((((hasFDerivAt_fst (𝕜 := ℝ) (p := p)).const_mul (flipX q)).const_add _).prodMk (((hasFDerivAt_snd (𝕜 := ℝ) (p := p)).const_mul (flipY q)).const_add _))
  --> a : HasFDerivAt (loc q) (↑equivRealProdCLM.symm ∘SL (flipX q • ContinuousLinearMap.fst ℝ ℝ ℝ).prod (flipY q • ContinuousLinearMap.snd ℝ ℝ ℝ)) p
  have b : ∀ z, HasFDerivAt (mir q) (equivRealProdCLM.symm.toContinuousLinearMap.comp (reCLM.prod ((flipX q * flipY q) • imCLM))) z :=
    fun z => ContinuousLinearMap.hasFDerivAt (equivRealProdCLM.symm.toContinuousLinearMap.comp (reCLM.prod ((flipX q * flipY q) • imCLM)))
  refine ⟨_, ((b _).comp p (d.comp p (a.const_mul (T.κ : ℂ)))).const_mul _, fun v => ?_⟩
  --> v : Pt
  --> ⊢ (↑(T.sign q * flipX q ^ j) • (↑equivRealProdCLM.symm ∘SL reCLM.prod ((flipX q * flipY q) • imCLM)) ∘SL f ∘SL (↑T.κ • ↑equivRealProdCLM.symm ∘SL (flipX q • ContinuousLinearMap.fst ℝ ℝ ℝ).prod (flipY q • ContinuousLinearMap.snd ℝ ℝ ℝ))) v = ↑T.κ * (T.Y q (j + 1) p * { re := v.1, im := v.2 } - T.Y q (j - 1) p * { re := v.1, im := -v.2 })
  have n0 : flipX q ≠ 0 := abs_pos.1 (by simp)
  simp only [Y, zpow_add_one₀ n0, zpow_sub_one₀ n0]
  --> ⊢ … = ↑T.κ * (↑(T.sign q * (flipX q ^ j * flipX q)) * mir q (T.V q (j + 1) (↑T.κ * loc q p)) * { re := v.1, im := v.2 } - ↑(T.sign q * (flipX q ^ j * (flipX q)⁻¹)) * mir q (T.V q (j - 1) (↑T.κ * loc q p)) * { re := v.1, im := -v.2 })
  generalize flipX q ^ j = σ
  --> σ : ℝ
  --> ⊢ (↑(T.sign q * σ) • …) v = ↑T.κ * (↑(T.sign q * (σ * flipX q)) * … * { re := v.1, im := v.2 } - ↑(T.sign q * (σ * (flipX q)⁻¹)) * … * { re := v.1, im := -v.2 })
  rcases flipX_cases q with h | h <;> rcases flipY_cases q with k | k <;> apply Complex.ext <;> simp [e, mir, h, k] <;> ring

lemma rung (ok : T.Ok) {first : ℕ} {p : Pt} (h : ∀ q < 4, first ≤ q → loc q p ∈ slitPlane) (j : ℤ) : Rung T.κ (T.F first) j p := by
  refine Rung.sum fun q hq hf => rung_of fun k _ => Expn.wirt (ok.ok _ (by omega)) ?_ k
  --> q : ℕ;  hq : q < 5;  hf : first ≤ q;  k : ℤ;  x✝ : k = j ∨ k = -j
  --> ⊢ (T.X (q / 4)).cols ≤ 1 ∨ ↑T.κ * loc q p ∈ slitPlane
  by_cases h4 : q = 4
  --> h4 : q = 4
  · exact .inl (by rw [h4]; /-> ⊢ (T.X (4 / 4)).cols ≤ 1 -/ exact ok.plain)
  --> h4 : ¬q = 4
  · exact .inr (by simpa [mem_slitPlane_iff, ok.pos, ok.pos.ne'] using h q (by omega) hf)

lemma loc_inner {p : Pt} (hp : p ∈ Om hl) {q : ℕ} (hq : q < 4) : loc q p ∈ slitPlane := by
  have := abs_lt.1 ((Om_flank p).1 hp).1
  --> this : -1 < p.2 ∧ p.2 < 1
  refine .inr (ne_of_gt ?_)
  --> ⊢ 0 < (loc q p).im
  rcases flipY_cases q with h | h <;> simp only [loc, locY, hq, h, if_true] <;> linarith [hh_ge]
lemma loc_closed (ok : T.Ok) {p : Pt} (hp : p ∈ Cl hl) {q : ℕ} (hq : q < 5) :
    ((T.X (q / 4)).cols ≤ 1 ∨ T.κ * loc q p ∈ slitPlane) ∨ T.κ * loc q p = 0 := by
  by_cases h4 : q = 4
  --> h4 : q = 4
  · exact .inl (.inl (by rw [h4]; exact ok.plain))
  --> h4 : ¬q = 4
  have : locY q p.2 = 0 → 0 ≤ locX q p.1 := fun h => by
    --> h : locY q p.2 = 0  ⊢ 0 ≤ locX q p.1
    have hp : past hl p.1 ^ 2 + p.2 ^ 2 ≤ 1 := hp
    simp only [locY, locX, show q < 4 by omega, if_true] at h ⊢
    --> h : hh + flipY q * p.2 = 0  ⊢ 0 ≤ hl + flipX q * p.1
    have : 1 ≤ p.2 ^ 2 := by rcases flipY_cases q with k | k <;> rw [k] at h <;> nlinarith [hh_ge]
    have : past hl p.1 ≤ 0 := by nlinarith
    have := abs_le.1 (sub_nonpos.1 ((le_max_left _ _).trans this))
    --> this : -hl ≤ p.1 ∧ p.1 ≤ hl
    rcases flipX_cases q with k | k <;> rw [k] <;> linarith
  simp [mem_slitPlane_iff, ok.pos, ok.pos.ne', loc, Complex.ext_iff]
  --> ⊢ ((T.X (q / 4)).cols ≤ 1 ∨ 0 < locX q p.1 ∨ ¬locY q p.2 = 0) ∨ locX q p.1 = 0 ∧ locY q p.2 = 0
  grind

lemma F_cont (ok : T.Ok) {p : Pt} (hp : p ∈ Cl hl) : ContinuousAt (T.F 0 1) p := by
  refine tendsto_finsetSum _ fun q hq => ?_
  --> q : ℕ;  hq : q ∈ range 5
  --> ⊢ Filter.Tendsto (fun b => if q < 0 then 0 else T.Y q 1 b) (𝓝 p) (𝓝 (if q < 0 then 0 else T.Y q 1 p))
  rw [mem_range] at hq
  --> hq : q < 5
  have c : Continuous fun p => T.κ * loc q p := by simp only [loc, locX, locY, mk_eq_add_mul_I]; /-> ⊢ Continuous fun p => ↑T.κ * (↑((if q < 4 then hl else 0) + flipX q * p.1) + ↑((if q < 4 then hh else 0) + flipY q * p.2) * I) -/ fun_prop
  have m : Continuous (mir q) := by unfold mir; simp only [mk_eq_add_mul_I]; /-> ⊢ Continuous fun z => ↑z.re + ↑(flipX q * flipY q * z.im) * I -/ fun_prop
  have k : ∀ j ≤ 1, ContinuousAt (fun p => (T.X (q / 4)).U j (T.κ * loc q p)) p := fun j hj => by
    --> j : ℤ;  hj : j ≤ 1  ⊢ ContinuousAt (fun p => (T.X (q / 4)).U j (↑T.κ * loc q p)) p
    refine ContinuousAt.comp (g := (T.X (q / 4)).U j) ?_ c.continuousAt
    --> ⊢ ContinuousAt ((T.X (q / 4)).U j) (↑T.κ * loc q p)
    rcases loc_closed ok hp hq with h | h
    --> h : (T.X (q / 4)).cols ≤ 1 ∨ ↑T.κ * loc q p ∈ slitPlane
    · obtain ⟨_, d, -⟩ := Expn.wirt (ok.ok _ (by omega)) h j
      --> w✝ : ℂ →L[ℝ] ℂ;  d : HasFDerivAt ((T.X (q / 4)).U j) w✝ (↑T.κ * loc q p)
      exact d.continuousAt
    --> h : ↑T.κ * loc q p = 0
    · rw [h]; /-> ⊢ ContinuousAt ((T.X (q / 4)).U j) 0 -/ exact Expn.cont_zero (ok.ok _ (by omega)) hj
  simp only [Nat.not_lt_zero, if_false]
  --> ⊢ Filter.Tendsto (fun b => T.Y q 1 b) (𝓝 p) (𝓝 (T.Y q 1 p))
  exact (m.continuousAt.comp ((((k 1 le_rfl).const_mul _).add ((continuous_conj.continuousAt.comp ((k (-1) (by omega)).const_mul _)).const_mul _)).const_mul _)).const_mul _

lemma u_grad (ok : T.Ok) {p : Pt} (hp : p ∈ Cl hl) :
    DifferentiableAt ℝ T.u p ∧ dx T.u p = 2 * T.κ * (T.F 0 1 p).re ∧ dy T.u p = -2 * T.κ * (T.F 0 1 p).im := by
  obtain ⟨f, d, e⟩ : Rung T.κ (T.F 0) 0 p := Rung.sum fun q hq _ => rung_of fun k hk => by
    --> q : ℕ;  hq : q < 5;  x✝ : 0 ≤ q;  k : ℤ;  hk : k = 0 ∨ k = -0
    --> ⊢ Wirt ((T.X (q / 4)).U k) ((T.X (q / 4)).U (k + 1) (↑T.κ * loc q p)) (-(T.X (q / 4)).U (k - 1) (↑T.κ * loc q p)) (↑T.κ * loc q p)
    obtain rfl : k = 0 := by omega
    --> ⊢ Wirt ((T.X (q / 4)).U 0) ((T.X (q / 4)).U (0 + 1) (↑T.κ * loc q p)) (-(T.X (q / 4)).U (0 - 1) (↑T.κ * loc q p)) (↑T.κ * loc q p)
    rcases loc_closed ok hp hq with h | h
    --> h : (T.X (q / 4)).cols ≤ 1 ∨ ↑T.κ * loc q p ∈ slitPlane
    · exact Expn.wirt (ok.ok _ (by omega)) h 0
    --> h : ↑T.κ * loc q p = 0
    · rw [h]; /-> ⊢ Wirt ((T.X (q / 4)).U 0) ((T.X (q / 4)).U (0 + 1) 0) (-(T.X (q / 4)).U (0 - 1) 0) 0 -/ exact Expn.wirt_zero (ok.ok _ (by omega))
  have : HasFDerivAt T.u _ p := reCLM.hasFDerivAt.comp p d
  --> this : HasFDerivAt T.u (reCLM ∘SL f) p
  refine ⟨this.differentiableAt, ?_, ?_⟩ <;> simp [dx, dy, this.fderiv, e, F_neg] <;> ring

lemma u_nice (ok : T.Ok) : T.u ∈ Nice hl := by
  have c : ContinuousOn (T.F 0 1) (Cl hl) := fun p hp => (F_cont ok hp).continuousWithinAt
  exact ⟨fun p hp => (u_grad ok hp).1, ContinuousOn.prodMk (fun p hp => (u_grad ok hp).1.continuousAt.continuousWithinAt)
    (.prodMk (.congr (by fun_prop) fun p hp => (u_grad ok hp).2.1) (.congr (by fun_prop) fun p hp => (u_grad ok hp).2.2))⟩

lemma u_sol (ok : T.Ok) : Sol hl (4 * T.κ ^ 2) T.u := by
  intro p hp
  --> p : Pt;  hp : p ∈ Om hl
  --> ⊢ ContDiffAt ℝ 1 T.u p ∧ ∃ a b, Grad (dx T.u) p a b ∧ Grad (dy T.u) p b (-(4 * T.κ ^ 2) * T.u p - a)
  have nh := (Om_open hl).mem_nhds hp
  --> nh : Om hl ∈ 𝓝 p
  have r := fun j p (hp : p ∈ Om hl) => rung ok (first := 0) (fun q hq _ => loc_inner hp hq) j
  --> r : ∀ (j : ℤ), ∀ p ∈ Om hl, Rung T.κ (T.F 0) j p
  choose! f d e using r
  --> f : ℤ → Pt → Pt →L[ℝ] ℂ;  d : ∀ (j : ℤ), ∀ p ∈ Om hl, HasFDerivAt (T.F 0 j) (f j p) p
  --> e : ∀ (j : ℤ), ∀ p ∈ Om hl, ∀ (v : Pt), (f j p) v = ↑T.κ * (T.F 0 (j + 1) p * { re := v.1, im := v.2 } - T.F 0 (j - 1) p * { re := v.1, im := -v.2 })
  have c : ∀ j, ContinuousOn (T.F 0 j) (Om hl) := fun j p hp => (d j p hp).continuousAt.continuousWithinAt
  have c1 : ∀ j, ContDiffAt ℝ 1 (T.F 0 j) p := fun j => contDiffAt_one_iff.2 ⟨f j, _, nh, continuousOn_clm_apply.2 fun v =>
    (continuousOn_const.mul (((c _).mul continuousOn_const).sub ((c _).mul continuousOn_const))).congr fun p hp => e j p hp v, d j⟩
  have key : ∀ (A : ℂ →L[ℝ] ℝ) (g : Pt → ℝ), (∀ p ∈ Cl hl, g p = A (T.F 0 1 p)) → Grad g p (A (f 1 p (1, 0))) (A (f 1 p (0, 1))) := by
    intro A g h
    --> A : ℂ →L[ℝ] ℝ;  g : Pt → ℝ;  h : ∀ p ∈ Cl hl, g p = A (T.F 0 1 p)
    have ev : g =ᶠ[𝓝 p] A ∘ T.F 0 1 := Filter.eventually_of_mem nh fun p hp => h p (Om_sub hl hp)
    exact ⟨(A.contDiff.contDiffAt.comp p (c1 1)).congr_of_eventuallyEq ev,
      by simp [dx, dy, ((A.hasFDerivAt.comp p (d 1 p hp)).congr_of_eventuallyEq ev).fderiv]⟩
  refine ⟨reCLM.contDiff.contDiffAt.comp p (c1 0), _, _, key ((2 * T.κ) • reCLM) _ fun p hp => (u_grad ok hp).2.1, ?_⟩
  --> ⊢ Grad (dy T.u) p (((2 * T.κ) • reCLM) ((f 1 p) (0, 1))) (-(4 * T.κ ^ 2) * T.u p - ((2 * T.κ) • reCLM) ((f 1 p) (1, 0)))
  convert key ((-2 * T.κ) • imCLM) _ fun p hp => (u_grad ok hp).2.2 using 1 <;> simp [e 1 p hp, F_real, u]
  --> ⊢ -(4 * T.κ ^ 2 * (T.F 0 0 p).re) - 2 * T.κ * (T.κ * ((T.F 0 2 p).re - (T.F 0 0 p).re)) = -(2 * T.κ * (T.κ * ((T.F 0 2 p).re + (T.F 0 0 p).re)))
  ring

lemma fN_conj (n m : ℕ) (x : ℂ) : conj (fN n m x) = fN n m (conj x) := by simp [fN, conj_tsum, term]

lemma u_par (ok : T.Ok) : Par ((-1) ^ T.px) ((-1) ^ T.py) T.u := by
  have e : ∀ z, (T.X 1).U 0 z = ∑ n ∈ range (T.X 1).rows, ∑ m ∈ range ((T.X 1).mult n), (T.X 1).c n m * (z ^ (n + 1) * fN (n + 1) 0 (z * conj z)) := fun z =>
    sum_congr rfl fun n hn => sum_congr rfl fun m hm => by
      --> z : ℂ;  n : ℕ;  hn : n ∈ range (T.X 1).rows;  m : ℕ;  hm : m ∈ range ((T.X 1).mult n)
      --> ⊢ ↑((T.X 1).c n m) * GG (↑n + 1 - 0) m z = ↑((T.X 1).c n m) * (z ^ (n + 1) * fN (n + 1) 0 (z * (starRingEnd ℂ) z))
      obtain rfl : m = 0 := by have := ok.ok 1 (by omega) n (mem_range.1 hn); have := ok.plain; have := mem_range.1 hm; /-> this✝¹ : (T.X 1).mult n ≤ n + 1 ∧ (T.X 1).mult n ≤ (T.X 1).cols;  this✝ : (T.X 1).cols ≤ 1;  this : m < (T.X 1).mult n -/ omega
      --> ⊢ ↑((T.X 1).c n 0) * GG (↑n + 1 - 0) 0 z = ↑((T.X 1).c n 0) * …
      rw [← fZ_nat, ← GG_pos]; /-> ⊢ ↑((T.X 1).c n 0) * GG (↑n + 1 - 0) 0 z = ↑((T.X 1).c n 0) * GG (↑(n + 1)) 0 z -/ rfl
  have a : ∀ z, (T.X 1).U 0 (conj z) = conj ((T.X 1).U 0 z) := fun z => by simp [e, fN_conj]
  have b : ∀ z, (T.X 1).U 0 (-z) = (-1) ^ (T.px + T.py) * (T.X 1).U 0 z := fun z => by
    --> z : ℂ  ⊢ (T.X 1).U 0 (-z) = (-1) ^ (T.px + T.py) * (T.X 1).U 0 z
    simp only [e, mul_sum]
    --> ⊢ ∑ n ∈ range (T.X 1).rows, ∑ m ∈ range ((T.X 1).mult n), ↑((T.X 1).c n m) * ((-z) ^ (n + 1) * fN (n + 1) 0 (-z * (starRingEnd ℂ) (-z))) = ∑ x ∈ range (T.X 1).rows, ∑ i ∈ range ((T.X 1).mult x), (-1) ^ (T.px + T.py) * (↑((T.X 1).c x i) * (z ^ (x + 1) * fN (x + 1) 0 (z * (starRingEnd ℂ) z)))
    refine sum_congr rfl fun n hn => sum_congr rfl fun m hm => ?_
    --> n : ℕ;  hn : n ∈ range (T.X 1).rows;  m : ℕ;  hm : m ∈ range ((T.X 1).mult n)
    --> ⊢ … = (-1) ^ (T.px + T.py) * (↑((T.X 1).c n m) * (z ^ (n + 1) * fN (n + 1) 0 (z * (starRingEnd ℂ) z)))
    have := ok.par n (mem_range.1 hn)
    --> this : (T.X 1).mult n = 0 ∨ (n + T.px + T.py) % 2 = 1
    have := mem_range.1 hm
    --> this : m < (T.X 1).mult n
    rw [neg_pow z, neg_one_pow_eq_pow_mod_two (n + 1), show (n + 1) % 2 = (T.px + T.py) % 2 by omega, ← neg_one_pow_eq_pow_mod_two]
    --> ⊢ ↑((T.X 1).c n m) * ((-1) ^ (T.px + T.py) * z ^ (n + 1) * …) = …
    simp; /-> ⊢ ↑((T.X 1).c n m) * ((-1) ^ (T.px + T.py) * z ^ (n + 1) * …) = (-1) ^ (T.px + T.py) * (↑((T.X 1).c n m) * (z ^ (n + 1) * fN (n + 1) 0 (z * (starRingEnd ℂ) z))) -/ ring
  have f : ∀ x y, T.u (x, y) = ((T.X 0).U 0 (T.κ * ⟨hl + -x, hh + -y⟩)).im + (-1) ^ T.px * ((T.X 0).U 0 (T.κ * ⟨hl + x, hh + -y⟩)).im +
      (-1) ^ T.py * ((T.X 0).U 0 (T.κ * ⟨hl + -x, hh + y⟩)).im + (-1) ^ T.px * (-1) ^ T.py * ((T.X 0).U 0 (T.κ * ⟨hl + x, hh + y⟩)).im +
      (T.ph 4 * (T.X 1).U 0 (T.κ * ⟨x, y⟩)).re := fun x y => by
    --> x y : ℝ
    --> ⊢ T.u (x, y) = ((T.X 0).U 0 (↑T.κ * { re := hl + -x, im := hh + -y })).im + (-1) ^ T.px * ((T.X 0).U 0 (↑T.κ * { re := hl + x, im := hh + -y })).im + (-1) ^ T.py * ((T.X 0).U 0 (↑T.κ * { re := hl + -x, im := hh + y })).im + (-1) ^ T.px * (-1) ^ T.py * ((T.X 0).U 0 (↑T.κ * { re := hl + x, im := hh + y })).im + (T.ph 4 * (T.X 1).U 0 (↑T.κ * { re := x, im := y })).re
    have : ∀ q p, (T.Y q 0 p).re = T.sign q * (T.ph q * (T.X (q / 4)).U 0 (T.κ * loc q p)).re := fun q p => by
      --> q : ℕ;  p : Pt  ⊢ (T.Y q 0 p).re = T.sign q * (T.ph q * (T.X (q / 4)).U 0 (↑T.κ * loc q p)).re
      simp [Y, V, mir, -map_mul, -mul_eq_mul_left_iff]; /-> ⊢ T.sign q * (2⁻¹ * ((T.ph q).re * ((T.X (q / 4)).U 0 (↑T.κ * loc q p)).re - (T.ph q).im * ((T.X (q / 4)).U 0 (↑T.κ * loc q p)).im + ((T.ph q).re * ((T.X (q / 4)).U 0 (↑T.κ * loc q p)).re - (T.ph q).im * ((T.X (q / 4)).U 0 (↑T.κ * loc q p)).im))) = T.sign q * ((T.ph q).re * ((T.X (q / 4)).U 0 (↑T.κ * loc q p)).re - (T.ph q).im * ((T.X (q / 4)).U 0 (↑T.κ * loc q p)).im) -/ ring
    simp [u, F, sum_range_succ, this, sign, ph, loc, locX, locY, flipX, flipY]
  have h1 : ∀ x y, (T.κ * ⟨-x, y⟩ : ℂ) = -conj (T.κ * ⟨x, y⟩ : ℂ) := by simp [Complex.ext_iff]
  have h2 : ∀ x y, (T.κ * ⟨x, -y⟩ : ℂ) = conj (T.κ * ⟨x, y⟩ : ℂ) := by simp [Complex.ext_iff]
  constructor <;> intro x y <;> simp only [f, neg_neg, h1, h2, a, b, ph] <;>
    rcases Nat.le_one_iff_eq_zero_or_eq_one.1 (Nat.le_of_lt_succ ok.px) with h | h <;>
    rcases Nat.le_one_iff_eq_zero_or_eq_one.1 (Nat.le_of_lt_succ ok.py) with k | k <;> simp [h, k] <;> ring

lemma g_eq (ok : T.Ok) {e : ℕ} (he : e < 2) {t : ℝ} (h : t ∈ sideSet hl e) (d : ℕ) : onWall hl T.u e d t = T.g 0 e d t := by
  obtain ⟨-, a, b⟩ := u_grad ok (wall_mem hl_pos h)
  --> a : dx T.u (wallPt hl e t) = 2 * T.κ * (T.F 0 1 (wallPt hl e t)).re
  --> b : dy T.u (wallPt hl e t) = -2 * T.κ * (T.F 0 1 (wallPt hl e t)).im
  simp only [onWall, g, a, b, W, dir_eq, nX, nY]
  interval_cases e <;> simp [u] <;> split_ifs <;> ring

/-! Taylor coefficients along the wall. -/
lemma W_deriv {first e : ℕ} (he : e < 2) {j : ℤ} {t : ℝ} (h : Rung T.κ (T.F first) j (wallPt hl e t)) :
    HasDerivAt (T.W first e j) (-I * e * j * T.W first e j t + T.κ * (T.W first e (j + 1) t - T.W first e (j - 1) t)) t := by
  obtain ⟨f, d, k⟩ := h
  --> f : Pt →L[ℝ] ℂ;  d : HasFDerivAt (T.F first j) f (wallPt hl e t)
  --> k : ∀ (v : Pt), f v = ↑T.κ * (T.F first (j + 1) (wallPt hl e t) * { re := v.1, im := v.2 } - T.F first (j - 1) (wallPt hl e t) * { re := v.1, im := -v.2 })
  have n0 : dir e t ≠ 0 := exp_ne_zero _
  have a : HasDerivAt (wallPt hl e) ((dir e t).re, (dir e t).im) t := by
    rw [dir_eq]
    --> ⊢ HasDerivAt (wallPt hl e) ({ re := if e = 0 then -1 else Real.cos t, im := if e = 0 then 0 else -Real.sin t }.re, { re := if e = 0 then -1 else Real.cos t, im := if e = 0 then 0 else -Real.sin t }.im) t
    interval_cases e
    --> he : 0 < 2;  d : HasFDerivAt (T.F first j) f (wallPt hl 0 t)
    --> k : ∀ (v : Pt), f v = ↑T.κ * (T.F first (j + 1) (wallPt hl 0 t) * { re := v.1, im := v.2 } - T.F first (j - 1) (wallPt hl 0 t) * { re := v.1, im := -v.2 })
    --> n0 : dir 0 t ≠ 0
    --> ⊢ HasDerivAt (wallPt hl 0) ({ re := if 0 = 0 then -1 else Real.cos t, im := if 0 = 0 then 0 else -Real.sin t }.re, { re := if 0 = 0 then -1 else Real.cos t, im := if 0 = 0 then 0 else -Real.sin t }.im) t
    · exact ((hasDerivAt_id t).const_sub hl).prodMk (hasDerivAt_const t (1 : ℝ))
    --> he : 1 < 2;  d : HasFDerivAt (T.F first j) f (wallPt hl 1 t)
    --> k : ∀ (v : Pt), f v = ↑T.κ * (T.F first (j + 1) (wallPt hl 1 t) * { re := v.1, im := v.2 } - T.F first (j - 1) (wallPt hl 1 t) * { re := v.1, im := -v.2 })
    --> n0 : dir 1 t ≠ 0
    --> ⊢ HasDerivAt (wallPt hl 1) ({ re := if 1 = 0 then -1 else Real.cos t, im := if 1 = 0 then 0 else -Real.sin t }.re, { re := if 1 = 0 then -1 else Real.cos t, im := if 1 = 0 then 0 else -Real.sin t }.im) t
    · exact ((Real.hasDerivAt_sin t).const_add hl).prodMk (Real.hasDerivAt_cos t)
  have b : HasDerivAt (Numerics.slope e) (-e) t := by
    interval_cases e
    --> he : 0 < 2;  d : HasFDerivAt (T.F first j) f (wallPt hl 0 t)
    --> k : ∀ (v : Pt), f v = ↑T.κ * (T.F first (j + 1) (wallPt hl 0 t) * { re := v.1, im := v.2 } - T.F first (j - 1) (wallPt hl 0 t) * { re := v.1, im := -v.2 })
    --> n0 : dir 0 t ≠ 0;  a : HasDerivAt (wallPt hl 0) ((dir 0 t).re, (dir 0 t).im) t
    --> ⊢ HasDerivAt (Numerics.slope 0) (-↑0) t
    · exact (hasDerivAt_const t Real.pi).congr_deriv (by simp)
    --> he : 1 < 2;  d : HasFDerivAt (T.F first j) f (wallPt hl 1 t)
    --> k : ∀ (v : Pt), f v = ↑T.κ * (T.F first (j + 1) (wallPt hl 1 t) * { re := v.1, im := v.2 } - T.F first (j - 1) (wallPt hl 1 t) * { re := v.1, im := -v.2 })
    --> n0 : dir 1 t ≠ 0;  a : HasDerivAt (wallPt hl 1) ((dir 1 t).re, (dir 1 t).im) t
    --> ⊢ HasDerivAt (Numerics.slope 1) (-↑1) t
    · exact (hasDerivAt_neg t).congr_deriv (by simp)
  have b : HasDerivAt (dir e) (dir e t * ((-e : ℝ) * I)) t := (b.ofReal_comp.mul_const I).cexp
  refine (((hasDerivAt_zpow j _ (.inl n0)).comp t b).mul (d.comp_hasDerivAt t a)).congr_deriv ?_
  --> ⊢ ↑j * dir e t ^ (j - 1) * (dir e t * (↑(-↑e) * I)) * (T.F first j ∘ wallPt hl e) t + ((fun x => x ^ j) ∘ dir e) t * f ((dir e t).re, (dir e t).im) = -I * ↑e * ↑j * T.W first e j t + …
  have : (⟨(dir e t).re, -(dir e t).im⟩ : ℂ) = (dir e t)⁻¹ := (inv_eq_conj (norm_dir e t)).symm
  simp only [k, this, Complex.eta, W, Function.comp, zpow_add_one₀ n0, zpow_sub_one₀ n0]
  --> ⊢ ↑j * (dir e t ^ j * (dir e t)⁻¹) * (dir e t * (↑(-↑e) * I)) * T.F first j (wallPt hl e t) + dir e t ^ j * (↑T.κ * (T.F first (j + 1) (wallPt hl e t) * dir e t - T.F first (j - 1) (wallPt hl e t) * (dir e t)⁻¹)) = -I * ↑e * ↑j * (dir e t ^ j * T.F first j (wallPt hl e t)) + ↑T.κ * (dir e t ^ j * dir e t * T.F first (j + 1) (wallPt hl e t) - dir e t ^ j * (dir e t)⁻¹ * T.F first (j - 1) (wallPt hl e t))
  push_cast; /-> ⊢ ↑j * (dir e t ^ j * (dir e t)⁻¹) * (dir e t * (-↑e * I)) * T.F first j (wallPt hl e t) + … = … -/ field_simp
end Trial

def part (c : ℕ) (z : ℂ) : ℝ := if c % 2 = 0 then z.re else z.im
def ladR (κ : ℝ) (e f : ℕ) : ℕ → ℕ → ℝ
  | 0, j => if j = f then 1 else 0
  | k + 1, j => (sg (j + k) * (e * j : ℕ) * ladR κ e f k j +
      κ * ((if j = 0 then 0 else if j = 1 then (1 + sg k) * ladR κ e f k 0 else ladR κ e f k (j - 1)) - ladR κ e f k (j + 1))) / (k + 1 : ℕ)
lemma ladR_zero {κ : ℝ} {e f : ℕ} (hf : f < 2) {k j : ℕ} (h : k + 1 < j) : ladR κ e f k j = 0 := by
  induction k generalizing j with
  --> h : 0 + 1 < j  ⊢ ladR κ e f 0 j = 0
  | zero => exact if_neg (by omega)
  --> ih : ∀ {j : ℕ}, k + 1 < j → ladR κ e f k j = 0;  h : k + 1 + 1 < j  ⊢ ladR κ e f (k + 1) j = 0
  | succ k ih => rw [ladR, if_neg (by omega), if_neg (by omega), ih (by omega), ih (by omega), ih (by omega)]; /-> ⊢ (sg (j + k) * ↑(e * j) * 0 + κ * (0 - 0)) / ↑(k + 1) = 0 -/ simp

namespace Trial
def tk (T : Trial) (first e f k : ℕ) (t : ℝ) : ℝ := ∑ j ∈ range (k + 2), ladR T.κ e f k j * part (j + k) (T.W first e j t)
variable {T : Trial}

lemma tk_deriv {first e f : ℕ} (he : e < 2) (hf : f < 2) {t : ℝ} (h : ∀ j, Rung T.κ (T.F first) j (wallPt hl e t)) (k : ℕ) :
    HasDerivAt (T.tk first e f k) ((k + 1) * T.tk first e f (k + 1) t) t := by
  let w : ℕ → ℝ := fun j => part (j + (k + 1)) (T.W first e j t)
  have d : ∀ j : ℕ, HasDerivAt (fun t => part (j + k) (T.W first e j t))
      (sg (j + k) * (e * j : ℕ) * w j + T.κ * if j = 0 then (1 + sg k) * w 1 else w (j + 1) - w (j - 1)) t := fun j => by
    --> j : ℕ
    --> ⊢ HasDerivAt (fun t => part (j + k) (T.W first e (↑j) t)) (sg (j + k) * ↑(e * j) * w j + T.κ * if j = 0 then (1 + sg k) * w 1 else w (j + 1) - w (j - 1)) t
    have d := W_deriv he (h j)
    --> d : HasDerivAt (T.W first e ↑j) (-I * ↑e * ↑↑j * T.W first e (↑j) t + ↑T.κ * (T.W first e (↑j + 1) t - T.W first e (↑j - 1) t)) t
    have r : (T.W first e 0 t).im = 0 := by simp [W, F_real]
    have n : T.W first e (-1) t = -conj (T.W first e 1 t) := by simp [W, F_neg, inv_eq_conj]
    rcases Nat.mod_two_eq_zero_or_one (j + k) with p | p <;> simp only [w, part, sg, p, if_true, one_ne_zero, if_false]
    --> p : (j + k) % 2 = 0  ⊢ (long)
    · refine (reCLM.hasFDerivAt.comp_hasDerivAt t d).congr_deriv ?_
      cases j with
      --> d : HasDerivAt (T.W first e ↑0) (-I * ↑e * ↑↑0 * T.W first e (↑0) t + ↑T.κ * (T.W first e (↑0 + 1) t - T.W first e (↑0 - 1) t)) t
      --> p : (0 + k) % 2 = 0  ⊢ (long)
      | zero => simp [n, show k % 2 = 0 by omega, show (1 + (k + 1)) % 2 = 0 by omega, add_mul]
      --> d : HasDerivAt (T.W first e ↑(j + 1)) (-I * ↑e * ↑↑(j + 1) * T.W first e (↑(j + 1)) t + ↑T.κ * (T.W first e (↑(j + 1) + 1) t - T.W first e (↑(j + 1) - 1) t)) t
      --> p : (j + 1 + k) % 2 = 0  ⊢ (long)
      | succ j => simp [show (j + 1 + (k + 1)) % 2 = 1 by omega, show (j + 1 + 1 + (k + 1)) % 2 = 0 by omega, show (j + (k + 1)) % 2 = 0 by omega]
    --> p : (j + k) % 2 = 1  ⊢ (long)
    · refine (imCLM.hasFDerivAt.comp_hasDerivAt t d).congr_deriv ?_
      cases j with
      --> d : HasDerivAt (T.W first e ↑0) (-I * ↑e * ↑↑0 * T.W first e (↑0) t + ↑T.κ * (T.W first e (↑0 + 1) t - T.W first e (↑0 - 1) t)) t
      --> p : (0 + k) % 2 = 1  ⊢ (long)
      | zero => simp [n, show k % 2 = 1 by omega]
      --> d : HasDerivAt (T.W first e ↑(j + 1)) (-I * ↑e * ↑↑(j + 1) * T.W first e (↑(j + 1)) t + ↑T.κ * (T.W first e (↑(j + 1) + 1) t - T.W first e (↑(j + 1) - 1) t)) t
      --> p : (j + 1 + k) % 2 = 1  ⊢ (long)
      | succ j => simp [show (j + 1 + (k + 1)) % 2 = 0 by omega, show (j + 1 + 1 + (k + 1)) % 2 = 1 by omega, show (j + (k + 1)) % 2 = 1 by omega]
  refine (HasDerivAt.fun_sum fun j _ => (d j).const_mul (ladR T.κ e f k j)).congr_deriv ?_
  --> ⊢ ∑ i ∈ range (k + 2), ladR T.κ e f k i * (sg (i + k) * ↑(e * i) * w i + T.κ * if i = 0 then (1 + sg k) * w 1 else w (i + 1) - w (i - 1)) = (↑k + 1) * T.tk first e f (k + 1) t
  show _ = (k + 1 : ℝ) * ∑ j ∈ range (k + 1 + 2), ladR T.κ e f (k + 1) j * w j
  --> ⊢ … = (↑k + 1) * ∑ j ∈ range (k + 1 + 2), ladR T.κ e f (k + 1) j * w j
  clear d; clear_value w
  have parts : ∀ n, (k + 1 : ℝ) * ∑ j ∈ range (n + 1 + 2), ladR T.κ e f (k + 1) j * w j =
      ∑ j ∈ range (n + 2), ladR T.κ e f k j * (sg (j + k) * (e * j : ℕ) * w j + T.κ * if j = 0 then (1 + sg k) * w 1 else w (j + 1) - w (j - 1)) +
      ladR T.κ e f k (n + 2) * (sg (n + 2 + k) * (e * (n + 2)) * w (n + 2) - T.κ * w (n + 1)) - T.κ * ladR T.κ e f k (n + 3) * w (n + 2) := fun n => by
    --> n : ℕ
    --> ⊢ (↑k + 1) * ∑ j ∈ range (n + 1 + 2), ladR T.κ e f (k + 1) j * w j = ∑ j ∈ range (n + 2), ladR T.κ e f k j * (sg (j + k) * ↑(e * j) * w j + T.κ * if j = 0 then (1 + sg k) * w 1 else w (j + 1) - w (j - 1)) + ladR T.κ e f k (n + 2) * (sg (n + 2 + k) * (↑e * (↑n + 2)) * w (n + 2) - T.κ * w (n + 1)) - T.κ * ladR T.κ e f k (n + 3) * w (n + 2)
    induction n with
    --> ⊢ (↑k + 1) * ∑ j ∈ range (0 + 1 + 2), ladR T.κ e f (k + 1) j * w j = ∑ j ∈ range (0 + 2), … + ladR T.κ e f k (0 + 2) * (sg (0 + 2 + k) * (↑e * (↑0 + 2)) * w (0 + 2) - T.κ * w (0 + 1)) - T.κ * ladR T.κ e f k (0 + 3) * w (0 + 2)
    | zero => simp [sum_range_succ, ladR]; field_simp; ring
    --> ih : (↑k + 1) * ∑ j ∈ range (n + 1 + 2), ladR T.κ e f (k + 1) j * w j = ∑ j ∈ range (n + 2), ladR T.κ e f k j * (sg (j + k) * ↑(e * j) * w j + T.κ * if j = 0 then (1 + sg k) * w 1 else w (j + 1) - w (j - 1)) + ladR T.κ e f k (n + 2) * (sg (n + 2 + k) * (↑e * (↑n + 2)) * w (n + 2) - T.κ * w (n + 1)) - T.κ * ladR T.κ e f k (n + 3) * w (n + 2)
    --> ⊢ (↑k + 1) * ∑ j ∈ range (n + 1 + 1 + 2), ladR T.κ e f (k + 1) j * w j = ∑ j ∈ range (n + 1 + 2), … + ladR T.κ e f k (n + 1 + 2) * (sg (n + 1 + 2 + k) * (↑e * (↑(n + 1) + 2)) * w (n + 1 + 2) - T.κ * w (n + 1 + 1)) - T.κ * ladR T.κ e f k (n + 1 + 3) * w (n + 1 + 2)
    | succ n ih => rw [sum_range_succ, mul_add, ih, sum_range_succ _ (n + 2)]; generalize (∑ j ∈ range (n + 2), _ : ℝ) = S; simp [ladR]; field_simp; /-> S : ℝ  ⊢ (long) -/ ring_nf
  rw [parts, ladR_zero hf (j := k + 2) (by omega), ladR_zero hf (j := k + 3) (by omega)]; /-> ⊢ … = ∑ j ∈ range (k + 2), ladR T.κ e f k j * (sg (j + k) * ↑(e * j) * w j + T.κ * if j = 0 then (1 + sg k) * w 1 else w (j + 1) - w (j - 1)) + 0 * (sg (k + 2 + k) * (↑e * (↑k + 2)) * w (k + 2) - T.κ * w (k + 1)) - T.κ * 0 * w (k + 2) -/ ring

lemma g_taylor (ok : T.Ok) {first e d : ℕ} (he : e < 2) (hd : d < 3) {c ρ M x : ℝ}
    (h : ∀ q < 4, first ≤ q → loc q (wallPt hl e c) ∈ slitPlane) (H : Holo (fun x => T.g first e d (c + ρ * x)) M) (N : ℕ) (hx : |x| < 1) :
    |T.g first e d (c + ρ * x) - ∑ k ∈ range N, ρ ^ k * (if d = 0 then 1 else if d = 1 then k + 1 else sg e * (2 * T.κ) : ℝ) *
      T.tk first e (d / 2) (k + d % 2) c * x ^ k| ≤ M * (|x| ^ N / (1 - |x|)) := by
  let f : ℕ → ℝ → ℝ := fun k x => ρ ^ k * (if d = 0 then 1 else if d = 1 then k + 1 else sg e * (2 * T.κ) : ℝ) * T.tk first e (d / 2) (k + d % 2) (c + ρ * x)
  have e0 : ∀ x, T.g first e d (c + ρ * x) = f 0 x := fun x => by
    --> hx : |x✝| < 1  ⊢ T.g first e d (c + ρ * x) = f 0 x
    simp only [f]
    --> ⊢ T.g first e d (c + ρ * x) = (ρ ^ 0 * if d = 0 then 1 else if d = 1 then ↑0 + 1 else sg e * (2 * T.κ)) * T.tk first e (d / 2) (0 + d % 2) (c + ρ * x)
    interval_cases d <;> simp [g, tk, sum_range_succ, ladR, part, -mul_eq_mul_right_iff]
    --> hd : 1 < 3;  H : Holo (fun x => ↑(T.g first e 1 (c + ρ * x))) M
    --> ⊢ 2 * T.κ * (T.W first e 1 (c + ρ * x)).re = T.κ * (1 + 1) * (T.W first e 1 (c + ρ * x)).re
    ring
  simp only [e0] at H ⊢
  --> H : Holo (fun x => ↑(f 0 x)) M  ⊢ |f 0 x - …| ≤ M * (|x| ^ N / (1 - |x|))
  have near : ∀ᶠ x in 𝓝 (0 : ℝ), ∀ q ∈ Ico first 4, loc q (wallPt hl e (c + ρ * x)) ∈ slitPlane := by
    refine (Filter.eventually_all_finset _).2 fun q hq => ?_
    --> q : ℕ;  hq : q ∈ Ico first 4  ⊢ ∀ᶠ (x : ℝ) in 𝓝 0, loc q (wallPt hl e (c + ρ * x)) ∈ slitPlane
    refine (isOpen_slitPlane.preimage (f := fun x => loc q (wallPt hl e (c + ρ * x))) ?_).mem_nhds (by simpa using h q (mem_Ico.1 hq).2 (mem_Ico.1 hq).1)
    --> ⊢ Continuous fun x => loc q (wallPt hl e (c + ρ * x))
    simp only [loc, locX, locY, wallPt, mk_eq_add_mul_I]; /-> ⊢ Continuous fun x => ↑((if q < 4 then hl else 0) + flipX q * if e = 0 then hl - (c + ρ * x) else hl + Real.sin (c + ρ * x)) + ↑((if q < 4 then hh else 0) + flipY q * if e = 0 then 1 else Real.cos (c + ρ * x)) * I -/ split_ifs <;> fun_prop
  refine le_of_eq_of_le (by simp [f]) (H.taylor (near.mono fun x hx k => ?_) N hx)
  --> hx✝ : |x✝| < 1;  hx : ∀ q ∈ Ico first 4, loc q (wallPt hl e (c + ρ * x)) ∈ slitPlane;  k : ℕ
  --> ⊢ HasDerivAt (f k) ((↑k + 1) * f (k + 1) x) x
  have := tk_deriv (f := d / 2) he (by omega) (rung ok fun q a b => hx q (mem_Ico.2 ⟨b, a⟩)) (k + d % 2)
  --> this : HasDerivAt (T.tk first e (d / 2) (k + d % 2)) ((↑(k + d % 2) + 1) * T.tk first e (d / 2) (k + d % 2 + 1) (c + ρ * x)) (c + ρ * x)
  refine ((this.comp x ((hasDerivAt_const_mul ρ).const_add c)).const_mul _).congr_deriv ?_
  --> ⊢ (ρ ^ k * if d = 0 then 1 else if d = 1 then ↑k + 1 else sg e * (2 * T.κ)) * ((↑(k + d % 2) + 1) * T.tk first e (d / 2) (k + d % 2 + 1) (c + ρ * x) * ρ) = (↑k + 1) * f (k + 1) x
  simp only [f]
  --> ⊢ … = (↑k + 1) * ((ρ ^ (k + 1) * if d = 0 then 1 else if d = 1 then ↑(k + 1) + 1 else sg e * (2 * T.κ)) * T.tk first e (d / 2) (k + 1 + d % 2) (c + ρ * x))
  interval_cases d <;> simp <;> ring
end Trial
end TrialFunctions

/-! ## Analytic continuation along the wall, and quadrature -/
noncomputable section Panels
open Finset Topology ComplexConjugate Numerics Complex

def locC (q e : ℕ) (t : ℂ) : ℂ :=
  if e = 0 then loc q (hl, 1) - flipX q * t else loc q (hl, 0) + I * flipY q * exp (-(flipX q * flipY q) * t * I)
lemma locC_real (q e : ℕ) (t : ℝ) : locC q e t = loc q (wallPt hl e t) := by
  by_cases he : e = 0 <;> rcases flipX_cases q with h | h <;> rcases flipY_cases q with k | k <;> apply Complex.ext <;>
    simp [locC, loc, locX, locY, wallPt, he, h, k, exp_re, exp_im] <;> ring
lemma locC_diff (q e : ℕ) : Differentiable ℂ (locC q e) := by unfold locC; /-> ⊢ Differentiable ℂ fun t => if e = 0 then loc q (hl, 1) - ↑(flipX q) * t else loc q (hl, 0) + I * ↑(flipY q) * cexp (-(↑(flipX q) * ↑(flipY q)) * t * I) -/ split_ifs <;> fun_prop
lemma exp_near (z : ℂ) : ‖exp z - 1‖ ≤ Real.exp ‖z‖ - 1 := by simpa using norm_exp_sub_sum_le_exp_norm_sub_sum z 1
lemma locC_near (q e : ℕ) {t : ℂ} {c ρ : ℝ} (h : ‖t - c‖ ≤ ρ) : ‖locC q e t - loc q (wallPt hl e c)‖ ≤ reach e ρ := by
  rw [← locC_real]; unfold locC reach
  --> ⊢ ‖(if e = 0 then loc q (hl, 1) - ↑(flipX q) * t else loc q (hl, 0) + I * ↑(flipY q) * cexp (-(↑(flipX q) * ↑(flipY q)) * t * I)) - if e = 0 then loc q (hl, 1) - ↑(flipX q) * ↑c else loc q (hl, 0) + I * ↑(flipY q) * cexp (-(↑(flipX q) * ↑(flipY q)) * ↑c * I)‖ ≤ if e = 0 then ρ else Real.exp ρ - 1
  split_ifs
  --> h✝ : e = 0  ⊢ ‖loc q (hl, 1) - ↑(flipX q) * t - (loc q (hl, 1) - ↑(flipX q) * ↑c)‖ ≤ ρ
  · simpa [← mul_sub, norm_sub_rev] using h
  --> h✝ : ¬e = 0  ⊢ ‖… - (loc q (hl, 0) + …)‖ ≤ Real.exp ρ - 1
  · refine le_of_eq_of_le (b := ‖exp (-(flipX q * flipY q) * (t - c) * I) - 1‖) ?_ ((exp_near _).trans (by simpa using h))
    --> ⊢ … = ‖cexp (-(↑(flipX q) * ↑(flipY q)) * (t - ↑c) * I) - 1‖
    rw [add_sub_add_left_eq_sub, ← mul_sub, show -(flipX q * flipY q) * t * I = -(flipX q * flipY q) * c * I + -(flipX q * flipY q) * (t - c) * I by ring,
      exp_add, ← mul_sub_one]
    --> ⊢ ‖I * ↑(flipY q) * (… * (… - 1))‖ = ‖cexp (-(↑(flipX q) * ↑(flipY q)) * (t - ↑c) * I) - 1‖
    simp [norm_exp]
lemma loc_im {q : ℕ} (hq : q < 4) (e : ℕ) (t : ℝ) : 0 ≤ (loc q (wallPt hl e t)).im := by
  rcases flipY_cases q with k | k <;> simp only [loc, locY, wallPt, hq, k] <;> split_ifs <;>
    linarith [hh_ge, Real.cos_le_one t, Real.neg_one_le_cos t]

lemma dir_holo {t : ℝ → ℝ} {c ρ : ℝ} (h : Holo (fun x => t x - c) ρ) (e : ℕ) : Holo (fun x => dir e (t x)) (Real.exp ρ) := by
  by_cases he : e = 0
  --> he : e = 0
  · exact (Holo.const (dir 0 0)).mono (by simp [dir, Numerics.slope, he]) (by simpa using h.nonneg)
  --> he : ¬e = 0
  · refine (h.comp (G := fun z => dir e c * exp (-z * I)) (by fun_prop) fun z hz => ?_).mono (fun x _ => ?_) le_rfl
    --> z : ℂ;  hz : ‖z‖ ≤ ρ  ⊢ ‖dir e c * cexp (-z * I)‖ ≤ Real.exp ρ
    · rw [norm_mul, norm_dir, one_mul]; /-> ⊢ ‖cexp (-z * I)‖ ≤ Real.exp ρ -/ exact (norm_exp_le_exp_norm _).trans (by simpa using hz)
    --> x : ℝ;  x✝ : |x| < 1  ⊢ dir e c * cexp (-(↑(t x) - ↑c) * I) = dir e (t x)
    · simp only [dir, Numerics.slope, he, if_false, ← exp_add]; push_cast; /-> ⊢ cexp (-↑c * I + -(↑(t x) - ↑c) * I) = cexp (-↑(t x) * I) -/ ring_nf

namespace Trial
variable (T : Trial)
def M (q e : ℕ) (c ρ turn : ℝ) : ℝ := (T.X (q / 4)).maj (T.κ * (away q e c + reach e ρ)) turn
def Src (q e : ℕ) (t : ℝ → ℝ) (M : ℝ) : Prop :=
  ∀ j : ℕ, j < 3 → Holo (fun x => (T.X (q / 4)).U (1 - j) (T.κ * loc q (wallPt hl e (t x)))) M
def bound (first e : ℕ) (c ρ turn : ℝ) : ℝ :=
  (1 + 2 * T.κ) * (Real.exp ρ * ∑ q ∈ range 5, if q < first then 0 else 2 * T.M q e c ρ (if q = 0 then turn else 0))
def density (e : ℕ) (c ρ turn : ℝ) : ℝ := (1 + |c| + ρ + hl * Real.exp ρ) * T.bound 0 e c ρ turn ^ 2
def den (w a b e : ℕ) (t : ℝ) : ℝ := arm hl e w t * (T.g 0 e a t * T.g 0 e b t)
variable {T}

lemma size_ok (ok : T.Ok) (q e : ℕ) {t : ℂ} {c ρ : ℝ} (h : ‖t - c‖ ≤ ρ) : ‖T.κ * locC q e t‖ ≤ T.κ * (away q e c + reach e ρ) := by
  rw [away_eq]
  --> ⊢ ‖↑T.κ * locC q e t‖ ≤ T.κ * (‖loc q (wallPt hl e c)‖ + reach e ρ)
  exact norm_mul_le_of_le (by simp [abs_of_pos ok.pos]) ((norm_le_insert' _ _).trans (add_le_add le_rfl (locC_near q e h)))

lemma src_const (ok : T.Ok) {q : ℕ} (hq : q < 5) (e : ℕ) {t c ρ : ℝ} (h : ‖(t : ℂ) - c‖ ≤ ρ) : T.Src q e (fun _ => t) (T.M q e c ρ 0) :=
  Expn.holo (ok.ok _ (by omega)) le_rfl (fun _ => T.κ * locC q e t) (fun _ => log (T.κ * locC q e t))
    (fun _ _ => ⟨by fun_prop, differentiableAt_const _, size_ok ok q e h, Expn.log_ok (size_ok ok q e h)⟩) (by simp [locC_real])

lemma src_far (ok : T.Ok) {q e : ℕ} (hq : q < 5) {t : ℝ → ℝ} {c ρ turn : ℝ} (h : Holo (fun x => t x - c) ρ) (ht : 0 ≤ turn)
    (far : (T.X (q / 4)).cols ≤ 1 ∨ reach e ρ < away q e c) : T.Src q e t (T.M q e c ρ turn) := by
  obtain ⟨P, hP, eP⟩ := h
  --> P : ℂ → ℂ;  hP : ∀ (z : ℂ), ‖z‖ < 1 → DifferentiableAt ℂ P z ∧ ‖P z‖ ≤ ρ
  --> eP : ∀ (x : ℝ), |x| < 1 → P ↑x = (fun x => ↑(t x) - ↑c) x
  have b : ∀ z : ℂ, ‖z‖ < 1 → ‖P z + c - c‖ ≤ ρ := fun z hz => by simpa using (hP z hz).2
  have d : ∀ z : ℂ, ‖z‖ < 1 → DifferentiableAt ℂ (fun z => T.κ * locC q e (P z + c)) z := fun z hz =>
    ((locC_diff q e _).comp z ((hP z hz).1.add_const _)).const_mul _
  have r : ∀ x : ℝ, |x| < 1 → T.κ * locC q e (P x + c) = T.κ * loc q (wallPt hl e (t x)) := fun x hx => by simp [eP x hx, locC_real]
  by_cases plain : (T.X (q / 4)).cols ≤ 1
  --> plain : (T.X (q / 4)).cols ≤ 1
  · refine Expn.holo (ok.ok _ (by omega)) ht _ (fun _ => 0) (fun z hz => ⟨d z hz, by fun_prop, size_ok ok q e (b z hz), ?_⟩) fun x hx => ⟨r x hx, .inl plain⟩
    --> z : ℂ;  hz : ‖z‖ < 1
    --> ⊢ ‖↑T.κ * locC q e (P z + ↑c)‖ * ‖0‖ ≤ T.κ * (away q e c + reach e ρ) * (1 / (T.κ * (away q e c + reach e ρ)) + T.κ * (away q e c + reach e ρ) + (turn + 7))
    have := (norm_nonneg _).trans (size_ok ok q e (b z hz))
    --> this : 0 ≤ T.κ * (away q e c + reach e ρ)
    rw [norm_zero, mul_zero]; /-> ⊢ 0 ≤ T.κ * (away q e c + reach e ρ) * (1 / (T.κ * (away q e c + reach e ρ)) + T.κ * (away q e c + reach e ρ) + (turn + 7)) -/ positivity
  --> plain : ¬(T.X (q / 4)).cols ≤ 1
  have q4 : q < 4 := by by_contra h; /-> h : ¬q < 4  ⊢ False -/ exact plain (by rw [show q = 4 by omega]; exact ok.plain)
  have im : ∀ t, 0 ≤ (T.κ * loc q (wallPt hl e t)).im := fun t => by simpa [ok.pos] using loc_im q4 e t
  obtain ⟨L, hL⟩ := exists_log (im c) fun z hz => ⟨d z hz, by
    --> z : ℂ;  hz : ‖z‖ < 1
    --> ⊢ ‖↑T.κ * locC q e (P z + ↑c) - ↑T.κ * loc q (wallPt hl e c)‖ < ‖↑T.κ * loc q (wallPt hl e c)‖
    rw [← mul_sub, norm_mul, norm_mul, ← away_eq]
    --> ⊢ ‖↑T.κ‖ * ‖locC q e (P z + ↑c) - loc q (wallPt hl e c)‖ < ‖↑T.κ‖ * away q e c
    exact mul_lt_mul_of_pos_left ((locC_near q e (b z hz)).trans_lt (far.resolve_left plain)) (by simp [ok.pos.ne'])⟩
  --> L : ℂ → ℂ
  --> hL : ∀ (z : ℂ), ‖z‖ < 1 → DifferentiableAt ℂ L z ∧ cexp (L z) = ↑T.κ * locC q e (P z + ↑c) ∧ |(L z).im| ≤ 7 ∧ (0 ≤ (↑T.κ * locC q e (P z + ↑c)).im → L z = log (↑T.κ * locC q e (P z + ↑c)))
  refine Expn.holo (ok.ok _ (by omega)) ht _ L (fun z hz => ⟨d z hz, (hL z hz).1, size_ok ok q e (b z hz), ?_⟩) fun x hx => ⟨r x hx, .inr ?_⟩
  --> z : ℂ;  hz : ‖z‖ < 1
  --> ⊢ ‖↑T.κ * locC q e (P z + ↑c)‖ * ‖L z‖ ≤ T.κ * (away q e c + reach e ρ) * (1 / (T.κ * (away q e c + reach e ρ)) + T.κ * (away q e c + reach e ρ) + (turn + 7))
  · have := size_ok ok q e (b z hz)
    --> this : ‖↑T.κ * locC q e (P z + ↑c)‖ ≤ T.κ * (away q e c + reach e ρ)
    rw [← (hL z hz).2.1] at this ⊢
    --> this : ‖cexp (L z)‖ ≤ T.κ * (away q e c + reach e ρ)  ⊢ ‖cexp (L z)‖ * ‖L z‖ ≤ …
    exact log_size this (by linarith [(hL z hz).2.2.1])
  --> x : ℝ;  hx : |x| < 1  ⊢ L ↑x = log (↑T.κ * loc q (wallPt hl e (t x)))
  · have := (hL x (by simpa using hx)).2.2.2
    --> this : 0 ≤ (↑T.κ * locC q e (P ↑x + ↑c)).im → L ↑x = log (↑T.κ * locC q e (P ↑x + ↑c))
    rw [r x hx] at this
    --> this : 0 ≤ (↑T.κ * loc q (wallPt hl e (t x))).im → L ↑x = log (↑T.κ * loc q (wallPt hl e (t x)))
    exact this (im _)

lemma src_near (ok : T.Ok) {e : ℕ} {t : ℝ → ℝ} {ρ turn : ℝ} (ℓ : ℂ → ℂ) (h1 : hh = 1) (small : e = 0 ∨ ρ < 1)
    (h : ∀ z : ℂ, ‖z‖ < 1 → DifferentiableAt ℂ ℓ z ∧ ‖exp (ℓ z)‖ ≤ ρ ∧ |(ℓ z).im| ≤ turn)
    (r : ∀ x : ℝ, |x| < 1 → 0 < t x ∧ ℓ x = Real.log (t x)) : T.Src 0 e t (T.M 0 e 0 ρ turn) := by
  have k0 : (T.κ : ℂ) ≠ 0 := by simp [ok.pos.ne']
  have d : ∀ z : ℂ, ‖z‖ < 1 → DifferentiableAt ℂ (fun z => T.κ * locC 0 e (exp (ℓ z))) z := fun z hz =>
    ((locC_diff 0 e _).comp z (h z hz).1.cexp).const_mul _
  obtain ⟨L, hL⟩ := exists_log (Z := fun z => T.κ * locC 0 e (exp (ℓ z)) / exp (ℓ z)) (c := if e = 0 then T.κ else -T.κ) (by split_ifs <;> simp)
    fun z hz => ⟨(d z hz).div (h z hz).1.cexp (exp_ne_zero _), by
      --> z : ℂ;  hz : ‖z‖ < 1
      --> ⊢ ‖↑T.κ * locC 0 e (cexp (ℓ z)) / cexp (ℓ z) - if e = 0 then ↑T.κ else -↑T.κ‖ < ‖if e = 0 then ↑T.κ else -↑T.κ‖
      have n0 := exp_ne_zero (ℓ z)
      --> n0 : cexp (ℓ z) ≠ 0
      have b := (h z hz).2.1
      --> b : ‖cexp (ℓ z)‖ ≤ ρ
      generalize exp (ℓ z) = w at *
      --> w : ℂ;  n0 : w ≠ 0;  b : ‖w‖ ≤ ρ
      --> ⊢ ‖↑T.κ * locC 0 e w / w - if e = 0 then ↑T.κ else -↑T.κ‖ < ‖if e = 0 then ↑T.κ else -↑T.κ‖
      have l1 : loc 0 (hl, 1) = 0 := by simp [Complex.ext_iff, loc, locX, locY, flipX, flipY, h1]
      have l0 : loc 0 (hl, 0) = I := by simp [Complex.ext_iff, loc, locX, locY, flipX, flipY, h1]
      by_cases he : e = 0
      --> he : e = 0
      · simp [locC, he, l1, flipX, n0, ok.pos.ne']
      --> he : ¬e = 0
      have b := b.trans_lt (small.resolve_left he)
      --> b : ‖w‖ < 1
      have : T.κ * locC 0 e w / w - -T.κ = -T.κ * (I * (exp (-w * I) - 1 - -w * I) / w) := by
        simp [locC, he, l0, flipX, flipY]; field_simp; ring_nf; /-> ⊢ I - I * cexp (-(I * w)) + w = I - I * cexp (-(I * w)) - I ^ 2 * w -/ simp
      rw [if_neg he, this, norm_mul]
      --> ⊢ ‖-↑T.κ‖ * ‖I * (cexp (-w * I) - 1 - -w * I) / w‖ < ‖-↑T.κ‖
      refine mul_lt_of_lt_one_right (by simp [ok.pos.ne']) ?_
      --> ⊢ ‖I * (cexp (-w * I) - 1 - -w * I) / w‖ < 1
      have p := norm_pos_iff.2 n0
      --> p : 0 < ‖w‖
      rw [norm_div, norm_mul, norm_I, one_mul, div_lt_one p]
      --> ⊢ ‖cexp (-w * I) - 1 - -w * I‖ < ‖w‖
      refine (norm_exp_sub_one_sub_id_le (by simpa using b.le)).trans_lt ?_
      --> ⊢ ‖-w * I‖ ^ 2 < ‖w‖
      simp; /-> ⊢ ‖w‖ ^ 2 < ‖w‖ -/ nlinarith⟩
  --> L : ℂ → ℂ
  --> hL : ∀ (z : ℂ), ‖z‖ < 1 → DifferentiableAt ℂ L z ∧ cexp (L z) = ↑T.κ * locC 0 e (cexp (ℓ z)) / cexp (ℓ z) ∧ |(L z).im| ≤ 7 ∧ (0 ≤ (↑T.κ * locC 0 e (cexp (ℓ z)) / cexp (ℓ z)).im → L z = log (↑T.κ * locC 0 e (cexp (ℓ z)) / cexp (ℓ z)))
  refine Expn.holo (ok.ok _ (by omega)) ((abs_nonneg _).trans (h 0 (by simp)).2.2) _ (fun z => ℓ z + L z)
    (fun z hz => ⟨d z hz, (h z hz).1.add (hL z hz).1, ?_⟩) fun x hx => ?_
  --> z : ℂ;  hz : ‖z‖ < 1
  --> ⊢ ‖↑T.κ * locC 0 e (cexp (ℓ z))‖ ≤ T.κ * (away 0 e 0 + reach e ρ) ∧ ‖↑T.κ * locC 0 e (cexp (ℓ z))‖ * ‖ℓ z + L z‖ ≤ T.κ * (away 0 e 0 + reach e ρ) * (1 / (T.κ * (away 0 e 0 + reach e ρ)) + T.κ * (away 0 e 0 + reach e ρ) + (turn + 7))
  · have s := size_ok ok 0 e (t := exp (ℓ z)) (c := 0) (ρ := ρ) (by simpa using (h z hz).2.1)
    --> s : ‖↑T.κ * locC 0 e (cexp (ℓ z))‖ ≤ T.κ * (away 0 e 0 + reach e ρ)
    have : T.κ * locC 0 e (exp (ℓ z)) = exp (ℓ z + L z) := by rw [exp_add, (hL z hz).2.1, mul_div_cancel₀ _ (exp_ne_zero _)]
    rw [this] at s ⊢
    --> s : ‖cexp (ℓ z + L z)‖ ≤ T.κ * (away 0 e 0 + reach e ρ)
    --> ⊢ ‖cexp (ℓ z + L z)‖ ≤ T.κ * (away 0 e 0 + reach e ρ) ∧ ‖cexp (ℓ z + L z)‖ * ‖ℓ z + L z‖ ≤ …
    exact ⟨s, log_size s ((abs_add_le _ _).trans (add_le_add (h z hz).2.2 (hL z hz).2.2.1))⟩
  --> x : ℝ;  hx : |x| < 1
  --> ⊢ ↑T.κ * locC 0 e (cexp (ℓ ↑x)) = ↑T.κ * loc 0 (wallPt hl e (t x)) ∧ ((T.X (0 / 4)).cols ≤ 1 ∨ ℓ ↑x + L ↑x = log (↑T.κ * loc 0 (wallPt hl e (t x))))
  · obtain ⟨p, l⟩ := r x hx
    --> p : 0 < t x;  l : ℓ ↑x = ↑(Real.log (t x))
    obtain ⟨-, a, -, b⟩ := hL x (by simpa using hx)
    --> a : cexp (L ↑x) = ↑T.κ * locC 0 e (cexp (ℓ ↑x)) / cexp (ℓ ↑x)
    --> b : 0 ≤ (↑T.κ * locC 0 e (cexp (ℓ ↑x)) / cexp (ℓ ↑x)).im → L ↑x = log (↑T.κ * locC 0 e (cexp (ℓ ↑x)) / cexp (ℓ ↑x))
    simp only [l, ← ofReal_exp, Real.exp_log p, locC_real, true_and] at a b ⊢
    --> a : cexp (L ↑x) = ↑T.κ * loc 0 (wallPt hl e (t x)) / ↑(t x)
    --> b : 0 ≤ (↑T.κ * loc 0 (wallPt hl e (t x)) / ↑(t x)).im → L ↑x = log (↑T.κ * loc 0 (wallPt hl e (t x)) / ↑(t x))
    --> ⊢ (T.X (0 / 4)).cols ≤ 1 ∨ ↑(Real.log (t x)) + L ↑x = log (↑T.κ * loc 0 (wallPt hl e (t x)))
    right
    --> ⊢ ↑(Real.log (t x)) + L ↑x = log (↑T.κ * loc 0 (wallPt hl e (t x)))
    rw [b (by rw [div_ofReal_im, im_ofReal_mul]; /-> ⊢ 0 ≤ T.κ * (loc 0 (wallPt hl e (t x))).im / t x -/ exact div_nonneg (mul_nonneg ok.pos.le (loc_im (by omega) _ _)) p.le),
      ← log_ofReal_mul p (a ▸ exp_ne_zero _), mul_div_cancel₀ _ (by simp [p.ne'])]

lemma g_holo (ok : T.Ok) {first e : ℕ} {t : ℝ → ℝ} {c ρ turn : ℝ} (h : Holo (fun x => t x - c) ρ)
    (s : ∀ q < 5, first ≤ q → T.Src q e t (T.M q e c ρ (if q = 0 then turn else 0))) (d : ℕ) :
    Holo (fun x => T.g first e d (t x)) (T.bound first e c ρ turn) := by
  have f : ∀ j : ℕ, j < 2 → Holo (fun x => T.F first j (wallPt hl e (t x)))
      (∑ q ∈ range 5, if q < first then 0 else 2 * T.M q e c ρ (if q = 0 then turn else 0)) := fun j hj => Holo.sum fun q hq => by
    --> j : ℕ;  hj : j < 2;  q : ℕ;  hq : q < 5
    --> ⊢ Holo (fun x => if q < first then 0 else T.Y q (↑j) (wallPt hl e (t x))) (if q < first then 0 else 2 * T.M q e c ρ (if q = 0 then turn else 0))
    by_cases k : q < first <;> simp only [k, if_true, if_false]
    --> k : q < first  ⊢ Holo (fun x => 0) 0
    · simpa using Holo.const 0
    --> k : ¬q < first
    --> ⊢ Holo (fun x => T.Y q (↑j) (wallPt hl e (t x))) (2 * T.M q e c ρ (if q = 0 then turn else 0))
    have a := s q hq (by omega) (1 - j) (by omega)
    --> a : Holo (fun x => (T.X (q / 4)).U (1 - ↑(1 - j)) (↑T.κ * loc q (wallPt hl e (t x)))) (T.M q e c ρ (if q = 0 then turn else 0))
    have b := s q hq (by omega) (1 + j) (by omega)
    --> b : Holo (fun x => (T.X (q / 4)).U (1 - ↑(1 + j)) (↑T.κ * loc q (wallPt hl e (t x)))) (T.M q e c ρ (if q = 0 then turn else 0))
    rw [show (1 - (1 - j : ℕ) : ℤ) = j by omega] at a
    --> a : Holo (fun x => (T.X (q / 4)).U (↑j) (↑T.κ * loc q (wallPt hl e (t x)))) …
    rw [show (1 - (1 + j : ℕ) : ℤ) = -j by omega] at b
    --> b : Holo (fun x => (T.X (q / 4)).U (-↑j) (↑T.κ * loc q (wallPt hl e (t x)))) …
    have v : Holo (fun x => T.V q j (T.κ * loc q (wallPt hl e (t x)))) _ :=
      (Holo.const _).mul (((Holo.const _).mul a).add ((Holo.const _).mul ((Holo.const _).mul b).star))
    --> v : Holo (fun x => T.V q (↑j) (↑T.κ * loc q (wallPt hl e (t x)))) (‖2⁻¹‖ * (‖T.ph q‖ * T.M q e c ρ (if q = 0 then turn else 0) + ‖(-1) ^ ↑j‖ * (‖T.ph q‖ * T.M q e c ρ (if q = 0 then turn else 0))))
    refine ((Holo.const (T.sign q * flipX q ^ j : ℝ)).mul (v.re.add (v.im.mul (.const (flipX q * flipY q * I))))).mono (fun x _ => ?_) (le_of_eq ?_)
    --> x : ℝ;  x✝ : |x| < 1
    --> ⊢ ↑(T.sign q * flipX q ^ j) * (↑(T.V q (↑j) (↑T.κ * loc q (wallPt hl e (t x)))).re + ↑(T.V q (↑j) (↑T.κ * loc q (wallPt hl e (t x)))).im * (↑(flipX q) * ↑(flipY q) * I)) = T.Y q (↑j) (wallPt hl e (t x))
    · simp only [Y, mir, mk_eq_add_mul_I, zpow_natCast]; push_cast; /-> ⊢ ↑(T.sign q) * ↑(flipX q) ^ j * … = ↑(T.sign q) * ↑(flipX q) ^ j * (↑(T.V q (↑j) (↑T.κ * loc q (wallPt hl e (t x)))).re + ↑(flipX q) * ↑(flipY q) * ↑(T.V q (↑j) (↑T.κ * loc q (wallPt hl e (t x)))).im * I) -/ ring
    --> ⊢ ‖↑(T.sign q * flipX q ^ j)‖ * (‖2⁻¹‖ * (‖T.ph q‖ * … + ‖(-1) ^ ↑j‖ * (‖T.ph q‖ * T.M q e c ρ (if q = 0 then turn else 0))) + ‖2⁻¹‖ * (‖T.ph q‖ * T.M q e c ρ (if q = 0 then turn else 0) + ‖(-1) ^ ↑j‖ * (‖T.ph q‖ * T.M q e c ρ (if q = 0 then turn else 0))) * ‖↑(flipX q) * ↑(flipY q) * I‖) = 2 * T.M q e c ρ (if q = 0 then turn else 0)
    · simp; /-> ⊢ 2⁻¹ * (… + …) + 2⁻¹ * (… + …) = … -/ ring
  have w := (dir_holo h e).mul (f 1 (by omega))
  --> w : Holo (fun x => dir e (t x) * T.F first (↑1) (wallPt hl e (t x))) (Real.exp ρ * ∑ q ∈ range 5, if q < first then 0 else 2 * T.M q e c ρ (if q = 0 then turn else 0))
  have w0 := w.nonneg
  --> w0 : 0 ≤ Real.exp ρ * ∑ q ∈ range 5, if q < first then 0 else 2 * T.M q e c ρ (if q = 0 then turn else 0)
  have k := ok.pos
  --> k : 0 < T.κ
  unfold g bound
  --> ⊢ Holo (fun x => ↑(if d = 0 then (T.W first e 0 (t x)).re else if d = 1 then 2 * T.κ * (T.W first e 1 (t x)).re else sg e * (2 * T.κ) * (T.W first e 1 (t x)).im)) ((1 + 2 * T.κ) * (Real.exp ρ * ∑ q ∈ range 5, if q < first then 0 else 2 * T.M q e c ρ (if q = 0 then turn else 0)))
  split_ifs
  --> h✝ : d = 0  ⊢ Holo (fun x => ↑(T.W first e 0 (t x)).re) …
  · refine (f 0 (by omega)).re.mono (by simp [W]) ?_
    --> ⊢ (∑ q ∈ range 5, …) ≤ (1 + 2 * T.κ) * (Real.exp ρ * ∑ q ∈ range 5, if q < first then 0 else 2 * T.M q e c ρ (if q = 0 then turn else 0))
    exact (le_mul_of_one_le_left (f 0 (by omega)).nonneg (Real.one_le_exp h.nonneg)).trans (le_mul_of_one_le_left w0 (by linarith))
  --> h✝¹ : ¬d = 0;  h✝ : d = 1  ⊢ Holo (fun x => ↑(2 * T.κ * (T.W first e 1 (t x)).re)) …
  · exact ((Holo.const (2 * T.κ)).mul w.re).mono (by simp [W]) (mul_le_mul_of_nonneg_right (by simp [abs_of_pos k]) w0)
  --> h✝¹ : ¬d = 0;  h✝ : ¬d = 1  ⊢ Holo (fun x => ↑(sg e * (2 * T.κ) * (T.W first e 1 (t x)).im)) …
  · exact ((Holo.const (sg e * (2 * T.κ))).mul w.im).mono (by simp [W]) (mul_le_mul_of_nonneg_right (by simp [abs_of_pos k]) w0)

lemma den_holo (ok : T.Ok) {e : ℕ} {t : ℝ → ℝ} {c ρ turn : ℝ} (h : Holo (fun x => t x - c) ρ)
    (s : ∀ q < 5, T.Src q e t (T.M q e c ρ (if q = 0 then turn else 0))) (w a b : ℕ) :
    Holo (fun x => T.den w a b e (t x)) (T.density e c ρ turn) := by
  have g := g_holo ok (first := 0) h fun q hq _ => s q hq
  --> g : ∀ (d : ℕ), Holo (fun x => ↑(T.g 0 e d (t x))) (T.bound 0 e c ρ turn)
  have r := h.nonneg
  --> r : 0 ≤ ρ
  have l := mul_nonneg hl_pos (Real.exp_pos ρ).le
  --> l : 0 ≤ hl * Real.exp ρ
  have c0 := abs_nonneg c
  --> c0 : 0 ≤ |c|
  have d := (Holo.const hl).mul (dir_holo h e)
  --> d : Holo (fun x => ↑hl * dir e (t x)) (‖↑hl‖ * Real.exp ρ)
  rw [norm_real, Real.norm_of_nonneg hl_pos] at d
  --> d : Holo (fun x => ↑hl * dir e (t x)) (hl * Real.exp ρ)
  have : Holo (fun x => arm hl e w (t x)) (1 + |c| + ρ + hl * Real.exp ρ) := by
    unfold arm
    --> ⊢ Holo (fun x => ↑(if w = 0 then 1 else if w = 1 then 1 + hl * nX e (t x) else if e = 0 then t x - hl else hl * Real.cos (t x))) (1 + |c| + ρ + hl * Real.exp ρ)
    split_ifs with _ _ he
    --> _ : w = 0  ⊢ Holo (fun x => ↑1) (1 + |c| + ρ + hl * Real.exp ρ)
    · exact (Holo.const 1).mono (by simp) (by simp; /-> ⊢ 1 ≤ 1 + |c| + ρ + hl * Real.exp ρ -/ linarith)
    --> _✝ : ¬w = 0;  _ : w = 1  ⊢ Holo (fun x => ↑(1 + hl * nX e (t x))) (1 + |c| + ρ + hl * Real.exp ρ)
    · exact ((Holo.const 1).add d.star.im).mono (fun x _ => by by_cases he : e = 0 <;> simp [dir_eq, nX, he]) (by simp; /-> ⊢ 1 ≤ 1 + |c| + ρ -/ linarith)
    --> _✝ : ¬w = 0;  _ : ¬w = 1;  he : e = 0  ⊢ Holo (fun x => ↑(t x - hl)) (1 + |c| + ρ + hl * Real.exp ρ)
    · exact ((h.add (.const c)).add d.re).mono (by simp [dir_eq, he, ← sub_eq_add_neg]) (by simp; /-> ⊢ ρ + |c| ≤ 1 + |c| + ρ -/ linarith)
    --> _✝ : ¬w = 0;  _ : ¬w = 1;  he : ¬e = 0
    --> ⊢ Holo (fun x => ↑(hl * Real.cos (t x))) (1 + |c| + ρ + hl * Real.exp ρ)
    · exact d.re.mono (by simp [dir_eq, he]) (by linarith)
  exact (this.mul ((g a).mul (g b))).mono (by simp [den]) (by rw [density, sq])
end Trial

def RuleOk (r : ℕ) : Prop := 0 < ruleA r ∧ ruleA r < 1 ∧ ∀ k < ruleHalf r, |ruleX r k| ≤ ruleA r

lemma rule_sound {r : ℕ} (ok : RuleOk r) {f φ φ' : ℝ → ℝ} {M D : ℝ} (hf : Holo (fun x => f (φ x)) M) (hD : Holo (fun x => φ' x) D)
    (d : ∀ x, |x| < 1 → HasDerivAt φ (φ' x) x ∧ 0 ≤ φ' x) :
    |(∫ t in φ (-ruleA r)..φ (ruleA r), f t) - ∑ k ∈ range (2 * ruleHalf r),
      ruleW r (k / 2) * φ' (sg k * ruleX r (k / 2)) * f (φ (sg k * ruleX r (k / 2)))| ≤ M * D * ruleErr r := by
  obtain ⟨a0, a1, hx⟩ := ok
  --> a0 : 0 < ruleA r;  a1 : ruleA r < 1;  hx : ∀ k < ruleHalf r, |ruleX r k| ≤ ruleA r
  have d' := fun x (hx : x ∈ Set.uIcc (-ruleA r) (ruleA r)) => d x ((abs_of_uIcc a0.le hx).trans_lt a1)
  --> d' : ∀ x ∈ Set.uIcc (-ruleA r) (ruleA r), HasDerivAt φ (φ' x) x ∧ 0 ≤ φ' x
  rw [← intervalIntegral.integral_comp_mul_deriv_of_deriv_nonneg (f' := φ') (fun x hx => (d' x hx).1.continuousAt.continuousWithinAt)
    (fun x hx => (d' x (Set.Ioo_subset_Icc_self hx)).1) fun x hx => (d' x (Set.Ioo_subset_Icc_self hx)).2]
  --> ⊢ |(∫ (x : ℝ) in -ruleA r..ruleA r, (f ∘ φ) x * φ' x) - …| ≤ M * D * ruleErr r
  have pair : ∀ (F : ℕ → ℕ → ℝ) n, ∑ k ∈ range (2 * n), F (k % 2) (k / 2) = ∑ k ∈ range n, (F 0 k + F 1 k) := fun F n => by
    --> F : ℕ → ℕ → ℝ;  n : ℕ  ⊢ ∑ k ∈ range (2 * n), F (k % 2) (k / 2) = ∑ k ∈ range n, (F 0 k + F 1 k)
    rw [sum_blocks]; refine sum_congr rfl fun k _ => ?_
    --> k : ℕ;  x✝ : k ∈ range n  ⊢ ∑ r ∈ range 2, F ((2 * k + r) % 2) ((2 * k + r) / 2) = F 0 k + F 1 k
    simp [sum_range_succ, show (2 * k + 1) / 2 = k by omega]
  have := Holo.quadrature (f := fun x => f (φ x) * φ' x) ((hf.mul hD).mono (by simp) le_rfl) a0 a1 (2 * ruleHalf r) (2 * (ruleRoot r * ruleRoot r))
    (fun k => sg k * ruleX r (k / 2)) (fun k => ruleW r (k / 2)) fun k hk => by simpa using hx (k / 2) (by omega)
  refine le_of_eq_of_le ?_ (this.trans_eq ?_)
  --> ⊢ … = |(∫ (t : ℝ) in -ruleA r..ruleA r, f (φ t) * φ' t) - ∑ k ∈ range (2 * ruleHalf r), ruleW r (k / 2) * (f (φ (sg k * ruleX r (k / 2))) * φ' (sg k * ruleX r (k / 2)))|
  · congr 2; /-> ⊢ ∑ k ∈ range (2 * ruleHalf r), ruleW r (k / 2) * φ' (sg k * ruleX r (k / 2)) * f (φ (sg k * ruleX r (k / 2))) = ∑ k ∈ range (2 * ruleHalf r), ruleW r (k / 2) * (f (φ (sg k * ruleX r (k / 2))) * φ' (sg k * ruleX r (k / 2))) -/ exact sum_congr rfl fun k _ => by ring
  --> ⊢ M * D * (∑ j ∈ range (2 * (ruleRoot r * ruleRoot r)), |(∫ (t : ℝ) in -ruleA r..ruleA r, t ^ j) - ∑ k ∈ range (2 * ruleHalf r), ruleW r (k / 2) * (sg k * ruleX r (k / 2)) ^ j| + (2 + ∑ k ∈ range (2 * ruleHalf r), |ruleW r (k / 2)|) * (ruleA r ^ (2 * (ruleRoot r * ruleRoot r)) / (1 - ruleA r))) = M * D * ruleErr r
  have m : ∀ j, ∑ k ∈ range (2 * ruleHalf r), ruleW r (k / 2) * (sg k * ruleX r (k / 2)) ^ j =
      ∑ k ∈ range (ruleHalf r), (ruleW r k * ruleX r k ^ j + ruleW r k * (-ruleX r k) ^ j) := fun j =>
    (pair (fun s k => ruleW r k * ((if s = 0 then 1 else -1) * ruleX r k) ^ j) _).trans (by simp)
  rw [ruleErr, pair fun _ k => |ruleW r k|, sum_add_distrib, ← two_mul]
  --> ⊢ M * D * (… + (2 + 2 * ∑ x ∈ range (ruleHalf r), |ruleW r x|) * …) = M * D * (momentErr r + (2 + 2 * ∑ k ∈ range (ruleHalf r), |ruleW r k|) * (ruleA r ^ (2 * (ruleRoot r * ruleRoot r)) / (1 - ruleA r)))
  congr 2
  --> ⊢ … = momentErr r
  simp only [m, momentErr, chop_eq, integral_pow]
  --> ⊢ ∑ x ∈ …, |(ruleA r ^ (x + 1) - (-ruleA r) ^ (x + 1)) / (↑x + 1) - ∑ k ∈ range (ruleHalf r), (ruleW r k * ruleX r k ^ x + ruleW r k * (-ruleX r k) ^ x)| = ∑ x ∈ range (ruleRoot r), ∑ x_1 ∈ range (ruleRoot r), 2 * |ruleA r ^ (2 * (ruleRoot r * x + x_1) + 1) / ↑(2 * (ruleRoot r * x + x_1) + 1) - ∑ x_2 ∈ range (ruleHalf r), ruleW r x_2 * ruleX r x_2 ^ (2 * (ruleRoot r * x)) * ruleX r x_2 ^ (2 * x_1)|
  rw [sum_blocks, sum_blocks]
  --> ⊢ ∑ b ∈ range (ruleRoot r), ∑ r_1 ∈ range (ruleRoot r), ∑ r_2 ∈ range 2, |(ruleA r ^ (2 * (ruleRoot r * b + r_1) + r_2 + 1) - (-ruleA r) ^ (2 * (ruleRoot r * b + r_1) + r_2 + 1)) / (↑(2 * (ruleRoot r * b + r_1) + r_2) + 1) - ∑ k ∈ range (ruleHalf r), (ruleW r k * ruleX r k ^ (2 * (ruleRoot r * b + r_1) + r_2) + ruleW r k * (-ruleX r k) ^ (2 * (ruleRoot r * b + r_1) + r_2))| = …
  refine sum_congr rfl fun b _ => sum_congr rfl fun n _ => ?_
  --> b : ℕ;  x✝¹ : b ∈ range (ruleRoot r);  n : ℕ;  x✝ : n ∈ range (ruleRoot r)  ⊢ (long)
  simp only [mul_assoc, ← pow_add, ← Nat.mul_add]
  generalize ruleRoot r * b + n = j
  --> j : ℕ
  --> ⊢ ∑ r_1 ∈ range 2, |(ruleA r ^ (2 * j + r_1 + 1) - (-ruleA r) ^ (2 * j + r_1 + 1)) / (↑(2 * j + r_1) + 1) - ∑ k ∈ range (ruleHalf r), (ruleW r k * ruleX r k ^ (2 * j + r_1) + ruleW r k * (-ruleX r k) ^ (2 * j + r_1))| = 2 * |ruleA r ^ (2 * j + 1) / ↑(2 * j + 1) - ∑ x ∈ range (ruleHalf r), ruleW r x * ruleX r x ^ (2 * j)|
  have : ∀ x : ℝ, 2 * |x| = |2 * x| := by simp
  rw [this]
  --> ⊢ … = |2 * (… - …)|
  simp only [sum_range_succ, sum_range_zero, pow_succ, add_zero, (even_two_mul j).neg_pow, mul_neg, neg_mul, neg_neg, add_neg_cancel, sum_const_zero,
    sub_self, zero_div, abs_zero, zero_add, sum_add_distrib, sum_neg_distrib]
  --> ⊢ |(ruleA r ^ (2 * j) * ruleA r - -(ruleA r ^ (2 * j) * ruleA r)) / (↑(2 * j) + 1) - (… + ∑ x ∈ range (ruleHalf r), ruleW r x * ruleX r x ^ (2 * j))| = |2 * (ruleA r ^ (2 * j) * ruleA r / ↑(2 * j + 1) - ∑ x ∈ range (ruleHalf r), ruleW r x * ruleX r x ^ (2 * j))|
  congr 1; push_cast; /-> ⊢ … / (2 * ↑j + 1) - … = 2 * (ruleA r ^ (2 * j) * ruleA r / (2 * ↑j + 1) - …) -/ ring

lemma line_holo (c : ℝ) {ρ : ℝ} (h : 0 ≤ ρ) : Holo (fun x => (c + ρ * x : ℝ) - c) ρ :=
  ⟨fun z => ρ * z, fun z hz => ⟨by fun_prop, by simpa [abs_of_nonneg h] using mul_le_of_le_one_right h hz.le⟩, by simp⟩

namespace Trial
variable {T : Trial}
lemma regular (ok : T.Ok) {r e : ℕ} (ro : RuleOk r) {t0 t1 c ρ : ℝ} (lt : t0 < t1) (hc : c = (t1 + t0) / 2) (hρ : ρ = (t1 - t0) / (2 * ruleA r))
    (far : ∀ q < 5, (T.X (q / 4)).cols ≤ 1 ∨ reach e ρ < away q e c) (w a b : ℕ) :
    |(∫ t in t0..t1, T.den w a b e t) - ∑ k ∈ range (2 * ruleHalf r),
      ruleW r (k / 2) * ρ * T.den w a b e (c + ρ * (sg k * ruleX r (k / 2)))| ≤ T.density e c ρ 0 * ρ * ruleErr r := by
  have a0 := ro.1
  --> a0 : 0 < ruleA r
  have r0 : 0 ≤ ρ := by have := sub_pos.2 lt; rw [hρ]; /-> this : 0 < t1 - t0  ⊢ 0 ≤ (t1 - t0) / (2 * ruleA r) -/ positivity
  have := rule_sound ro (φ := fun x => c + ρ * x) (φ' := fun _ => ρ) (D := ρ)
    (den_holo ok (turn := 0) (line_holo c r0) (fun q hq => src_far ok hq (line_holo c r0) (by simp) (far q hq)) w a b)
    ((Holo.const ρ).mono (by simp) (by simp [abs_of_nonneg r0])) fun x _ => ⟨(hasDerivAt_const_mul ρ).const_add c, r0⟩
  --> this : |(∫ (t : ℝ) in c + ρ * -ruleA r..c + ρ * ruleA r, T.den w a b e t) - ∑ k ∈ range (2 * ruleHalf r), ruleW r (k / 2) * ρ * T.den w a b e (c + ρ * (sg k * ruleX r (k / 2)))| ≤ T.density e c ρ 0 * ρ * ruleErr r
  rwa [show c + ρ * -ruleA r = t0 by rw [hc, hρ]; field_simp; ring, show c + ρ * ruleA r = t1 by rw [hc, hρ]; field_simp; ring] at this

lemma singular (ok : T.Ok) {r e : ℕ} (ro : RuleOk r) {t0 t1 p B ρ : ℝ} (pos : 0 < t0) (lt : t0 < t1) (hp : 1 < p)
    (hB : B = (Real.log t1 - Real.log t0) / (1 / (p - ruleA r) - 1 / (p + ruleA r))) (hρ : ρ = t1 * Real.exp (B * (1 / (p + ruleA r) - 1 / (p + 1))))
    (far : ∀ q < 5, (T.X (q / 4)).cols ≤ 1 ∨ (q = 0 ∧ hh = 1 ∧ (e = 0 ∨ ρ < 1)) ∨ reach e ρ < away q e 0) (w a b : ℕ) :
    |(∫ t in t0..t1, T.den w a b e t) - ∑ k ∈ range (2 * ruleHalf r),
      ruleW r (k / 2) * (ρ * Real.exp (B * (1 / (p + 1) - 1 / (p + sg k * ruleX r (k / 2)))) * (B / (p + sg k * ruleX r (k / 2)) ^ 2)) *
        T.den w a b e (ρ * Real.exp (B * (1 / (p + 1) - 1 / (p + sg k * ruleX r (k / 2)))))| ≤
      T.density e 0 ρ (B / (p - 1)) * (ρ * (B / (p - 1) ^ 2)) * ruleErr r := by
  have gap : 0 < 1 / (p - ruleA r) - 1 / (p + ruleA r) := sub_pos.2 (one_div_lt_one_div_of_lt (by linarith [ro.2.1]) (by linarith [ro.1]))
  have B0 : 0 < B := hB ▸ div_pos (sub_pos.2 (Real.log_lt_log pos lt)) gap
  have r0 : 0 < ρ := hρ ▸ mul_pos (pos.trans lt) (Real.exp_pos _)
  have p0 := sub_pos.2 hp
  --> p0 : 0 < p - 1
  have low : ∀ z : ℂ, ‖z‖ < 1 → p - 1 ≤ ‖p + z‖ := fun z hz =>
    le_trans (by simp; linarith [(abs_le.1 (abs_re_le_norm z)).1]) (re_le_norm _)
  have nz : ∀ z : ℂ, ‖z‖ < 1 → p + z ≠ 0 := fun z hz => norm_pos_iff.1 (p0.trans_le (low z hz))
  let φ : ℝ → ℝ := fun x => ρ * Real.exp (B * (1 / (p + 1) - 1 / (p + x)))
  let ℓ : ℂ → ℂ := fun z => (Real.log ρ + B / (p + 1) : ℝ) - B / (p + z)
  have hℓ : ∀ z : ℂ, ‖z‖ < 1 → DifferentiableAt ℂ ℓ z ∧ ‖exp (ℓ z)‖ ≤ ρ ∧ |(ℓ z).im| ≤ B / (p - 1) := fun z hz => by
    --> z : ℂ;  hz : ‖z‖ < 1  ⊢ DifferentiableAt ℂ ℓ z ∧ ‖cexp (ℓ z)‖ ≤ ρ ∧ |(ℓ z).im| ≤ B / (p - 1)
    have n := nz z hz
    --> n : ↑p + z ≠ 0
    refine ⟨by fun_prop (disch := assumption), ?_, ?_⟩
    --> ⊢ ‖cexp (ℓ z)‖ ≤ ρ
    · have : 1 / (p + 1) ≤ (p + z)⁻¹.re := by
        have s : normSq z < 1 := by rw [normSq_eq_norm_sq]; /-> ⊢ ‖z‖ ^ 2 < 1 -/ nlinarith [norm_nonneg z]
        rw [inv_re, div_le_div_iff₀ (by linarith) (normSq_pos.2 n)]
        --> ⊢ 1 * normSq (↑p + z) ≤ (↑p + z).re * (p + 1)
        simp [normSq_apply] at s ⊢
        --> s : z.re * z.re + z.im * z.im < 1  ⊢ (p + z.re) * (p + z.re) + z.im * z.im ≤ (p + z.re) * (p + 1)
        nlinarith [re_le_norm z]
      rw [norm_exp, ← Real.le_log_iff_exp_le r0]
      --> ⊢ (ℓ z).re ≤ Real.log ρ
      simp only [ℓ, sub_re, ofReal_re, div_eq_mul_inv, re_ofReal_mul] at this ⊢
      --> this : 1 * (p + 1)⁻¹ ≤ (↑p + z)⁻¹.re  ⊢ Real.log ρ + B * (p + 1)⁻¹ - B * (↑p + z)⁻¹.re ≤ Real.log ρ
      nlinarith
    --> ⊢ |(ℓ z).im| ≤ B / (p - 1)
    · simp only [ℓ, sub_im, ofReal_im, zero_sub, abs_neg]
      --> ⊢ |(↑B / (↑p + z)).im| ≤ B / (p - 1)
      refine (abs_im_le_norm _).trans ?_
      --> ⊢ ‖↑B / (↑p + z)‖ ≤ B / (p - 1)
      rw [norm_div, norm_real, Real.norm_of_nonneg B0.le]; gcongr; /-> ⊢ p - 1 ≤ ‖↑p + z‖ -/ exact low z hz
  have eℓ : ∀ x : ℝ, 0 < φ x ∧ ℓ x = Real.log (φ x) := fun x => ⟨by positivity, by
    --> x : ℝ  ⊢ ℓ ↑x = ↑(Real.log (φ x))
    simp only [φ, ℓ, Real.log_mul r0.ne' (Real.exp_ne_zero _), Real.log_exp]; push_cast; /-> ⊢ ↑(Real.log ρ) + ↑B / (↑p + 1) - ↑B / (↑p + ↑x) = ↑(Real.log ρ) + ↑B * (1 / (↑p + 1) - 1 / (↑p + ↑x)) -/ ring⟩
  have hφ : Holo (fun x => φ x - (0 : ℝ)) ρ := ⟨fun z => exp (ℓ z), fun z hz => ⟨(hℓ z hz).1.cexp, (hℓ z hz).2.1⟩,
    fun x _ => by simp only [(eℓ x).2, ← ofReal_exp, Real.exp_log (eℓ x).1, ofReal_zero, sub_zero]⟩
  have hq : Holo (fun x => B / (p + x) ^ 2) (B / (p - 1) ^ 2) := ⟨fun z => B / (p + z) ^ 2, fun z hz =>
    ⟨by have := pow_ne_zero 2 (nz z hz); /-> z : ℂ;  hz : ‖z‖ < 1;  this : (↑p + z) ^ 2 ≠ 0  ⊢ DifferentiableAt ℂ (fun z => ↑B / (↑p + z) ^ 2) z -/ fun_prop (disch := assumption),
      by rw [norm_div, norm_pow, norm_real, Real.norm_of_nonneg B0.le]; gcongr; exact low z hz⟩, by simp⟩
  have := rule_sound ro (φ := φ) (φ' := fun x => φ x * (B / (p + x) ^ 2))
    (den_holo ok (e := e) (turn := B / (p - 1)) hφ (fun q hq => by
      --> q : ℕ;  hq : q < 5  ⊢ T.Src q e φ (T.M q e 0 ρ (if q = 0 then B / (p - 1) else 0))
      rcases or_left_comm.1 (far q hq) with ⟨rfl, h1, h2⟩ | h
      --> hq : 0 < 5;  h1 : hh = 1;  h2 : e = 0 ∨ ρ < 1
      --> ⊢ T.Src 0 e φ (T.M 0 e 0 ρ (if 0 = 0 then B / (p - 1) else 0))
      · exact src_near ok ℓ h1 h2 hℓ fun x _ => eℓ x
      --> h : (T.X (q / 4)).cols ≤ 1 ∨ reach e ρ < away q e 0
      · exact src_far ok hq hφ (by positivity) h) w a b)
    ((hφ.mul hq).mono (by simp) le_rfl) fun x hx => ⟨by
      --> x : ℝ;  hx : |x| < 1  ⊢ HasDerivAt φ (φ x * (B / (p + x) ^ 2)) x
      have n : p + x ≠ 0 := by linarith [(abs_lt.1 hx).1]
      exact (((((hasDerivAt_const x (1 : ℝ)).fun_div ((hasDerivAt_id' x).const_add p) n).const_sub _).const_mul B).exp.const_mul ρ).congr_deriv
        (by simp only [φ]; ring), by positivity⟩
  --> this : |(∫ (t : ℝ) in φ (-ruleA r)..φ (ruleA r), T.den w a b e t) - ∑ k ∈ range (2 * ruleHalf r), ruleW r (k / 2) * (φ (sg k * ruleX r (k / 2)) * (B / (p + sg k * ruleX r (k / 2)) ^ 2)) * T.den w a b e (φ (sg k * ruleX r (k / 2)))| ≤ T.density e 0 ρ (B / (p - 1)) * (ρ * (B / (p - 1) ^ 2)) * ruleErr r
  have e1 : φ (ruleA r) = t1 := by simp [φ, hρ, mul_assoc, ← Real.exp_add, ← mul_add]
  have e0 : φ (-ruleA r) = t0 := by
    rw [eq_div_iff gap.ne'] at hB
    --> hB : B * (1 / (p - ruleA r) - 1 / (p + ruleA r)) = Real.log t1 - Real.log t0
    rw [← Real.exp_log (pos.trans lt)] at hρ
    --> hρ : ρ = Real.exp (Real.log t1) * Real.exp (B * (1 / (p + ruleA r) - 1 / (p + 1)))
    rw [← Real.exp_log pos]
    --> ⊢ φ (-ruleA r) = Real.exp (Real.log t0)
    simp only [φ, hρ, ← Real.exp_add, ← sub_eq_add_neg]
    --> ⊢ Real.exp (Real.log t1 + B * (1 / (p + ruleA r) - 1 / (p + 1)) + B * (1 / (p + 1) - 1 / (p - ruleA r))) = Real.exp (Real.log t0)
    congr 1; /-> ⊢ Real.log t1 + B * (1 / (p + ruleA r) - 1 / (p + 1)) + B * (1 / (p + 1) - 1 / (p - ruleA r)) = Real.log t0 -/ linarith
  rwa [e0, e1] at this

lemma skipped (ok : T.Ok) (w a b e : ℕ) {t : ℝ} (h0 : 0 ≤ t) (h1 : t ≤ 0.001) :
    |∫ t in 0..t, T.den w a b e t| ≤ T.density e 0 0.001 0 * t := by
  refine (intervalIntegral.norm_integral_le_of_norm_le_const (E := ℝ) fun s hs => ?_).trans_eq (by rw [sub_zero, abs_of_nonneg h0])
  --> s : ℝ;  hs : s ∈ Set.uIoc 0 t  ⊢ ‖T.den w a b e s‖ ≤ T.density e 0 1e-3 0
  rw [Set.uIoc_of_le h0] at hs
  --> hs : s ∈ Set.Ioc 0 t
  have n : ‖(s : ℂ) - (0 : ℝ)‖ ≤ 0.001 := by simpa [abs_of_pos hs.1] using hs.2.trans h1
  obtain ⟨F, h, k⟩ := den_holo ok (e := e) (turn := 0) (t := fun _ => s) ((Holo.const _).mono (fun _ _ => rfl) n)
    (fun q hq => by simpa using src_const ok hq e n) w a b
  --> F : ℂ → ℂ;  h : ∀ (z : ℂ), ‖z‖ < 1 → DifferentiableAt ℂ F z ∧ ‖F z‖ ≤ T.density e 0 1e-3 0
  --> k : ∀ (x : ℝ), |x| < 1 → F ↑x = (fun x => ↑(T.den w a b e s)) x
  have := (h (0 : ℝ) (by simp)).2
  --> this : ‖F ↑0‖ ≤ T.density e 0 1e-3 0
  rwa [k 0 (by simp), norm_real] at this
end Trial
end Panels

/-! ## Algebra behind the evaluation of a trial function -/
noncomputable section Evaluation
open Finset Topology ComplexConjugate Numerics Complex

def cplx (f : ℕ → ℝ) : ℂ := ⟨f 0, f 1⟩
@[simp] lemma cplx_re (f : ℕ → ℝ) : (cplx f).re = f 0 := rfl
@[simp] lemma cplx_im (f : ℕ → ℝ) : (cplx f).im = f 1 := rfl
lemma cplx_mul (f g : ℕ → ℝ) : cplx (fun c => f 0 * g c - sg c * f 1 * g (1 - c)) = cplx f * cplx g := by
  apply Complex.ext <;> simp
lemma cplx_div (f : ℕ → ℝ) (x : ℝ) : cplx (fun c => f c / x) = cplx f / x := by apply Complex.ext <;> simp
lemma cplx_smul (f : ℕ → ℝ) (x : ℝ) : cplx (fun c => x * f c) = x * cplx f := by apply Complex.ext <;> simp
lemma log_powers {f : ℕ → ℕ → ℝ} {a b : ℝ} (h : ∀ l c, f (l + 1) c = (a * f l c - sg c * b * f l (1 - c)) / (l + 1 : ℕ)) (l : ℕ) :
    cplx (f l) = cplx (f 0) * ((⟨a, b⟩ : ℂ) ^ l / l.factorial) := by
  induction l with
  --> ⊢ cplx (f 0) = cplx (f 0) * ({ re := a, im := b } ^ 0 / ↑(Nat.factorial 0))
  | zero => simp
  | succ l ih =>
    --> ih : cplx (f l) = cplx (f 0) * ({ re := a, im := b } ^ l / ↑l.factorial)
    --> ⊢ cplx (f (l + 1)) = cplx (f 0) * ({ re := a, im := b } ^ (l + 1) / ↑(l + 1).factorial)
    have : cplx (fun c => a * f l c - sg c * b * f l (1 - c)) = ⟨a, b⟩ * cplx (f l) := by apply Complex.ext <;> simp
    rw [funext (h l), cplx_div, this, ih]; push_cast [Nat.factorial_succ, div_eq_mul_inv, mul_inv]; /-> ⊢ { re := a, im := b } * (cplx (f 0) * ({ re := a, im := b } ^ l * (↑l.factorial)⁻¹)) * (↑l + 1)⁻¹ = cplx (f 0) * ({ re := a, im := b } ^ (l + 1) * ((↑l + 1)⁻¹ * (↑l.factorial)⁻¹)) -/ ring

lemma log_polar {r θ : ℝ} (h : 0 < r) (a : -Real.pi < θ) (b : θ ≤ Real.pi) : log (r * exp (θ * I)) = ⟨Real.log r, θ⟩ := by
  rw [log_ofReal_mul h (exp_ne_zero _), log_exp (by simpa) (by simpa), mk_eq_add_mul_I]
lemma half_angle {z : ℂ} (h : 0 < ‖z‖ + z.re) : z ∈ slitPlane ∧ z = ‖z‖ * exp ((2 * Real.arctan (z.im / (‖z‖ + z.re)) : ℝ) * I) := by
  have s : ‖z‖ ^ 2 = z.re ^ 2 + z.im ^ 2 := by rw [Complex.sq_norm, normSq_apply]; /-> ⊢ z.re * z.re + z.im * z.im = z.re ^ 2 + z.im ^ 2 -/ ring
  refine ⟨?_, ?_⟩
  --> ⊢ z ∈ slitPlane
  · by_contra k
    --> k : z ∉ slitPlane  ⊢ False
    simp [mem_slitPlane_iff] at k
    --> k : z.re ≤ 0 ∧ z.im = 0
    rw [k.2] at s; /-> s : ‖z‖ ^ 2 = z.re ^ 2 + 0 ^ 2 -/ nlinarith [k.1]
  --> ⊢ z = ↑‖z‖ * cexp (↑(2 * Real.arctan (z.im / (‖z‖ + z.re))) * I)
  have q := Real.sq_sqrt (show 0 ≤ 1 + (z.im / (‖z‖ + z.re)) ^ 2 by positivity)
  --> q : √(1 + (z.im / (‖z‖ + z.re)) ^ 2) ^ 2 = 1 + (z.im / (‖z‖ + z.re)) ^ 2
  apply Complex.ext
  --> ⊢ z.re = (↑‖z‖ * cexp (↑(2 * Real.arctan (z.im / (‖z‖ + z.re))) * I)).re
  · rw [re_ofReal_mul, exp_ofReal_mul_I_re, Real.cos_two_mul, Real.cos_sq_arctan]
    --> ⊢ z.re = ‖z‖ * (2 * (1 / (1 + (z.im / (‖z‖ + z.re)) ^ 2)) - 1)
    field_simp; /-> ⊢ z.re * ((‖z‖ + z.re) ^ 2 + z.im ^ 2) = ‖z‖ * (2 * (‖z‖ + z.re) ^ 2 - ((‖z‖ + z.re) ^ 2 + z.im ^ 2)) -/ linear_combination -(‖z‖ + z.re) * s
  --> ⊢ z.im = (↑‖z‖ * cexp (↑(2 * Real.arctan (z.im / (‖z‖ + z.re))) * I)).im
  · rw [im_ofReal_mul, exp_ofReal_mul_I_im, Real.sin_two_mul, Real.sin_arctan, Real.cos_arctan, mul_assoc, div_mul_div_comm, ← sq, q]
    --> ⊢ z.im = ‖z‖ * (2 * (z.im / (‖z‖ + z.re) * 1 / (1 + (z.im / (‖z‖ + z.re)) ^ 2)))
    field_simp; /-> ⊢ z.im * ((‖z‖ + z.re) ^ 2 + z.im ^ 2) = z.im * ‖z‖ * 2 * (‖z‖ + z.re) -/ linear_combination -z.im * s

namespace Expn
variable (X : Expn)
lemma flip (n : ℕ) (φ : ℕ → ℂ) (L : ℂ) : ∑ m ∈ range (X.mult n), X.c n m * cv φ L m =
    ∑ l ∈ range (X.mult n), ∑ m ∈ range (X.mult n - l), X.c n (l + m) * (L ^ l / l.factorial * φ m) := by
  rw [← sum_range_diag_flip]
  --> ⊢ … = ∑ m ∈ range (X.mult n), ∑ k ∈ range (m + 1), ↑(X.c n (k + (m - k))) * (L ^ k / ↑k.factorial * φ (m - k))
  simp only [cv, mul_sum]
  --> ⊢ ∑ m ∈ range (X.mult n), ∑ i ∈ range (m + 1), ↑(X.c n m) * (L ^ i / ↑i.factorial * φ (m - i)) = …
  exact sum_congr rfl fun m _ => sum_congr rfl fun l hl => by rw [Nat.add_sub_cancel' (mem_range_succ_iff.1 hl)]
lemma U_weights {z : ℂ} (h : z ≠ 0) (j : ℤ) (a : ℂ) : a * X.U j z = z ^ (-j) * ∑ n ∈ range X.rows, ∑ m ∈ range (X.mult n),
    z ^ (n + 1) * (∑ l ∈ range (X.mult n - m), X.c n (m + l) * (a * (log z ^ l / l.factorial))) * fZ (n + 1 - j) m (z * conj z) := by
  rw [U, mul_sum, mul_sum]
  --> ⊢ ∑ i ∈ range X.rows, a * ∑ m ∈ range (X.mult i), ↑(X.c i m) * GG (↑i + 1 - j) m z = ∑ i ∈ range X.rows, z ^ (-j) * ∑ m ∈ range (X.mult i), (z ^ (i + 1) * ∑ l ∈ range (X.mult i - m), ↑(X.c i (m + l)) * (a * (log z ^ l / ↑l.factorial))) * fZ (↑i + 1 - j) m (z * (starRingEnd ℂ) z)
  refine sum_congr rfl fun n _ => ?_
  --> n : ℕ;  x✝ : n ∈ range X.rows
  --> ⊢ a * ∑ m ∈ range (X.mult n), ↑(X.c n m) * GG (↑n + 1 - j) m z = z ^ (-j) * ∑ m ∈ range (X.mult n), (z ^ (n + 1) * ∑ l ∈ range (X.mult n - m), ↑(X.c n (m + l)) * (a * (log z ^ l / ↑l.factorial))) * fZ (↑n + 1 - j) m (z * (starRingEnd ℂ) z)
  simp only [GG, fun a b => mul_left_comm a (z ^ (n + 1 - j : ℤ)) b, ← mul_sum]
  --> ⊢ z ^ (↑n + 1 - j) * (a * ∑ i ∈ range (X.mult n), ↑(X.c n i) * cv (fun m => …) (log z) i) = z ^ (-j) * ∑ m ∈ range (X.mult n), (z ^ (n + 1) * ∑ l ∈ range (X.mult n - m), ↑(X.c n (m + l)) * (a * (log z ^ l / ↑l.factorial))) * fZ (↑n + 1 - j) m (z * (starRingEnd ℂ) z)
  rw [flip, sum_comm' (t' := range (X.mult n)) (s' := fun m => range (X.mult n - m)) (by simp only [mem_range]; /-> ⊢ ∀ (x y : ℕ), x < X.mult n ∧ y < X.mult n - x ↔ x < X.mult n - y ∧ y < X.mult n -/ omega)]
  --> ⊢ z ^ (↑n + 1 - j) * (a * ∑ y ∈ range (X.mult n), ∑ x ∈ range (X.mult n - y), ↑(X.c n (x + y)) * (log z ^ x / ↑x.factorial * fZ (↑n + 1 - j) y (z * (starRingEnd ℂ) z))) = …
  simp only [mul_sum, sum_mul]
  --> ⊢ ∑ x ∈ range (X.mult n), ∑ i ∈ range (X.mult n - x), z ^ (↑n + 1 - j) * (a * (↑(X.c n (i + x)) * (log z ^ i / ↑i.factorial * fZ (↑n + 1 - j) x (z * (starRingEnd ℂ) z)))) = ∑ x ∈ range (X.mult n), ∑ i ∈ range (X.mult n - x), z ^ (-j) * (z ^ (n + 1) * (↑(X.c n (x + i)) * (a * (log z ^ i / ↑i.factorial))) * fZ (↑n + 1 - j) x (z * (starRingEnd ℂ) z))
  refine sum_congr rfl fun m _ => sum_congr rfl fun l _ => ?_
  --> m : ℕ;  x✝¹ : m ∈ range (X.mult n);  l : ℕ;  x✝ : l ∈ range (X.mult n - m)
  --> ⊢ z ^ (↑n + 1 - j) * (a * (↑(X.c n (l + m)) * (log z ^ l / ↑l.factorial * fZ (↑n + 1 - j) m (z * (starRingEnd ℂ) z)))) = z ^ (-j) * (z ^ (n + 1) * (↑(X.c n (m + l)) * (a * (log z ^ l / ↑l.factorial))) * fZ (↑n + 1 - j) m (z * (starRingEnd ℂ) z))
  rw [add_comm l m, zpow_sub₀ h, zpow_add_one₀ h, zpow_natCast, zpow_neg]; /-> ⊢ z ^ n * z / z ^ j * (a * (↑(X.c n (m + l)) * …)) = (z ^ j)⁻¹ * … -/ ring
end Expn

def bas (y : ℂ) (c : ℕ) : ℂ := y ^ (c / 2) * I ^ (c % 2)
def redP (e n c : ℕ) (s : ℝ) : ℝ := ∑ d ∈ range (n + 1), red e n c d * s ^ d
lemma red_zero (e : ℕ) {n d : ℕ} (h : n < d) (c : ℕ) : red e n c d = 0 := by
  induction n generalizing c d with
  --> h : 0 < d  ⊢ red e 0 c d = 0
  | zero => rw [red]; /-> ⊢ (if 0 = 0 then if c = 0 ∧ d = 0 then 1 else 0 else if c < 2 then if d = 0 then 0 else red e (0 - 1) (c + 2) (d - 1) else red e (0 - 1) (c - 2) d - if d = 0 then 0 else sg c * ↑e * red e (0 - 1) (5 - c) (d - 1)) = 0 -/ simp [h.ne']
  --> ih : ∀ {d : ℕ}, n < d → ∀ (c : ℕ), red e n c d = 0;  h : n + 1 < d  ⊢ red e (n + 1) c d = 0
  | succ n ih => rw [red]; /-> ⊢ (if n + 1 = 0 then if c = 0 ∧ d = 0 then 1 else 0 else if c < 2 then if d = 0 then 0 else red e (n + 1 - 1) (c + 2) (d - 1) else red e (n + 1 - 1) (c - 2) d - if d = 0 then 0 else sg c * ↑e * red e (n + 1 - 1) (5 - c) (d - 1)) = 0 -/ simp [ih (show n < d by omega), ih (show n < d - 1 by omega)]
lemma red_pow {e : ℕ} {y : ℂ} {s : ℝ} (h : y ^ 2 = s + I * e * s * y) (n : ℕ) : y ^ n = ∑ c ∈ range 4, bas y c * redP e n c s := by
  induction n with
  --> ⊢ y ^ 0 = ∑ c ∈ range 4, bas y c * ↑(redP e 0 c s)
  | zero => simp [sum_range_succ, redP, red.eq_1 e 0, bas]
  | succ n ih =>
    --> ih : y ^ n = ∑ c ∈ range 4, bas y c * ↑(redP e n c s)
    --> ⊢ y ^ (n + 1) = ∑ c ∈ range 4, bas y c * ↑(redP e (n + 1) c s)
    have a : ∀ c, ∑ d ∈ range (n + 1 + 1), (if d = 0 then 0 else red e n c (d - 1)) * s ^ d = redP e n c s * s := fun c => by
      --> c : ℕ  ⊢ ∑ d ∈ range (n + 1 + 1), (if d = 0 then 0 else red e n c (d - 1)) * s ^ d = redP e n c s * s
      rw [sum_range_succ']; /-> ⊢ ∑ k ∈ range (n + 1), (if k + 1 = 0 then 0 else red e n c (k + 1 - 1)) * s ^ (k + 1) + (if 0 = 0 then 0 else red e n c (0 - 1)) * s ^ 0 = redP e n c s * s -/ simp [redP, sum_mul, pow_succ, mul_assoc]
    have b : ∀ c, ∑ d ∈ range (n + 1 + 1), red e n c d * s ^ d = redP e n c s := fun c => by
      --> c : ℕ  ⊢ ∑ d ∈ range (n + 1 + 1), red e n c d * s ^ d = redP e n c s
      rw [sum_range_succ, red_zero e n.lt_succ_self]; /-> ⊢ ∑ x ∈ range (n + 1), red e n c x * s ^ x + 0 * s ^ (n + 1) = redP e n c s -/ simp [redP]
    have k : ∀ c, redP e (n + 1) c s = if c < 2 then redP e n (c + 2) s * s else redP e n (c - 2) s - sg c * e * (redP e n (5 - c) s * s) := fun c => by
      --> c : ℕ
      --> ⊢ redP e (n + 1) c s = if c < 2 then redP e n (c + 2) s * s else redP e n (c - 2) s - sg c * ↑e * (redP e n (5 - c) s * s)
      rw [← a, ← a, ← b (c - 2), mul_sum, ← sum_sub_distrib, redP]
      --> ⊢ ∑ d ∈ range (n + 1 + 1), red e (n + 1) c d * s ^ d = if c < 2 then ∑ d ∈ range (n + 1 + 1), (if d = 0 then 0 else red e n (c + 2) (d - 1)) * s ^ d else ∑ x ∈ range (n + 1 + 1), (red e n (c - 2) x * s ^ x - sg c * ↑e * ((if x = 0 then 0 else red e n (5 - c) (x - 1)) * s ^ x))
      split_ifs with h <;> refine sum_congr rfl fun d _ => ?_ <;> rw [red] <;> simp [h]
      --> h : ¬c < 2;  d : ℕ;  x✝ : d ∈ range (n + 1 + 1)
      --> ⊢ (red e n (c - 2) d - if d = 0 then 0 else sg c * ↑e * red e n (5 - c) (d - 1)) * s ^ d = red e n (c - 2) d * s ^ d - if d = 0 then 0 else sg c * ↑e * (red e n (5 - c) (d - 1) * s ^ d)
      split_ifs <;> ring
    rw [pow_succ, ih]
    --> ⊢ (∑ c ∈ range 4, bas y c * ↑(redP e n c s)) * y = ∑ c ∈ range 4, bas y c * ↑(redP e (n + 1) c s)
    simp [sum_range_succ, k, bas, sg]
    --> ⊢ (↑(redP e n 0 s) + I * ↑(redP e n 1 s) + y * ↑(redP e n 2 s) + y * I * ↑(redP e n 3 s)) * y = ↑(redP e n 2 s) * ↑s + I * (↑(redP e n 3 s) * ↑s) + y * (↑(redP e n 0 s) - ↑e * (↑(redP e n 3 s) * ↑s)) + y * I * (↑(redP e n 1 s) + ↑e * (↑(redP e n 2 s) * ↑s))
    linear_combination (redP e n 2 s + I * redP e n 3 s) * h + (e * s * y * redP e n 3 s) * I_sq

lemma window_product {Z A : ℕ → ℝ} {N J K lo hi : ℕ} (s : ℝ) (w : ∀ d < N + 1, Z d = 0 ∨ lo ≤ d ∧ d < hi) (h : hi ≤ N + 1) (hK : N + J ≤ K) :
    ∑ k ∈ range K, (∑ a ∈ range (min hi (k + 1) - max lo (k + 1 - J)), Z (max lo (k + 1 - J) + a) * A (k - (max lo (k + 1 - J) + a))) * s ^ k =
      (∑ d ∈ range (N + 1), Z d * s ^ d) * ∑ a ∈ range J, A a * s ^ a := by
  have : ∀ k, ∑ a ∈ range (min hi (k + 1) - max lo (k + 1 - J)), Z (max lo (k + 1 - J) + a) * A (k - (max lo (k + 1 - J) + a)) =
      ∑ d ∈ range (N + 1), if k ∈ Ico d (d + J) then Z d * A (k - d) else 0 := fun k => by
    --> k : ℕ  ⊢ ∑ a ∈ …, … = ∑ d ∈ range (N + 1), if k ∈ Ico d (d + J) then Z d * A (k - d) else 0
    rw [← sum_Ico_eq_sum_range fun d => Z d * A (k - d), ← sum_filter]
    --> ⊢ ∑ k_1 ∈ Ico (max lo (k + 1 - J)) (min hi (k + 1)), Z k_1 * A (k - k_1) = ∑ a ∈ range (N + 1) with k ∈ Ico a (a + J), Z a * A (k - a)
    refine sum_subset (fun d => ?_) fun d => ?_ <;> simp only [mem_filter, mem_Ico, mem_range]
    --> d : ℕ  ⊢ max lo (k + 1 - J) ≤ d ∧ d < min hi (k + 1) → d < N + 1 ∧ d ≤ k ∧ k < d + J
    · omega
    --> d : ℕ
    --> ⊢ d < N + 1 ∧ d ≤ k ∧ k < d + J → ¬(max lo (k + 1 - J) ≤ d ∧ d < min hi (k + 1)) → Z d * A (k - d) = 0
    · exact fun a b => mul_eq_zero_of_left ((w d a.1).resolve_right (by omega)) _
  simp only [this, sum_mul, ite_mul, zero_mul]
  --> ⊢ (∑ x ∈ range K, ∑ x_1 ∈ range (N + 1), if x ∈ Ico x_1 (x_1 + J) then Z x_1 * A (x - x_1) * s ^ x else 0) = ∑ i ∈ range (N + 1), Z i * s ^ i * ∑ a ∈ range J, A a * s ^ a
  rw [sum_comm]
  --> ⊢ (∑ y ∈ range (N + 1), ∑ x ∈ range K, if x ∈ Ico y (y + J) then Z y * A (x - y) * s ^ x else 0) = …
  refine sum_congr rfl fun d hd => ?_
  --> d : ℕ;  hd : d ∈ range (N + 1)
  --> ⊢ (∑ x ∈ range K, if x ∈ Ico d (d + J) then Z d * A (x - d) * s ^ x else 0) = Z d * s ^ d * ∑ a ∈ range J, A a * s ^ a
  rw [sum_ite_mem, inter_eq_right.2 fun k => by simp only [mem_Ico, mem_range] at hd ⊢; omega, sum_Ico_eq_sum_range, Nat.add_sub_cancel_left, mul_sum]
  --> ⊢ ∑ k ∈ range J, Z d * A (d + k - d) * s ^ (d + k) = ∑ i ∈ range J, Z d * s ^ d * (A i * s ^ i)
  exact sum_congr rfl fun a _ => by rw [Nat.add_sub_cancel_left]; /-> a : ℕ;  x✝ : a ∈ range J  ⊢ Z d * A a * s ^ (d + a) = Z d * s ^ d * (A a * s ^ a) -/ ring

lemma toom_cook {K s : ℕ} {R : ℕ → ℝ} {P Q : ℕ → ℕ → ℝ} {den : ℝ} (hs : s < K)
    (h : ∀ r < K, ∀ u < 2 * K - 1, ∑ e ∈ range (2 * K - 1), R e * P e r * Q e u = if u = s + r then den else 0) (a f : ℕ → ℝ) :
    ∑ e ∈ range (2 * K - 1), R e * ((∑ r ∈ range K, P e r * a r) * ∑ u ∈ range (2 * K - 1), Q e u * f u) = ∑ r ∈ range K, den * (a r * f (s + r)) := by
  trans ∑ r ∈ range K, ∑ u ∈ range (2 * K - 1), (∑ e ∈ range (2 * K - 1), R e * P e r * Q e u) * (a r * f u)
  --> ⊢ … = ∑ r ∈ range K, ∑ u ∈ range (2 * K - 1), (∑ e ∈ range (2 * K - 1), R e * P e r * Q e u) * (a r * f u)
  · simp only [sum_mul]; simp only [mul_sum]
    --> ⊢ ∑ x ∈ range (2 * K - 1), ∑ x_1 ∈ range K, ∑ i ∈ range (2 * K - 1), R x * (P x x_1 * a x_1 * (Q x i * f i)) = ∑ x ∈ range K, ∑ x_1 ∈ range (2 * K - 1), ∑ i ∈ range (2 * K - 1), R i * P i x * Q i x_1 * (a x * f x_1)
    rw [sum_comm]; refine sum_congr rfl fun r _ => ?_
    --> r : ℕ;  x✝ : r ∈ range K
    --> ⊢ ∑ x ∈ range (2 * K - 1), ∑ i ∈ range (2 * K - 1), R x * (P x r * a r * (Q x i * f i)) = ∑ x ∈ range (2 * K - 1), ∑ i ∈ range (2 * K - 1), R i * P i r * Q i x * (a r * f x)
    rw [sum_comm]; /-> ⊢ ∑ y ∈ range (2 * K - 1), ∑ x ∈ range (2 * K - 1), R x * (P x r * a r * (Q x y * f y)) = … -/ exact sum_congr rfl fun _ _ => sum_congr rfl fun _ _ => by ring
  --> ⊢ ∑ r ∈ range K, ∑ u ∈ range (2 * K - 1), (∑ e ∈ range (2 * K - 1), R e * P e r * Q e u) * (a r * f u) = …
  refine sum_congr rfl fun r hr => ?_
  --> r : ℕ;  hr : r ∈ range K  ⊢ … = den * (a r * f (s + r))
  rw [mem_range] at hr
  --> hr : r < K
  rw [sum_congr rfl fun u hu => by rw [h r hr u (mem_range.1 hu)]]
  --> ⊢ ∑ u ∈ range (2 * K - 1), (if u = s + r then den else 0) * (a r * f u) = den * (a r * f (s + r))
  simp [show s + r < 2 * K - 1 by omega]

def pick (d : ℕ) : ℂ →L[ℝ] ℝ := if d < 2 then imCLM else reCLM
lemma pick_le (d : ℕ) (z : ℂ) : |pick d z| ≤ ‖z‖ := by unfold pick; split_ifs; /-> h✝ : d < 2  ⊢ |imCLM z| ≤ ‖z‖ -/ exacts [abs_im_le_norm z, abs_re_le_norm z]
lemma pick_mul (d : ℕ) (z : ℂ) (x : ℝ) : pick d (z * x) = pick d z * x := by unfold pick; /-> ⊢ (if d < 2 then imCLM else reCLM) (z * ↑x) = (if d < 2 then imCLM else reCLM) z * x -/ split_ifs <;> simp
namespace Trial
variable (T : Trial)
def own (d : ℕ) (z : ℂ) : ℝ := pick d (if d = 0 then (T.X 0).U 0 z else (T.X 0).U 1 z + sg d * (T.X 0).U (-1) z)
lemma g_split (e d : ℕ) (t : ℝ) {z : ℂ} (hz : z = T.κ * loc 0 (wallPt hl e t)) : T.g 0 e d t = T.g 1 e d t + if d = 0 then T.own 0 z else
    -T.κ * if d = 1 then (dir e t).re * T.own 1 z + (dir e t).im * T.own 2 z else sg e * ((dir e t).im * T.own 1 z - (dir e t).re * T.own 2 z) := by
  have : ∀ j p, T.F 0 j p = T.F 1 j p + T.Y 0 j p := fun j p => by simp [F, sum_range_succ' _ 4]
  simp only [g, W, this, Y, ← hz]
  split_ifs <;> simp [own, pick, V, mir, sign, ph, flipX, flipY, show sg 2 = 1 from rfl] <;> ring
lemma own_flat {d : ℕ} (hd : d < 2) {x : ℝ} (hx : 0 ≤ x) : T.own d x = 0 := by
  have : ∀ j : ℕ, ((T.X 0).U (1 - j) x).im = 0 := fun j => conj_eq_iff_im.1 (by
    --> j : ℕ  ⊢ (starRingEnd ℂ) ((T.X 0).U (1 - ↑j) ↑x) = (T.X 0).U (1 - ↑j) ↑x
    rw [Expn.U_nat, ← ofReal_log hx]; /-> ⊢ (starRingEnd ℂ) (↑x ^ j * (T.X 0).S (fun n m => fN (n + j) m (↑x * (starRingEnd ℂ) ↑x)) ↑x ↑(Real.log x)) = ↑x ^ j * (T.X 0).S (fun n m => fN (n + j) m (↑x * (starRingEnd ℂ) ↑x)) ↑x ↑(Real.log x) -/ simp [Expn.S, cv, fN_conj])
  have a := this 0; have b := this 1; have c := this 2
  --> a : ((T.X 0).U (1 - ↑0) ↑x).im = 0;  b : ((T.X 0).U (1 - ↑1) ↑x).im = 0
  --> c : ((T.X 0).U (1 - ↑2) ↑x).im = 0
  norm_num at a b c
  --> a : ((T.X 0).U 1 ↑x).im = 0;  b : ((T.X 0).U 0 ↑x).im = 0;  c : ((T.X 0).U (-1) ↑x).im = 0
  interval_cases d <;> simp [own, pick, a, b, c]
end Trial

structure Shared : Prop where
  rule : ∀ r < rules, RuleOk r
  window : ∀ n < redRows, ∀ e < 2, ∀ c < 4, ∀ d < n + 1, red e n c d = 0 ∨ n / 2 ≤ d ∧ d < redEnd e n c
lemma abs_sum_le_of {n : ℕ} {f g : ℕ → ℝ} (h : ∀ k < n, |f k| ≤ g k) : |∑ k ∈ range n, f k| ≤ ∑ k ∈ range n, g k :=
  (abs_sum_le_sum_abs _ _).trans (sum_le_sum fun k hk => h k (mem_range.1 hk))
lemma abs_mul_le_of {a b c d : ℝ} (h : |a| ≤ c) (k : |b| ≤ d) : |a * b| ≤ c * d := norm_mul_le_of_le (α := ℝ) h k
lemma two_gt (k : ℕ) : 0 < Numerics.two k := by unfold Numerics.two; /-> ⊢ 0 < 2 ^ (k - 1000000) * 0.5 ^ (1000000 - k) -/ positivity
end Evaluation

/-! ## The tables with suffix `_r` compute their trial functions' integrals over the wall -/
noncomputable section Group_r
open Finset Topology ComplexConjugate Numerics Complex

def trial_r (i : ℕ) : Trial := ⟨kap_r i, parX_r i, parY_r i, fun s => ⟨rows_r i s, cols_r i s, mult_r i s, coef_r i s⟩⟩
@[simp] lemma trial_kap_r (i : ℕ) : (trial_r i).κ = kap_r i := rfl

def PatchOk_r (i p : ℕ) : Prop := pSide_r i p < 2 ∧ pFirst_r i p < 2 ∧ 0 < pHalf_r i p ∧ pHalf_r i p < pRad_r i p ∧
  (∀ d < 3, pTerms_r i p d + 2 ≤ pDown_r i p ∧ pTerms_r i p d < ladTerms_r i (pSide_r i p) (d / 2)) ∧
  ∀ q < 5, q < pFirst_r i p ∨ 0 < away q (pSide_r i p) (pMid_r i p) + locX q (wallX (pSide_r i p) (pMid_r i p)) ∧
    (cols_r i (q / 4) ≤ 1 ∨ reach (pSide_r i p) (pRad_r i p) < away q (pSide_r i p) (pMid_r i p))

structure Checked_r (i : ℕ) : Prop where
  basic : 0.5 < kap_r i ∧ parX_r i < 2 ∧ parY_r i < 2 ∧ cols_r i 1 ≤ 1 ∧ rows_r i 0 + 2 ≤ redRows ∧
    (∀ s < 2, (trial_r i).X s |>.Ok) ∧ ∀ n < rows_r i 1, mult_r i 1 n = 0 ∨ (n + parX_r i + parY_r i) % 2 = 1
  patch : ∀ p < patches_r i, PatchOk_r i p
  panel : ∀ e < 2, brk_r i e 0 ≤ 0.001 ∧ ∀ P < panels_r i e, rule_r i e P < rules ∧ brk_r i e P < brk_r i e (P + 1) ∧
    ∀ q < 5, cols_r i (q / 4) ≤ 1 ∨ (q = 0 ∧ 1 < pole_r i e P ∧ hh = 1 ∧ (e = 0 ∨ qRad_r i e P < 1)) ∨ reach e (qRad_r i e P) < away q e (qMid_r i e P)
  node : ∀ e < 2, ∀ P < panels_r i e, ∀ k < nodes_r i e P, patch_r i e P k < patches_r i ∧ pSide_r i (patch_r i e P k) = e ∧
    |nodeT_r i e P k - pMid_r i (patch_r i e P k)| ≤ pHalf_r i (patch_r i e P k) ∧ (∀ d < 3, terms_r i e P k d ≤ pTerms_r i (patch_r i e P k) d) ∧
    (pFirst_r i (patch_r i e P k) = 0 ∨ hh = 1 ∧ 0 < nodeT_r i e P k ∧ nodeT_r i e P k ≤ 1)
  toom : 0 < span_r ∧ 0 < scheme_r 3 0 0 ∧ (∀ s < span_r, ∀ r < span_r, ∀ u < 2 * span_r - 1,
    ∑ e ∈ range (2 * span_r - 1), scheme_r 2 e s * scheme_r 0 e r * scheme_r 1 e u = if u = s + r then scheme_r 3 0 0 else 0) ∧
    ∀ s < 2, rows_r i s % span_r = 0 ∧ restRows_r i s ≤ rows_r i s ∧
      ∀ n < rows_r i s, n < restRows_r i s ∨ mult_r i s n ≤ spanMult_r i s ((rows_r i s - 1 - n) / span_r)
  room : ∀ j < 3, rows_r i 0 + 2 + nearTerms_r i j ≤ block_r * blocks_r i

namespace Checked_r
variable {i p q e P k d : ℕ}
lemma ok (h : Checked_r i) : (trial_r i).Ok := let ⟨a, b, c, d, _, e, f⟩ := h.basic; ⟨a, b, c, d, e, f⟩

lemma wave_eq (i p q k : ℕ) : cplx (wave_r i p q k) = exp (angle_r i p q * I) ^ k := by
  have t : ∀ a k, cplx (turn_r i p q a k) = exp (angle_r i p q * I) ^ (if a = 0 then k else dim_r 11 * k) := fun a k => by
    --> a : ℕ  ⊢ cplx (turn_r i p q a k) = cexp (↑(angle_r i p q) * I) ^ if a = 0 then k else dim_r 11 * k
    rw [← exp_nat_mul, ← mul_assoc, ← ofReal_natCast, ← ofReal_mul]
    --> ⊢ cplx (turn_r i p q a k) = cexp (↑(↑(if a = 0 then k else dim_r 11 * k) * angle_r i p q) * I)
    exact Complex.ext (exp_ofReal_mul_I_re _).symm (exp_ofReal_mul_I_im _).symm
  refine (cplx_mul (turn_r i p q 0 _) (turn_r i p q 1 _)).trans ?_
  --> ⊢ cplx (turn_r i p q 0 (k % dim_r 11)) * cplx (turn_r i p q 1 (k / dim_r 11)) = cexp (↑(angle_r i p q) * I) ^ k
  simp [t, ← pow_add, Nat.mod_add_div]

def radialErr (i p q : ℕ) : ℝ := 2 ^ cols_r i (q / 4) * 2 * tailOf (rad_r i p q) (pSeries_r i p q) *
  (((top_r i p q + pDown_r i p : ℕ) : ℝ) + 2 + rad_r i p q ^ 2) ^ (top_r i p q + pDown_r i p)

lemma radial_ok (w : width_r i p q = cols_r i (q / 4)) (r0 : 0 ≤ rad_r i p q) {k m : ℕ} (hk : k < top_r i p q + pDown_r i p) (hm : m < cols_r i (q / 4)) :
    ‖fZ (top_r i p q - k) m (rad_r i p q ^ 2) - radial_r i p q k m‖ ≤ radialErr i p q := by
  unfold radialErr
  --> ⊢ … ≤ 2 ^ cols_r i (q / 4) * 2 * tailOf (rad_r i p q) (pSeries_r i p q) * (↑(top_r i p q + pDown_r i p) + 2 + rad_r i p q ^ 2) ^ (top_r i p q + pDown_r i p)
  have t0 : 0 ≤ tailOf (rad_r i p q) (pSeries_r i p q) := by unfold tailOf; /-> ⊢ 0 ≤ Real.exp (3 * rad_r i p q) * ((2 * rad_r i p q ^ 2) ^ pSeries_r i p q / ↑(pSeries_r i p q).factorial ^ 2) -/ positivity
  obtain ⟨ε, hε⟩ : ∃ ε, ε = 2 ^ cols_r i (q / 4) * 2 * tailOf (rad_r i p q) (pSeries_r i p q) := ⟨_, rfl⟩
  obtain ⟨G, hG⟩ : ∃ G, G = ((top_r i p q + pDown_r i p : ℕ) : ℝ) + 2 + rad_r i p q ^ 2 := ⟨_, rfl⟩
  have e0 : 0 ≤ ε := by rw [hε]; /-> ⊢ 0 ≤ 2 ^ cols_r i (q / 4) * 2 * tailOf (rad_r i p q) (pSeries_r i p q) -/ positivity
  have G1 : 1 ≤ G := by linarith [sq_nonneg (rad_r i p q), (top_r i p q + pDown_r i p).cast_nonneg (α := ℝ)]
  rw [← hε, ← hG]
  --> ⊢ … ≤ ε * G ^ (top_r i p q + pDown_r i p)
  refine le_trans (b := ε * G ^ k) ?_ (by gcongr)
  --> ⊢ ‖fZ (↑(top_r i p q) - ↑k) m (↑(rad_r i p q) ^ 2) - ↑(radial_r i p q k m)‖ ≤ ε * G ^ k
  induction k using Nat.strong_induction_on generalizing m with | _ k ih
  --> ih : ∀ m < k, ∀ {m_1 : ℕ}, m < top_r i p q + pDown_r i p → m_1 < cols_r i (q / 4) → ‖fZ (↑(top_r i p q) - ↑m) m_1 (↑(rad_r i p q) ^ 2) - ↑(radial_r i p q m m_1)‖ ≤ ε * G ^ m
  rw [radial_r, if_pos ⟨w ▸ hm, hk⟩, chop_eq]
  --> ⊢ ‖… - ↑(if k < 2 then start_r i p q k m else ((↑(top_r i p q) - ↑k + 1) * radial_r i p q (k - 1) m + if m = 0 then 0 else radial_r i p q (k - 1) (m - 1)) - radSq_r i p q * radial_r i p q (k - 2) m)‖ ≤ ε * G ^ k
  by_cases k2 : k < 2
  --> k2 : k < 2
  · have : k ≤ top_r i p q := by unfold top_r; /-> ⊢ k ≤ rows_r i (q / 4) + pUp_r i p + 1 -/ omega
    have s : ∀ j < pSeries_r i p q, series_r i p q j = (-rad_r i p q ^ 2) ^ j / j.factorial := fun j hj => by
      --> j : ℕ;  hj : j < pSeries_r i p q  ⊢ series_r i p q j = (-rad_r i p q ^ 2) ^ j / ↑j.factorial
      induction j with
      --> hj : 0 < pSeries_r i p q  ⊢ series_r i p q 0 = (-rad_r i p q ^ 2) ^ 0 / ↑(Nat.factorial 0)
      | zero => rw [series_r]; /-> ⊢ (if 0 = 0 then 1 else if 0 < pSeries_r i p q then -radSq_r i p q * series_r i p q (0 - 1) / ↑0 else 0) = … -/ simp
      --> ih : j < pSeries_r i p q → series_r i p q j = (-rad_r i p q ^ 2) ^ j / ↑j.factorial
      --> hj : j + 1 < pSeries_r i p q
      --> ⊢ series_r i p q (j + 1) = (-rad_r i p q ^ 2) ^ (j + 1) / ↑(j + 1).factorial
      | succ j ih => rw [series_r]; simp [hj, ih (by omega), radSq_r, Nat.factorial_succ, pow_succ _ j]; /-> ⊢ -(rad_r i p q ^ 2 * ((-rad_r i p q ^ 2) ^ j / ↑j.factorial)) / (↑j + 1) = -((-rad_r i p q ^ 2) ^ j * rad_r i p q ^ 2) / ((↑j + 1) * ↑j.factorial) -/ field_simp
    rw [if_pos k2, start_r, if_pos (w ▸ hm), ← Nat.cast_sub this, fZ_nat]
    --> ⊢ ‖fN (top_r i p q - k) m (↑(rad_r i p q) ^ 2) - ↑(∑ j ∈ range (pSeries_r i p q), series_r i p q j * gam (top_r i p q - k + j) m)‖ ≤ ε * G ^ k
    refine le_of_eq_of_le ?_ ((fN_tail r0 (top_r i p q - k) m (pSeries_r i p q) (x := rad_r i p q ^ 2) (by simp)).trans ?_)
    --> ⊢ … = ‖fN (top_r i p q - k) m (↑(rad_r i p q) ^ 2) - ∑ j ∈ range (pSeries_r i p q), term (top_r i p q - k) m j (↑(rad_r i p q) ^ 2)‖
    · push_cast; congr 2
      --> ⊢ ∑ x ∈ range (pSeries_r i p q), ↑(series_r i p q x) * ↑(gam (top_r i p q - k + x) m) = …
      exact sum_congr rfl fun j hj => by simp [s j (mem_range.1 hj), term]
    --> ⊢ 2 ^ m * bb (top_r i p q - k) * tailOf (rad_r i p q) (pSeries_r i p q) ≤ ε * G ^ k
    · have b : ∀ n, bb n ≤ 2 := fun n => by
        --> n : ℕ  ⊢ bb n ≤ 2
        rw [bb, div_le_iff₀ (by positivity)]; norm_cast; /-> ⊢ n + 1 ≤ 2 * n.factorial -/ linarith [n.self_le_factorial, n.factorial_pos]
      refine le_trans ?_ (le_mul_of_one_le_right e0 (one_le_pow₀ G1))
      --> ⊢ 2 ^ m * bb (top_r i p q - k) * tailOf (rad_r i p q) (pSeries_r i p q) ≤ ε
      rw [hε]
      --> ⊢ … ≤ 2 ^ cols_r i (q / 4) * 2 * tailOf (rad_r i p q) (pSeries_r i p q)
      exact mul_le_mul_of_nonneg_right (mul_le_mul (pow_le_pow_right₀ one_le_two hm.le) (b _) (bb_pos _).le (by positivity)) t0
  --> k2 : ¬k < 2
  obtain ⟨k, rfl⟩ := Nat.exists_eq_add_of_le' (not_lt.1 k2)
  --> ih : ∀ m < k + 2, …;  hk : k + 2 < top_r i p q + pDown_r i p;  k2 : ¬k + 2 < 2
  --> ⊢ ‖fZ (↑(top_r i p q) - ↑(k + 2)) m (↑(rad_r i p q) ^ 2) - ↑(if k + 2 < 2 then start_r i p q (k + 2) m else ((↑(top_r i p q) - ↑(k + 2) + 1) * radial_r i p q (k + 2 - 1) m + if m = 0 then 0 else radial_r i p q (k + 2 - 1) (m - 1)) - radSq_r i p q * radial_r i p q (k + 2 - 2) m)‖ ≤ ε * G ^ (k + 2)
  have a := norm_mul_le_of_le (show ‖((top_r i p q - (k + 1 : ℕ) : ℤ) : ℂ)‖ ≤ (top_r i p q + pDown_r i p : ℕ) by
    rw [norm_intCast, ← Int.cast_abs, ← Int.cast_natCast (R := ℝ), Int.cast_le, abs_le]; omega) (ih (k + 1) (by omega) (by omega) hm)
  --> a : ‖↑(↑(top_r i p q) - ↑(k + 1)) * (fZ (↑(top_r i p q) - ↑(k + 1)) m (↑(rad_r i p q) ^ 2) - ↑(radial_r i p q (k + 1) m))‖ ≤ ↑(top_r i p q + pDown_r i p) * (ε * G ^ (k + 1))
  have b := norm_mul_le_of_le (show ‖(if m = 0 then 0 else 1 : ℂ)‖ ≤ 1 by split_ifs <;> simp) (ih (k + 1) (by omega) (by omega) ((m.sub_le 1).trans_lt hm))
  --> b : ‖(if m = 0 then 0 else 1) * (fZ (↑(top_r i p q) - ↑(k + 1)) (m - 1) (↑(rad_r i p q) ^ 2) - ↑(radial_r i p q (k + 1) (m - 1)))‖ ≤ 1 * (ε * G ^ (k + 1))
  have c := norm_mul_le_of_le (show ‖(rad_r i p q ^ 2 : ℂ)‖ ≤ rad_r i p q ^ 2 by simp)
    ((ih k (by omega) (by omega) hm).trans (mul_le_mul_of_nonneg_left (pow_le_pow_right₀ G1 (k.le_add_right 1)) e0))
  --> c : ‖↑(rad_r i p q) ^ 2 * (fZ (↑(top_r i p q) - ↑k) m (↑(rad_r i p q) ^ 2) - ↑(radial_r i p q k m))‖ ≤ rad_r i p q ^ 2 * (ε * G ^ (k + 1))
  refine le_of_eq_of_le (congrArg _ ?_) ((norm_sub_le_of_le (norm_add_le_of_le a b) c).trans ?_)
  --> ⊢ … = ↑(↑(top_r i p q) - ↑(k + 1)) * (fZ (↑(top_r i p q) - ↑(k + 1)) m (↑(rad_r i p q) ^ 2) - ↑(radial_r i p q (k + 1) m)) + (if m = 0 then 0 else 1) * (fZ (↑(top_r i p q) - ↑(k + 1)) (m - 1) (↑(rad_r i p q) ^ 2) - ↑(radial_r i p q (k + 1) (m - 1))) - ↑(rad_r i p q) ^ 2 * (fZ (↑(top_r i p q) - ↑k) m (↑(rad_r i p q) ^ 2) - ↑(radial_r i p q k m))
  · rw [fZ_rec, if_neg k2, show (top_r i p q - (k + 2 : ℕ) + 1 : ℤ) = top_r i p q - (k + 1 : ℕ) by omega,
      show (top_r i p q - (k + 2 : ℕ) + 2 : ℤ) = top_r i p q - k by omega]
    split_ifs <;> simp [radSq_r] <;> ring
  --> ⊢ ↑(top_r i p q + pDown_r i p) * (ε * G ^ (k + 1)) + 1 * (ε * G ^ (k + 1)) + rad_r i p q ^ 2 * (ε * G ^ (k + 1)) ≤ ε * G ^ (k + 2)
  · have : 0 ≤ ε * G ^ (k + 1) := by positivity
    linear_combination -ε * G ^ (k + 1) * hG + this

lemma convolve_eq (h : Checked_r i) (hp : p < patches_r i) (hq : q < 5) (hf : pFirst_r i p ≤ q) (c : ℕ) {j : ℕ} (hj : j ≤ pUp_r i p + pDown_r i p) :
    convolve_r i p q c j = ∑ n ∈ range (rows_r i (q / 4)), ∑ m ∈ range (mult_r i (q / 4) n),
      weight_r i p q c n m * radial_r i p q (j + (rows_r i (q / 4) - 1 - n)) m := by
  obtain ⟨K0, d0, sc, rs⟩ := h.toom
  --> K0 : 0 < span_r;  d0 : 0 < scheme_r 3 0 0
  --> sc : ∀ s < span_r, ∀ r < span_r, ∀ u < 2 * span_r - 1, ∑ e ∈ range (2 * span_r - 1), scheme_r 2 e s * scheme_r 0 e r * scheme_r 1 e u = if u = s + r then scheme_r 3 0 0 else 0
  --> rs : ∀ s < 2, rows_r i s % span_r = 0 ∧ restRows_r i s ≤ rows_r i s ∧ ∀ n < rows_r i s, n < restRows_r i s ∨ mult_r i s n ≤ spanMult_r i s ((rows_r i s - 1 - n) / span_r)
  obtain ⟨dv, le, rest⟩ := rs (q / 4) (by omega)
  --> dv : rows_r i (q / 4) % span_r = 0;  le : restRows_r i (q / 4) ≤ rows_r i (q / 4)
  --> rest : ∀ n < rows_r i (q / 4), n < restRows_r i (q / 4) ∨ mult_r i (q / 4) n ≤ spanMult_r i (q / 4) ((rows_r i (q / 4) - 1 - n) / span_r)
  have a : ∑ e ∈ range (2 * span_r - 1), scheme_r 2 e (j % span_r) * product_r i p q c e (j / span_r) = scheme_r 3 0 0 *
      ∑ n ∈ range (span_r * (rows_r i (q / 4) / span_r)), ∑ m ∈ range (spanMult_r i (q / 4) (n / span_r)),
        weight_r i p q c (rows_r i (q / 4) - 1 - n) m * radial_r i p q (j + n) m := by
    rw [sum_blocks]
    --> ⊢ … = scheme_r 3 0 0 * ∑ b ∈ range (rows_r i (q / 4) / span_r), ∑ r ∈ range span_r, ∑ m ∈ range (spanMult_r i (q / 4) ((span_r * b + r) / span_r)), weight_r i p q c (rows_r i (q / 4) - 1 - (span_r * b + r)) m * radial_r i p q (j + (span_r * b + r)) m
    simp only [product_r, hp, hf, (Nat.mul_div_le j span_r).trans hj, and_self, if_true, productRow_r, chop_eq, mul_sum]
    rw [sum_comm]
    refine sum_congr rfl fun b _ => ?_
    --> b : ℕ;  x✝ : b ∈ range (rows_r i (q / 4) / span_r)
    --> ⊢ ∑ x ∈ range (2 * span_r - 1), ∑ i_1 ∈ range (spanMult_r i (q / 4) b), scheme_r 2 x (j % span_r) * (spread_r i p q c x b i_1 * window_r i p q x (j / span_r + b) i_1) = ∑ x ∈ range span_r, ∑ i_1 ∈ range (spanMult_r i (q / 4) ((span_r * b + x) / span_r)), scheme_r 3 0 0 * (weight_r i p q c (rows_r i (q / 4) - 1 - (span_r * b + x)) i_1 * radial_r i p q (j + (span_r * b + x)) i_1)
    rw [sum_comm, sum_congr rfl (s₁ := range span_r) fun r hr => by rw [Nat.mul_add_div K0, Nat.div_eq_of_lt (mem_range.1 hr), add_zero], sum_comm (s := range span_r)]
    --> ⊢ ∑ y ∈ range (spanMult_r i (q / 4) b), ∑ x ∈ range (2 * span_r - 1), scheme_r 2 x (j % span_r) * (spread_r i p q c x b y * window_r i p q x (j / span_r + b) y) = ∑ y ∈ range (spanMult_r i (q / 4) b), ∑ x ∈ range span_r, scheme_r 3 0 0 * (weight_r i p q c … y * radial_r i p q (j + (span_r * b + x)) y)
    refine sum_congr rfl fun m hm => ?_
    --> m : ℕ;  hm : m ∈ range (spanMult_r i (q / 4) b)
    --> ⊢ ∑ x ∈ range (2 * span_r - 1), scheme_r 2 x (j % span_r) * (spread_r i p q c x b m * window_r i p q x (j / span_r + b) m) = ∑ x ∈ range span_r, scheme_r 3 0 0 * (weight_r i p q c … m * radial_r i p q (j + (span_r * b + x)) m)
    simp only [spread_r, mem_range.1 hm, if_true, window_r, chop_eq]
    --> ⊢ ∑ x ∈ range (2 * span_r - 1), scheme_r 2 x (j % span_r) * ((∑ r ∈ range span_r, scheme_r 0 x r * weight_r i p q c (rows_r i (q / 4) - 1 - (span_r * b + r)) m) * ∑ u ∈ range (2 * span_r - 1), scheme_r 1 x u * radial_r i p q (span_r * (j / span_r + b) + u) m) = …
    rw [toom_cook (Nat.mod_lt j K0) (sc _ (Nat.mod_lt j K0))]
    --> ⊢ ∑ r ∈ range span_r, scheme_r 3 0 0 * (… * radial_r i p q (span_r * (j / span_r + b) + (j % span_r + r)) m) = …
    exact sum_congr rfl fun r _ => by congr 3; /-> r : ℕ;  x✝ : r ∈ range span_r  ⊢ span_r * (j / span_r + b) + (j % span_r + r) = j + (span_r * b + r) -/ linarith [Nat.div_add_mod j span_r]
  rw [convolve_r, a, mul_div_cancel_left₀ _ d0.ne', Nat.mul_div_cancel' (Nat.dvd_of_mod_eq_zero dv), ← sum_range_reflect,
    sum_subset (range_mono le) fun n hn k => by simp [restRow_r, Nat.sub_eq_zero_of_le ((rest n (mem_range.1 hn)).resolve_left (by simpa using k))], ← sum_add_distrib]
  --> ⊢ ∑ x ∈ range (rows_r i (q / 4)), (∑ m ∈ range (spanMult_r i (q / 4) ((rows_r i (q / 4) - 1 - x) / span_r)), weight_r i p q c (rows_r i (q / 4) - 1 - (rows_r i (q / 4) - 1 - x)) m * radial_r i p q (j + (rows_r i (q / 4) - 1 - x)) m + restRow_r i p q c j x) = …
  refine sum_congr rfl fun n hn => ?_
  --> n : ℕ;  hn : n ∈ range (rows_r i (q / 4))
  --> ⊢ ∑ m ∈ range (spanMult_r i (q / 4) ((rows_r i (q / 4) - 1 - n) / span_r)), weight_r i p q c (rows_r i (q / 4) - 1 - (rows_r i (q / 4) - 1 - n)) m * … + restRow_r i p q c j n = ∑ m ∈ range (mult_r i (q / 4) n), weight_r i p q c n m * radial_r i p q (j + (rows_r i (q / 4) - 1 - n)) m
  simp only [restRow_r, chop_eq, Nat.sub_sub_self (Nat.le_sub_one_of_lt (mem_range.1 hn))]
  rw [← sum_range_add fun m => weight_r i p q c n m * radial_r i p q (j + (rows_r i (q / 4) - 1 - n)) m]
  --> ⊢ ∑ x ∈ range (spanMult_r i (q / 4) … + (mult_r i (q / 4) n - spanMult_r i (q / 4) ((rows_r i (q / 4) - 1 - n) / span_r))), weight_r i p q c n x * radial_r i p q (j + (rows_r i (q / 4) - 1 - n)) x = ∑ x ∈ range (mult_r i (q / 4) n), weight_r i p q c n x * radial_r i p q (j + (rows_r i (q / 4) - 1 - n)) x
  exact (sum_subset (range_mono (by omega)) fun m _ k => by rw [mem_range] at k; simp [weight_r, k]).symm

lemma source_ok (h : Checked_r i) (hp : p < patches_r i) (po : PatchOk_r i p) (hq : q < 5) (hf : pFirst_r i p ≤ q) {j : ℕ} (hj : j < pDown_r i p) :
    ‖(trial_r i).V q j (kap_r i * loc q (wallPt hl (pSide_r i p) (pMid_r i p))) - conj (cplx (wave_r i p q j)) * cplx (both_r i p q · j)‖ ≤ sourceErr_r i p q := by
  obtain ⟨-, -, h0, h1, -, geo⟩ := po
  --> h0 : 0 < pHalf_r i p;  h1 : pHalf_r i p < pRad_r i p
  --> geo : ∀ q < 5, q < pFirst_r i p ∨ 0 < away q (pSide_r i p) (pMid_r i p) + locX q (wallX (pSide_r i p) (pMid_r i p)) ∧ (cols_r i (q / 4) ≤ 1 ∨ reach (pSide_r i p) (pRad_r i p) < away q (pSide_r i p) (pMid_r i p))
  have ok := h.ok
  --> ok : (trial_r i).Ok
  have k0 : 0 < kap_r i := ok.pos
  have xo := ok.ok (q / 4) (by omega)
  --> xo : ((trial_r i).X (q / 4)).Ok
  have w : width_r i p q = cols_r i (q / 4) := if_pos ⟨hp, hf⟩
  obtain ⟨sl, pol⟩ := half_angle (z := loc q (wallPt hl (pSide_r i p) (pMid_r i p))) (by rw [← away_eq]; /-> ⊢ 0 < away q (pSide_r i p) (pMid_r i p) + (loc q (wallPt hl (pSide_r i p) (pMid_r i p))).re -/ exact ((geo q hq).resolve_left (by omega)).1)
  --> sl : loc q (wallPt hl (pSide_r i p) (pMid_r i p)) ∈ slitPlane
  --> pol : loc q (wallPt hl (pSide_r i p) (pMid_r i p)) = ↑‖loc q (wallPt hl (pSide_r i p) (pMid_r i p))‖ * cexp (↑(2 * Real.arctan ((loc q (wallPt hl (pSide_r i p) (pMid_r i p))).im / (‖loc q (wallPt hl (pSide_r i p) (pMid_r i p))‖ + (loc q (wallPt hl (pSide_r i p) (pMid_r i p))).re))) * I)
  have r0 : 0 < rad_r i p q := mul_pos k0 (by rw [away_eq]; /-> ⊢ 0 < ‖loc q (wallPt hl (pSide_r i p) (pMid_r i p))‖ -/ exact norm_pos_iff.2 (slitPlane_ne_zero sl))
  rw [← away_eq] at pol
  --> pol : … = ↑(away q (pSide_r i p) (pMid_r i p)) * cexp (↑(2 * Real.arctan (… / (away q (pSide_r i p) (pMid_r i p) + …))) * I)
  have sz := Trial.size_ok ok q (pSide_r i p) (t := pMid_r i p) (c := pMid_r i p) (ρ := pRad_r i p) (by simpa using (h0.trans h1).le)
  --> sz : ‖↑(trial_r i).κ * locC q (pSide_r i p) ↑(pMid_r i p)‖ ≤ (trial_r i).κ * (away q (pSide_r i p) (pMid_r i p) + reach (pSide_r i p) (pRad_r i p))
  rw [locC_real, trial_kap_r] at sz
  --> sz : ‖↑(kap_r i) * loc q (wallPt hl (pSide_r i p) (pMid_r i p))‖ ≤ kap_r i * …
  have hz : kap_r i * loc q (wallPt hl (pSide_r i p) (pMid_r i p)) = rad_r i p q * exp (angle_r i p q * I) := by
    rw [rad_r, ofReal_mul, mul_assoc, angle_r, if_pos hq]; /-> ⊢ … = ↑(kap_r i) * (↑(away q (pSide_r i p) (pMid_r i p)) * cexp (↑(2 * Real.arctan (locY q (wallY (pSide_r i p) (pMid_r i p)) / (away q (pSide_r i p) (pMid_r i p) + locX q (wallX (pSide_r i p) (pMid_r i p))))) * I)) -/ exact congrArg _ pol
  generalize kap_r i * loc q (wallPt hl (pSide_r i p) (pMid_r i p)) = z at *
  --> z : ℂ;  sz : ‖z‖ ≤ kap_r i * (away q (pSide_r i p) (pMid_r i p) + reach (pSide_r i p) (pRad_r i p))
  --> hz : z = ↑(rad_r i p q) * cexp (↑(angle_r i p q) * I)
  --> ⊢ ‖(trial_r i).V q (↑j) z - …‖ ≤ sourceErr_r i p q
  have nz : ‖z‖ = rad_r i p q := by simp [hz, r0.le]
  have z0 : z ≠ 0 := norm_pos_iff.1 (nz ▸ r0)
  have lg : log z = ⟨logRad_r i p q, angle_r i p q⟩ := by
    rw [hz]; apply log_polar r0 <;> rw [angle_r, if_pos hq] <;> generalize (_ / _ : ℝ) = x <;>
      linarith [Real.neg_pi_div_two_lt_arctan x, Real.arctan_lt_pi_div_two x]
  have ls : ∀ l, cplx (logs_r i p q l) = (trial_r i).ph q * (log z ^ l / l.factorial) := fun l => by
    --> l : ℕ  ⊢ cplx (logs_r i p q l) = (trial_r i).ph q * (log z ^ l / ↑l.factorial)
    rw [lg, log_powers (f := logs_r i p q) (a := logRad_r i p q) (b := angle_r i p q) fun l c => by rw [logs_r]; /-> c : ℕ  ⊢ (if l + 1 = 0 then if q = 4 ∧ parY_r i = 0 then 1 - ↑c else -↑c else (logRad_r i p q * logs_r i p q (l + 1 - 1) c - sg c * angle_r i p q * logs_r i p q (l + 1 - 1) (1 - c)) / ↑(l + 1)) = (logRad_r i p q * logs_r i p q l c - sg c * angle_r i p q * logs_r i p q l (1 - c)) / ↑(l + 1) -/ rfl]
    --> ⊢ cplx (logs_r i p q 0) * ({ re := logRad_r i p q, im := angle_r i p q } ^ l / ↑l.factorial) = (trial_r i).ph q * ({ re := logRad_r i p q, im := angle_r i p q } ^ l / ↑l.factorial)
    congr 1
    --> ⊢ cplx (logs_r i p q 0) = (trial_r i).ph q
    by_cases h : q = 4 ∧ parY_r i = 0 <;> simp [Complex.ext_iff, logs_r.eq_1 _ _ _ 0, Trial.ph, trial_r, h]
  have wt : ∀ n < rows_r i (q / 4), ∀ m < mult_r i (q / 4) n, cplx (weight_r i p q · n m) =
      z ^ (n + 1) * ∑ l ∈ range (mult_r i (q / 4) n - m), coef_r i (q / 4) n (m + l) * ((trial_r i).ph q * (log z ^ l / l.factorial)) := fun n hn m hm => by
    --> n : ℕ;  hn : n < rows_r i (q / 4);  m : ℕ;  hm : m < mult_r i (q / 4) n
    --> ⊢ (cplx fun x => weight_r i p q x n m) = z ^ (n + 1) * ∑ l ∈ range (mult_r i (q / 4) n - m), ↑(coef_r i (q / 4) n (m + l)) * ((trial_r i).ph q * (log z ^ l / ↑l.factorial))
    simp only [weight_r, hm, show m < width_r i p q from w ▸ hm.trans_le (xo n hn).2, and_self, if_true, ← ls]
    --> ⊢ (cplx fun x => rad_r i p q ^ (n + 1) * (wave_r i p q (n + 1) 0 * logSum_r i p q n m x - sg x * wave_r i p q (n + 1) 1 * logSum_r i p q n m (1 - x))) = z ^ (n + 1) * ∑ x ∈ range (mult_r i (q / 4) n - m), ↑(coef_r i (q / 4) n (m + x)) * cplx (logs_r i p q x)
    rw [cplx_smul, cplx_mul (wave_r i p q (n + 1)) (logSum_r i p q n m), wave_eq, hz, mul_pow, ofReal_pow, mul_assoc]
    --> ⊢ ↑(rad_r i p q) ^ (n + 1) * (cexp (↑(angle_r i p q) * I) ^ (n + 1) * cplx (logSum_r i p q n m)) = ↑(rad_r i p q) ^ (n + 1) * (cexp (↑(angle_r i p q) * I) ^ (n + 1) * …)
    congr 2
    --> ⊢ cplx (logSum_r i p q n m) = …
    apply Complex.ext <;> simp [logSum_r]
  obtain ⟨ε, hε⟩ : ∃ ε, ε = radialErr i p q * (∑ n ∈ range (rows_r i (q / 4)), ∑ m ∈ range (mult_r i (q / 4) n),
    (|weight_r i p q 0 n m| + |weight_r i p q 1 n m|)) * (rad_r i p q + 1 / rad_r i p q) ^ pDown_r i p := ⟨_, rfl⟩
  have sh : ∀ a, (a = 0 ∨ j < pUp_r i p) → ∀ J : ℤ, J = (if a = 0 then j else -j : ℤ) →
      ‖(trial_r i).ph q * ((trial_r i).X (q / 4)).U J z - z ^ (-J) * cplx (shift_r i p q a j)‖ ≤ ε := fun a ha J hJ => by
    --> a : ℕ;  ha : a = 0 ∨ j < pUp_r i p;  J : ℤ;  hJ : J = if a = 0 then ↑j else -↑j
    --> ⊢ ‖(trial_r i).ph q * ((trial_r i).X (q / 4)).U J z - z ^ (-J) * cplx (shift_r i p q a j)‖ ≤ ε
    have : cplx (shift_r i p q a j) = ∑ n ∈ range (rows_r i (q / 4)), ∑ m ∈ range (mult_r i (q / 4) n),
        cplx (weight_r i p q · n m) * radial_r i p q ((if a = 0 then pUp_r i p + 1 + j else pUp_r i p + 1 - j) + (rows_r i (q / 4) - 1 - n)) m := by
      apply Complex.ext <;> refine (convolve_eq h hp hq hf _ (by split_ifs <;> omega)).trans ?_ <;> simp
    rw [this, Expn.U_weights _ z0, ← mul_sub, hε, mul_comm]
    refine norm_mul_le_of_le ?_ ?_
    · erw [← sum_sub_distrib, mul_sum]
      refine norm_sum_le_of_le _ fun n hn => ?_
      --> n : ℕ;  hn : n ∈ range ((trial_r i).X (q / 4)).rows  ⊢ (long)
      erw [← sum_sub_distrib, mul_sum]
      refine norm_sum_le_of_le _ fun m hm => ?_
      --> m : ℕ;  hm : m ∈ range (((trial_r i).X (q / 4)).mult n)
      --> ⊢ ‖(z ^ (n + 1) * ∑ l ∈ range (((trial_r i).X (q / 4)).mult n - m), ↑(((trial_r i).X (q / 4)).c n (m + l)) * ((trial_r i).ph q * (log z ^ l / ↑l.factorial))) * fZ (↑n + 1 - J) m (z * (starRingEnd ℂ) z) - (cplx fun x => weight_r i p q x n m) * ↑(radial_r i p q ((if a = 0 then pUp_r i p + 1 + j else pUp_r i p + 1 - j) + (rows_r i (q / 4) - 1 - n)) m)‖ ≤ radialErr i p q * (|weight_r i p q 0 n m| + |weight_r i p q 1 n m|)
      have hn : n < rows_r i (q / 4) := mem_range.1 hn
      rw [mem_range] at hm
      --> hm : m < ((trial_r i).X (q / 4)).mult n
      erw [← wt n hn m hm, ← mul_sub, mul_comm, mul_conj', nz]
      --> ⊢ ‖(fZ (↑n + 1 - J) m (↑(rad_r i p q) ^ 2) - …) * cplx fun x => weight_r i p q x n m‖ ≤ …
      refine norm_mul_le_of_le ?_ (norm_le_abs_re_add_abs_im _)
      --> ⊢ ‖… - …‖ ≤ radialErr i p q
      have t : top_r i p q = rows_r i (q / 4) + pUp_r i p + 1 := rfl
      rw [show (n + 1 - J : ℤ) = top_r i p q - ((if a = 0 then pUp_r i p + 1 + j else pUp_r i p + 1 - j) + (rows_r i (q / 4) - 1 - n) : ℕ) by split_ifs at hJ ⊢ <;> omega]
      --> ⊢ ‖fZ (↑(top_r i p q) - ↑…) m (↑(rad_r i p q) ^ 2) - ↑(radial_r i p q ((if a = 0 then pUp_r i p + 1 + j else pUp_r i p + 1 - j) + (rows_r i (q / 4) - 1 - n)) m)‖ ≤ radialErr i p q
      exact radial_ok w r0.le (by split_ifs <;> omega) (hm.trans_le (xo n hn).2)
    --> ⊢ ‖z ^ (-J)‖ ≤ (rad_r i p q + 1 / rad_r i p q) ^ pDown_r i p
    · have i0 := one_div_pos.2 r0
      --> i0 : 0 < 1 / rad_r i p q
      refine le_trans ?_ (pow_le_pow_right₀ (by nlinarith [mul_one_div_cancel r0.ne']) hj.le)
      --> ⊢ ‖z ^ (-J)‖ ≤ (rad_r i p q + 1 / rad_r i p q) ^ j
      rw [hJ]; /-> ⊢ ‖z ^ (-if a = 0 then ↑j else -↑j)‖ ≤ (rad_r i p q + 1 / rad_r i p q) ^ j -/ split_ifs <;> simp only [neg_neg, zpow_neg, zpow_natCast, ← inv_pow, norm_pow, norm_inv, nz] <;> gcongr <;> simp [r0.le]
  have A := sh 0 (.inl rfl) j rfl
  --> A : ‖(trial_r i).ph q * ((trial_r i).X (q / 4)).U (↑j) z - z ^ (-↑j) * cplx (shift_r i p q 0 j)‖ ≤ ε
  have S := fun j h => Expn.U_small xo sz (J := pUp_r i p) (j := j) h
  --> S : ∀ (j : ℕ), pUp_r i p ≤ j → ‖((trial_r i).X (q / 4)).U (-↑j) z‖ ≤ ((trial_r i).X (q / 4)).maj (kap_r i * (away q (pSide_r i p) (pMid_r i p) + reach (pSide_r i p) (pRad_r i p))) 0 * ((2 * (kap_r i * (away q (pSide_r i p) (pMid_r i p) + reach (pSide_r i p) (pRad_r i p)))) ^ pUp_r i p / ↑(pUp_r i p).factorial * Real.exp (2 * (kap_r i * (away q (pSide_r i p) (pMid_r i p) + reach (pSide_r i p) (pRad_r i p)))))
  rw [show sourceErr_r i p q = ε + ((trial_r i).X (q / 4)).maj _ 0 * _ from congrArg (· + _) hε.symm]
  --> ⊢ … ≤ ε + ((trial_r i).X (q / 4)).maj (size_r i q (pSide_r i p) (pMid_r i p) (pRad_r i p)) 0 * ((2 * size_r i q (pSide_r i p) (pMid_r i p) (pRad_r i p)) ^ pUp_r i p / ↑(pUp_r i p).factorial * Real.exp (2 * size_r i q (pSide_r i p) (pMid_r i p) (pRad_r i p)))
  simp only [size_r]
  --> ⊢ … ≤ ε + ((trial_r i).X (q / 4)).maj (kap_r i * (away q (pSide_r i p) (pMid_r i p) + reach (pSide_r i p) (pRad_r i p))) 0 * ((2 * (kap_r i * (away q (pSide_r i p) (pMid_r i p) + reach (pSide_r i p) (pRad_r i p)))) ^ pUp_r i p / ↑(pUp_r i p).factorial * Real.exp (2 * (kap_r i * (away q (pSide_r i p) (pMid_r i p) + reach (pSide_r i p) (pRad_r i p)))))
  generalize ((trial_r i).X (q / 4)).maj _ 0 * _ = δ at S ⊢
  --> δ : ℝ;  S : ∀ (j : ℕ), pUp_r i p ≤ j → ‖((trial_r i).X (q / 4)).U (-↑j) z‖ ≤ δ
  --> ⊢ ‖(trial_r i).V q (↑j) z - (starRingEnd ℂ) (cplx (wave_r i p q j)) * cplx fun x => both_r i p q x j‖ ≤ ε + δ
  have e0 := (norm_nonneg _).trans A
  --> e0 : 0 ≤ ε
  have d0 := (norm_nonneg _).trans (S _ le_rfl)
  --> d0 : 0 ≤ δ
  have B : ‖conj ((trial_r i).ph q * ((trial_r i).X (q / 4)).U (-j) z - if j < pUp_r i p then z ^ j * cplx (shift_r i p q 1 j) else 0)‖ ≤ ε + δ := by
    rw [norm_conj]; split_ifs with h
    --> h : j < pUp_r i p
    --> ⊢ ‖(trial_r i).ph q * ((trial_r i).X (q / 4)).U (-↑j) z - z ^ j * cplx (shift_r i p q 1 j)‖ ≤ ε + δ
    · simpa using (sh 1 (.inr h) (-j) rfl).trans (le_add_of_nonneg_right d0)
    --> h : ¬j < pUp_r i p  ⊢ ‖(trial_r i).ph q * ((trial_r i).X (q / 4)).U (-↑j) z - 0‖ ≤ ε + δ
    · simpa using (S j (by omega)).trans (le_add_of_nonneg_left e0)
  refine le_of_eq_of_le (congrArg _ ?_) ((norm_mul_le_of_le (le_refl ‖(2⁻¹ : ℂ)‖) (norm_add_le_of_le A (norm_mul_le_of_le (le_refl ‖(-1 : ℂ) ^ j‖) B))).trans (by simp; /-> ⊢ 2⁻¹ * (ε + (ε + δ)) ≤ ε + δ -/ linarith))
  --> ⊢ ((trial_r i).V q (↑j) z - …) = 2⁻¹ * ((trial_r i).ph q * ((trial_r i).X (q / 4)).U (↑j) z - z ^ (-↑j) * cplx (shift_r i p q 0 j) + (-1) ^ j * (starRingEnd ℂ) ((trial_r i).ph q * ((trial_r i).X (q / 4)).U (-↑j) z - if j < pUp_r i p then z ^ j * cplx (shift_r i p q 1 j) else 0))
  have : cplx (both_r i p q · j) = (cplx (shift_r i p q 0 j) / (rad_r i p q ^ j : ℝ) + if j < pUp_r i p then ((-rad_r i p q) ^ j : ℝ) * conj (cplx (shift_r i p q 1 j)) else 0) / 2 := by
    split_ifs with h <;> apply Complex.ext <;> simp [both_r, hp, hf, hj, h, -ofReal_pow]
  have u := inv_eq_conj (norm_exp_ofReal_mul_I (angle_r i p q))
  --> u : (cexp (↑(angle_r i p q) * I))⁻¹ = (starRingEnd ℂ) (cexp (↑(angle_r i p q) * I))
  rw [this, wave_eq, Trial.V]
  --> ⊢ 2⁻¹ * (… + (-1) ^ ↑j * (starRingEnd ℂ) ((trial_r i).ph q * ((trial_r i).X (q / 4)).U (-↑j) z)) - (starRingEnd ℂ) (cexp (↑(angle_r i p q) * I) ^ j) * ((cplx (shift_r i p q 0 j) / ↑(rad_r i p q ^ j) + if j < pUp_r i p then ↑((-rad_r i p q) ^ j) * (starRingEnd ℂ) (cplx (shift_r i p q 1 j)) else 0) / 2) = 2⁻¹ * ((trial_r i).ph q * ((trial_r i).X (q / 4)).U (↑j) z - … + …)
  generalize (trial_r i).ph q * ((trial_r i).X (q / 4)).U j z = a
  --> a : ℂ  ⊢ 2⁻¹ * (a + …) - … = 2⁻¹ * (a - … + …)
  generalize (trial_r i).ph q * ((trial_r i).X (q / 4)).U (-j) z = b
  --> b : ℂ
  --> ⊢ 2⁻¹ * (a + (-1) ^ ↑j * (starRingEnd ℂ) b) - … = 2⁻¹ * (… + (-1) ^ j * (starRingEnd ℂ) (b - …))
  split_ifs <;> simp only [hz, map_sub, map_mul, map_pow, map_zero, conj_ofReal, ← u, zpow_neg, zpow_natCast, ofReal_pow, ofReal_neg] <;> ring

lemma jet_ok (ok : Checked_r i) (hp : p < patches_r i) (po : PatchOk_r i p) (f : ℕ) {j : ℕ} (hj : j < pDown_r i p) :
    ‖(trial_r i).W (pFirst_r i p) (pSide_r i p) j (pMid_r i p) - cplx (jet_r i p f j)‖ ≤ jetErr_r i p := by
  have a : cplx (jet_r i p f j) = dir (pSide_r i p) (pMid_r i p) ^ j * cplx (flat_r i p j) := by
    unfold jet_r; simp only [chop_eq]; rw [cplx_mul (wave_r i p 5 j) (flat_r i p j), wave_eq]; /-> ⊢ cexp (↑(angle_r i p 5) * I) ^ j * cplx (flat_r i p j) = … -/ rfl
  have b : cplx (flat_r i p j) = ∑ q ∈ range 5, if q < pFirst_r i p then 0 else
      (sign_r i q * flipX q ^ j : ℝ) * mir q (conj (cplx (wave_r i p q j)) * cplx (both_r i p q · j)) := by
    apply Complex.ext <;> simp only [cplx_re, cplx_im, flat_r, re_sum, im_sum] <;> refine sum_congr rfl fun q _ => ?_ <;> split_ifs <;>
      simp [mir, -ofReal_mul, -ofReal_pow]
    --> q : ℕ;  x✝ : q ∈ range 5;  h✝ : ¬q < pFirst_r i p
    --> ⊢ sign_r i q * flipX q ^ j * (flipX q * flipY q) * (wave_r i p q j 0 * both_r i p q 1 j + -(wave_r i p q j 1 * both_r i p q 0 j)) = sign_r i q * flipX q ^ j * (flipX q * flipY q * (wave_r i p q j 0 * both_r i p q 1 j + -(wave_r i p q j 1 * both_r i p q 0 j)))
    ring
  rw [a, b, Trial.W, zpow_natCast, ← mul_sub, norm_mul, norm_pow, norm_dir, one_pow, one_mul, Trial.F, ← sum_sub_distrib, jetErr_r, if_pos hp]
  --> ⊢ ‖∑ x ∈ range 5, ((if x < pFirst_r i p then 0 else (trial_r i).Y x (↑j) (wallPt hl (pSide_r i p) (pMid_r i p))) - if x < pFirst_r i p then 0 else ↑(sign_r i x * flipX x ^ j) * mir x ((starRingEnd ℂ) (cplx (wave_r i p x j)) * cplx fun x_1 => both_r i p x x_1 j))‖ ≤ ∑ q ∈ range 5, if q < pFirst_r i p then 0 else sourceErr_r i p q
  refine norm_sum_le_of_le _ fun q hq => ?_
  --> q : ℕ;  hq : q ∈ range 5
  --> ⊢ ‖(if q < pFirst_r i p then 0 else (trial_r i).Y q (↑j) …) - if q < pFirst_r i p then 0 else ↑(sign_r i q * flipX q ^ j) * mir q ((starRingEnd ℂ) (cplx (wave_r i p q j)) * cplx fun x => both_r i p q x j)‖ ≤ …
  split_ifs with h
  --> h : q < pFirst_r i p  ⊢ ‖0 - 0‖ ≤ 0
  · simp
  --> h : ¬q < pFirst_r i p  ⊢ ‖… - …‖ ≤ sourceErr_r i p q
  refine le_of_eq_of_le ?_ (source_ok ok hp po (mem_range.1 hq) (by omega) hj)
  --> ⊢ … = ‖(trial_r i).V q (↑j) (↑(kap_r i) * loc q (wallPt hl (pSide_r i p) (pMid_r i p))) - (starRingEnd ℂ) (cplx (wave_r i p q j)) * cplx fun x => both_r i p q x j‖
  have m : ∀ a b, ‖mir q a - mir q b‖ = ‖a - b‖ := fun a b => by
    --> a b : ℂ  ⊢ ‖mir q a - mir q b‖ = ‖a - b‖
    simp [norm_eq_sqrt_sq_add_sq, mir, ← mul_sub, mul_pow, ← sq_abs (flipX q), ← sq_abs (flipY q), -sq_abs]
  rw [Trial.Y, zpow_natCast, show sign_r i q = (trial_r i).sign q from rfl, ← mul_sub]
  --> ⊢ ‖↑((trial_r i).sign q * flipX q ^ j) * (mir q ((trial_r i).V q (↑j) (↑(trial_r i).κ * …)) - mir q (… * cplx fun x => both_r i p q x j))‖ = ‖(trial_r i).V q (↑j) (↑(kap_r i) * loc q (wallPt hl (pSide_r i p) (pMid_r i p))) - (starRingEnd ℂ) (cplx (wave_r i p q j)) * cplx fun x => both_r i p q x j‖
  simp [m]

lemma lad_eq {f k : ℕ} (hf : f < 2) (hk : k < ladTerms_r i e f) (j : ℕ) : lad_r i e f k j = ladR (kap_r i) e f k j := by
  induction k generalizing j with
  --> hk : 0 < ladTerms_r i e f  ⊢ lad_r i e f 0 j = ladR (kap_r i) e f 0 j
  | zero => rw [lad_r]; simp [ladR, hk.ne']; /-> ⊢ 1 < j → ¬j = f -/ omega
  | succ k ih =>
    --> ih : k < ladTerms_r i e f → ∀ (j : ℕ), lad_r i e f k j = ladR (kap_r i) e f k j
    --> hk : k + 1 < ladTerms_r i e f  ⊢ lad_r i e f (k + 1) j = ladR (kap_r i) e f (k + 1) j
    rw [lad_r]
    by_cases h : k + 1 + 1 < j
    --> h : k + 1 + 1 < j  ⊢ (long)
    · rw [if_pos (.inl h), ladR_zero hf h]
    --> h : ¬k + 1 + 1 < j  ⊢ (long)
    · rw [if_neg (by omega), if_neg (by omega), chop_eq]; /-> ⊢ (sg (j + (k + 1 - 1)) * ↑(e * j) * lad_r i e f (k + 1 - 1) j + kap_r i * ((if j = 0 then 0 else if j = 1 then (1 + sg (k + 1 - 1)) * lad_r i e f (k + 1 - 1) 0 else lad_r i e f (k + 1 - 1) (j - 1)) - lad_r i e f (k + 1 - 1) (j + 1))) / ↑(k + 1) = ladR (kap_r i) e f (k + 1) j -/ simp only [Nat.add_sub_cancel, ih (by omega), ladR]

lemma far_ok (ok : Checked_r i) (hp : p < patches_r i) (po : PatchOk_r i p) (hd : d < 3) {t : ℝ} (ht : |t - pMid_r i p| ≤ pHalf_r i p) {N : ℕ} (hN : N ≤ pTerms_r i p d) :
    |(trial_r i).g (pFirst_r i p) (pSide_r i p) d t - horner_r i p d ((t - pMid_r i p) / pHalf_r i p) 0 N| ≤
      pBound_r i p * (|(t - pMid_r i p) / pRad_r i p| ^ N / (1 - |(t - pMid_r i p) / pRad_r i p|)) + polyErr_r i p d := by
  have ⟨he, _, h0, h1, tm, geo⟩ := po
  --> he : pSide_r i p < 2;  left✝ : pFirst_r i p < 2;  h0 : 0 < pHalf_r i p;  h1 : pHalf_r i p < pRad_r i p
  --> tm : ∀ d < 3, pTerms_r i p d + 2 ≤ pDown_r i p ∧ pTerms_r i p d < ladTerms_r i (pSide_r i p) (d / 2)
  --> geo : ∀ q < 5, q < pFirst_r i p ∨ 0 < away q (pSide_r i p) (pMid_r i p) + locX q (wallX (pSide_r i p) (pMid_r i p)) ∧ (cols_r i (q / 4) ≤ 1 ∨ reach (pSide_r i p) (pRad_r i p) < away q (pSide_r i p) (pMid_r i p))
  have r0 := h0.trans h1
  --> r0 : 0 < pRad_r i p
  obtain ⟨t1, t2⟩ := tm d hd
  --> t1 : pTerms_r i p d + 2 ≤ pDown_r i p;  t2 : pTerms_r i p d < ladTerms_r i (pSide_r i p) (d / 2)
  have T := Trial.g_taylor ok.ok (first := pFirst_r i p) (x := (t - pMid_r i p) / pRad_r i p) he hd
    (fun q hq hf => (half_angle (by rw [← away_eq]; exact ((geo q (by omega)).resolve_left (by omega)).1)).1)
    (Trial.g_holo ok.ok (turn := 0) (line_holo (pMid_r i p) r0.le) (fun q hq hf => Trial.src_far ok.ok hq (line_holo _ r0.le) (by simp)
      ((geo q hq).resolve_left (by omega)).2) d) N (by rw [abs_div, abs_of_pos r0, div_lt_one r0]; /-> ⊢ |t - pMid_r i p| < pRad_r i p -/ linarith)
  rw [mul_div_cancel₀ _ r0.ne', add_sub_cancel] at T
  have H : ∀ x n k, horner_r i p d x k n = ∑ a ∈ range n, poly_r i p d (k + a) * x ^ a := fun x n => by
    --> x : ℝ;  n : ℕ  ⊢ ∀ (k : ℕ), horner_r i p d x k n = ∑ a ∈ range n, poly_r i p d (k + a) * x ^ a
    induction n with
    --> ⊢ ∀ (k : ℕ), horner_r i p d x k 0 = ∑ a ∈ range 0, poly_r i p d (k + a) * x ^ a
    | zero => intro k; rw [horner_r]; /-> k : ℕ  ⊢ (if 0 = 0 then 0 else poly_r i p d k + chop (x * horner_r i p d x (k + 1) (0 - 1)) (big_r i d)) = … -/ simp
    | succ n ih =>
      --> ih : ∀ (k : ℕ), horner_r i p d x k n = ∑ a ∈ range n, poly_r i p d (k + a) * x ^ a
      --> ⊢ ∀ (k : ℕ), horner_r i p d x k (n + 1) = ∑ a ∈ range (n + 1), poly_r i p d (k + a) * x ^ a
      intro k
      --> k : ℕ
      rw [horner_r, if_neg (by omega), chop_eq, Nat.add_sub_cancel, ih, sum_range_succ', mul_sum, add_comm]
      --> ⊢ ∑ i_1 ∈ range n, x * (poly_r i p d (k + 1 + i_1) * x ^ i_1) + poly_r i p d k = ∑ k_1 ∈ range n, poly_r i p d (k + (k_1 + 1)) * x ^ (k_1 + 1) + poly_r i p d (k + 0) * x ^ 0
      exact congrArg₂ _ (sum_congr rfl fun a _ => by ring_nf) (by simp)
  rw [pBound_r, if_pos hp]
  --> ⊢ … ≤ bound_r i (pFirst_r i p) (pSide_r i p) (pMid_r i p) (pRad_r i p) 0 * … + polyErr_r i p d
  refine (abs_sub_le _ _ _).trans (add_le_add T ?_)
  --> ⊢ |∑ k ∈ range N, (pRad_r i p ^ k * if d = 0 then 1 else if d = 1 then ↑k + 1 else sg (pSide_r i p) * (2 * (trial_r i).κ)) * (trial_r i).tk (pFirst_r i p) (pSide_r i p) (d / 2) (k + d % 2) (pMid_r i p) * ((t - pMid_r i p) / pRad_r i p) ^ k - …| ≤ polyErr_r i p d
  have j0 := (norm_nonneg _).trans (jet_ok ok hp po 0 (j := 0) (by omega))
  --> j0 : 0 ≤ jetErr_r i p
  rw [H, ← sum_sub_distrib, polyErr_r, mul_sum]
  --> ⊢ |∑ x ∈ range N, ((pRad_r i p ^ x * if d = 0 then 1 else if d = 1 then ↑x + 1 else …) * (trial_r i).tk (pFirst_r i p) (pSide_r i p) (d / 2) (x + d % 2) (pMid_r i p) * ((t - pMid_r i p) / pRad_r i p) ^ x - poly_r i p d (0 + x) * ((t - pMid_r i p) / pHalf_r i p) ^ x)| ≤ ∑ i_1 ∈ range (pTerms_r i p d), jetErr_r i p * (|factor_r i p d i_1| * ladSum_r i (pSide_r i p) (d / 2) (i_1 + d % 2))
  refine le_trans (abs_sum_le_of fun k hk => ?_) (sum_le_sum_of_subset_of_nonneg (range_mono hN) fun k _ _ => by unfold ladSum_r; /-> k : ℕ;  x✝¹ : k ∈ range (pTerms_r i p d);  x✝ : k ∉ range N  ⊢ 0 ≤ jetErr_r i p * (|factor_r i p d k| * ∑ j ∈ range (k + d % 2 + 2), |lad_r i (pSide_r i p) (d / 2) (k + d % 2) j|) -/ positivity)
  --> k : ℕ;  hk : k < N
  --> ⊢ |(pRad_r i p ^ k * if d = 0 then 1 else if d = 1 then ↑k + 1 else …) * (trial_r i).tk (pFirst_r i p) (pSide_r i p) (d / 2) (k + d % 2) (pMid_r i p) * ((t - pMid_r i p) / pRad_r i p) ^ k - poly_r i p d (0 + k) * ((t - pMid_r i p) / pHalf_r i p) ^ k| ≤ jetErr_r i p * (|factor_r i p d k| * ladSum_r i (pSide_r i p) (d / 2) (k + d % 2))
  have c : |(trial_r i).tk (pFirst_r i p) (pSide_r i p) (d / 2) (k + d % 2) (pMid_r i p) - taylor_r i p (d / 2) (k + d % 2)| ≤
      ladSum_r i (pSide_r i p) (d / 2) (k + d % 2) * jetErr_r i p := by
    rw [taylor_r, if_pos (by omega), Trial.tk, ← sum_sub_distrib, ladSum_r, sum_mul]
    --> ⊢ |∑ x ∈ range (k + d % 2 + 2), (ladR (trial_r i).κ (pSide_r i p) (d / 2) (k + d % 2) x * part (x + (k + d % 2)) ((trial_r i).W (pFirst_r i p) (pSide_r i p) (↑x) (pMid_r i p)) - lad_r i (pSide_r i p) (d / 2) (k + d % 2) x * jet_r i p (d / 2) x ((x + (k + d % 2)) % 2))| ≤ ∑ i_1 ∈ range (k + d % 2 + 2), |lad_r i (pSide_r i p) (d / 2) (k + d % 2) i_1| * jetErr_r i p
    refine abs_sum_le_of fun j hj => ?_
    --> j : ℕ;  hj : j < k + d % 2 + 2
    --> ⊢ |ladR (trial_r i).κ (pSide_r i p) (d / 2) (k + d % 2) j * part (j + (k + d % 2)) ((trial_r i).W (pFirst_r i p) (pSide_r i p) (↑j) (pMid_r i p)) - lad_r i (pSide_r i p) (d / 2) (k + d % 2) j * jet_r i p (d / 2) j ((j + (k + d % 2)) % 2)| ≤ |lad_r i (pSide_r i p) (d / 2) (k + d % 2) j| * jetErr_r i p
    rw [trial_kap_r, ← lad_eq (by omega) (by omega), ← mul_sub]
    --> ⊢ |… * (part (j + (k + d % 2)) ((trial_r i).W (pFirst_r i p) (pSide_r i p) (↑j) (pMid_r i p)) - …)| ≤ …
    refine abs_mul_le_of le_rfl (le_trans ?_ (jet_ok ok hp po (d / 2) (j := j) (by omega)))
    --> ⊢ |… - …| ≤ ‖(trial_r i).W (pFirst_r i p) (pSide_r i p) (↑j) (pMid_r i p) - cplx (jet_r i p (d / 2) j)‖
    rcases Nat.mod_two_eq_zero_or_one (j + (k + d % 2)) with h | h <;> rw [part, h]
    --> h : (j + (k + d % 2)) % 2 = 0
    --> ⊢ |(if 0 = 0 then ….re else ((trial_r i).W (pFirst_r i p) (pSide_r i p) (↑j) (pMid_r i p)).im) - jet_r i p (d / 2) j 0| ≤ …
    exacts [le_of_eq_of_le (by simp) (abs_re_le_norm _), le_of_eq_of_le (by simp) (abs_im_le_norm _)]
  have x : |((t - pMid_r i p) / pHalf_r i p) ^ k| ≤ 1 := by
    rw [abs_pow]; /-> ⊢ |(t - pMid_r i p) / pHalf_r i p| ^ k ≤ 1 -/ exact pow_le_one₀ (abs_nonneg _) (by rwa [abs_div, abs_of_pos h0, div_le_one h0])
  refine le_of_eq_of_le (congrArg _ ?_) ((abs_mul_le_of (abs_mul_le_of (le_refl |factor_r i p d k|) c) x).trans_eq (by ring))
  --> ⊢ … = factor_r i p d k * ((trial_r i).tk (pFirst_r i p) (pSide_r i p) (d / 2) (k + d % 2) (pMid_r i p) - taylor_r i p (d / 2) (k + d % 2)) * ((t - pMid_r i p) / pHalf_r i p) ^ k
  simp only [zero_add, poly_r, show k < pTerms_r i p d by omega, if_true, chop_eq, factor_r, trial_kap_r, div_pow]
  field_simp

lemma raw_ok (sh : Shared) (h : Checked_r i) (he : e < 2) {j : ℕ} (hj : j < 3) {y : ℂ} {r : ℝ} (hr : ‖y‖ = r) (r1 : r ≤ 1)
    (hy : y ^ 2 = (r ^ 2 : ℝ) + I * e * (r ^ 2 : ℝ) * y) :
    ‖((trial_r i).X 0).U (1 - j) (kap_r i * y) - ∑ l ∈ range (cols_r i 0), ∑ c ∈ range 4, log (kap_r i * y) ^ l / l.factorial * bas y c *
      (∑ k ∈ range (block_r * blocks_r i), nearRaw_r i e j l c k * (r ^ 2) ^ k : ℝ)‖ ≤ nearTail_r i j := by
  have k0 : 0 < kap_r i := h.ok.pos
  have xo := h.ok.ok 0 (by omega)
  --> xo : ((trial_r i).X 0).Ok
  have nz : ‖kap_r i * y‖ = kap_r i * r := by simp [hr, k0.le]
  have hz := nz.trans_le (mul_le_of_le_one_right k0.le r1)
  --> hz : ‖↑(kap_r i) * y‖ ≤ kap_r i
  refine le_of_eq_of_le (congrArg _ ?_) (Expn.S_le_two xo le_rfl hz (Expn.log_ok hz) (Expn.sq_ok hz hz) hj (nearTerms_r i j))
  --> ⊢ … = (↑(kap_r i) * y) ^ j * ((trial_r i).X 0).S (fun n m => fN (n + j) m (↑(kap_r i) * y * (starRingEnd ℂ) (↑(kap_r i) * y)) - ∑ a ∈ range (nearTerms_r i j), term (n + j) m a (↑(kap_r i) * y * (starRingEnd ℂ) (↑(kap_r i) * y))) (↑(kap_r i) * y) (log (↑(kap_r i) * y))
  rw [Expn.S_sub, mul_sub, ← Expn.U_nat, mul_conj', nz]
  --> ⊢ … = ((trial_r i).X 0).U (1 - ↑j) (↑(kap_r i) * y) - (↑(kap_r i) * y) ^ j * ((trial_r i).X 0).S (fun n m => ∑ a ∈ range (nearTerms_r i j), term (n + j) m a (↑(kap_r i * r) ^ 2)) (↑(kap_r i) * y) (log (↑(kap_r i) * y))
  congr 1
  --> ⊢ ∑ l ∈ range (cols_r i 0), ∑ c ∈ range 4, log (↑(kap_r i) * y) ^ l / ↑l.factorial * bas y c * ↑(∑ k ∈ range (block_r * blocks_r i), nearRaw_r i e j l c k * (r ^ 2) ^ k) = (↑(kap_r i) * y) ^ j * ((trial_r i).X 0).S (fun n m => ∑ a ∈ range (nearTerms_r i j), term (n + j) m a (↑(kap_r i * r) ^ 2)) (↑(kap_r i) * y) (log (↑(kap_r i) * y))
  generalize log (kap_r i * y) = L
  --> L : ℂ
  --> ⊢ ∑ l ∈ range (cols_r i 0), ∑ c ∈ range 4, L ^ l / ↑l.factorial * bas y c * … = (↑(kap_r i) * y) ^ j * ((trial_r i).X 0).S … (↑(kap_r i) * y) L
  have raw : ∀ l, ∀ c ∈ range 4, ∑ k ∈ range (block_r * blocks_r i), nearRaw_r i e j l c k * (r ^ 2) ^ k =
      ∑ n ∈ range (rows_r i 0), redP e (n + j) c (r ^ 2) * ∑ a ∈ range (nearTerms_r i j), nearRow_r i j l n a * (r ^ 2) ^ a := fun l c hc => by
    --> l c : ℕ;  hc : c ∈ range 4
    --> ⊢ ∑ k ∈ range (block_r * blocks_r i), nearRaw_r i e j l c k * (r ^ 2) ^ k = ∑ n ∈ range (rows_r i 0), redP e (n + j) c (r ^ 2) * ∑ a ∈ range (nearTerms_r i j), nearRow_r i j l n a * (r ^ 2) ^ a
    simp only [nearRaw_r, sum_mul]
    --> ⊢ ∑ k ∈ range (block_r * blocks_r i), ∑ i_1 ∈ range (rows_r i 0), nearConv_r i e j l c k i_1 * (r ^ 2) ^ k = …
    rw [sum_comm]
    --> ⊢ ∑ y ∈ range (rows_r i 0), ∑ x ∈ range (block_r * blocks_r i), nearConv_r i e j l c x y * (r ^ 2) ^ x = …
    refine sum_congr rfl fun n hn => ?_
    --> n : ℕ;  hn : n ∈ range (rows_r i 0)
    --> ⊢ ∑ x ∈ range (block_r * blocks_r i), nearConv_r i e j l c x n * (r ^ 2) ^ x = …
    rw [mem_range] at *
    --> hc : c < 4;  hn : n < rows_r i 0
    by_cases m : l < mult_r i 0 n
    --> m : l < mult_r i 0 n
    · simp only [nearConv_r, m, if_true]
      --> ⊢ ∑ x ∈ range (block_r * blocks_r i), (∑ a ∈ range (min (redEnd e (n + j) c) (x + 1) - max ((n + j) / 2) (x + 1 - nearTerms_r i j)), red e (n + j) c (max ((n + j) / 2) (x + 1 - nearTerms_r i j) + a) * nearRow_r i j l n (x - (max ((n + j) / 2) (x + 1 - nearTerms_r i j) + a))) * (r ^ 2) ^ x = …
      exact window_product _ (sh.window _ (by have := h.basic.2.2.2.2.1; omega) e he c hc) (by unfold redEnd; split_ifs <;> omega) (by have := h.room j hj; /-> this : rows_r i 0 + 2 + nearTerms_r i j ≤ block_r * blocks_r i  ⊢ n + j + nearTerms_r i j ≤ block_r * blocks_r i -/ omega)
    --> m : ¬l < mult_r i 0 n
    · simp [nearConv_r, nearRow_r, m]
  trans ∑ l ∈ range (cols_r i 0), ∑ n ∈ range (rows_r i 0), L ^ l / l.factorial * y ^ (n + j) * (∑ a ∈ range (nearTerms_r i j), nearRow_r i j l n a * (r ^ 2) ^ a : ℝ)
  --> ⊢ … = ∑ l ∈ range (cols_r i 0), ∑ n ∈ range (rows_r i 0), L ^ l / ↑l.factorial * y ^ (n + j) * ↑(∑ a ∈ range (nearTerms_r i j), nearRow_r i j l n a * (r ^ 2) ^ a)
  · refine sum_congr rfl fun l _ => ?_
    --> l : ℕ;  x✝ : l ∈ range (cols_r i 0)
    --> ⊢ ∑ c ∈ range 4, L ^ l / ↑l.factorial * bas y c * ↑(∑ k ∈ range (block_r * blocks_r i), nearRaw_r i e j l c k * (r ^ 2) ^ k) = ∑ n ∈ range (rows_r i 0), L ^ l / ↑l.factorial * y ^ (n + j) * ↑(∑ a ∈ range (nearTerms_r i j), nearRow_r i j l n a * (r ^ 2) ^ a)
    simp only [red_pow hy (_ + j), mul_sum, sum_mul]
    --> ⊢ … = ∑ x ∈ range (rows_r i 0), ∑ i_1 ∈ range 4, L ^ l / ↑l.factorial * (bas y i_1 * ↑(redP e (x + j) i_1 (r ^ 2))) * ↑(∑ a ∈ range (nearTerms_r i j), nearRow_r i j l x a * (r ^ 2) ^ a)
    rw [sum_comm]
    --> ⊢ … = ∑ y_1 ∈ range 4, ∑ x ∈ range (rows_r i 0), L ^ l / ↑l.factorial * (bas y y_1 * ↑(redP e (x + j) y_1 (r ^ 2))) * …
    refine sum_congr rfl fun c hc => ?_
    --> c : ℕ;  hc : c ∈ range 4
    --> ⊢ … = ∑ x ∈ range (rows_r i 0), L ^ l / ↑l.factorial * (bas y c * ↑(redP e (x + j) c (r ^ 2))) * …
    rw [raw l c hc, ofReal_sum, mul_sum]
    --> ⊢ ∑ i_1 ∈ range (rows_r i 0), L ^ l / ↑l.factorial * bas y c * ↑(redP e (i_1 + j) c (r ^ 2) * ∑ a ∈ range (nearTerms_r i j), nearRow_r i j l i_1 a * (r ^ 2) ^ a) = …
    exact sum_congr rfl fun n _ => by rw [ofReal_mul]; /-> n : ℕ;  x✝ : n ∈ range (rows_r i 0)  ⊢ L ^ l / ↑l.factorial * bas y c * (↑(redP e (n + j) c (r ^ 2)) * ↑(∑ a ∈ range (nearTerms_r i j), nearRow_r i j l n a * (r ^ 2) ^ a)) = L ^ l / ↑l.factorial * (bas y c * ↑(redP e (n + j) c (r ^ 2))) * ↑(∑ a ∈ range (nearTerms_r i j), nearRow_r i j l n a * (r ^ 2) ^ a) -/ ring
  --> ⊢ ∑ l ∈ range (cols_r i 0), ∑ n ∈ range (rows_r i 0), L ^ l / ↑l.factorial * y ^ (n + j) * ↑(∑ a ∈ range (nearTerms_r i j), nearRow_r i j l n a * (r ^ 2) ^ a) = …
  rw [sum_comm, Expn.S, mul_sum]
  --> ⊢ ∑ y_1 ∈ range (rows_r i 0), ∑ x ∈ range (cols_r i 0), L ^ x / ↑x.factorial * y ^ (y_1 + j) * ↑(∑ a ∈ range (nearTerms_r i j), nearRow_r i j x y_1 a * (r ^ 2) ^ a) = ∑ i_1 ∈ range ((trial_r i).X 0).rows, (↑(kap_r i) * y) ^ j * ∑ m ∈ range (((trial_r i).X 0).mult i_1), ↑(((trial_r i).X 0).c i_1 m) * ((↑(kap_r i) * y) ^ i_1 * cv (fun m => ∑ a ∈ range (nearTerms_r i j), term (i_1 + j) m a (↑(kap_r i * r) ^ 2)) L m)
  refine sum_congr rfl fun n hn => ?_
  --> n : ℕ;  hn : n ∈ range ((trial_r i).X 0).rows
  --> ⊢ ∑ x ∈ range (cols_r i 0), L ^ x / ↑x.factorial * y ^ (n + j) * ↑(∑ a ∈ range (nearTerms_r i j), nearRow_r i j x n a * (r ^ 2) ^ a) = (↑(kap_r i) * y) ^ j * ∑ m ∈ range (((trial_r i).X 0).mult n), ↑(((trial_r i).X 0).c n m) * ((↑(kap_r i) * y) ^ n * cv (fun m => ∑ a ∈ range (nearTerms_r i j), term (n + j) m a (↑(kap_r i * r) ^ 2)) L m)
  simp only [fun (a : ℝ) b => mul_left_comm (a : ℂ) ((kap_r i * y) ^ n) b, ← mul_sum]
  --> ⊢ … = (↑(kap_r i) * y) ^ j * ((↑(kap_r i) * y) ^ n * ∑ i_1 ∈ range (((trial_r i).X 0).mult n), ↑(((trial_r i).X 0).c n i_1) * cv … L i_1)
  rw [Expn.flip, ← sum_subset (range_mono (show mult_r i 0 n ≤ cols_r i 0 from (xo n (mem_range.1 hn)).2)) fun l _ m => by
    --> l : ℕ;  x✝ : l ∈ range (cols_r i 0);  m : l ∉ range (mult_r i 0 n)
    --> ⊢ L ^ l / ↑l.factorial * y ^ (n + j) * ↑(∑ a ∈ range (nearTerms_r i j), nearRow_r i j l n a * (r ^ 2) ^ a) = 0
    rw [mem_range] at m; simp [nearRow_r, m], mul_sum, mul_sum]
  --> ⊢ ∑ x ∈ range (mult_r i 0 n), … = ∑ i_1 ∈ range (((trial_r i).X 0).mult n), (↑(kap_r i) * y) ^ j * ((↑(kap_r i) * y) ^ n * ∑ m ∈ range (((trial_r i).X 0).mult n - i_1), ↑(((trial_r i).X 0).c n (i_1 + m)) * (L ^ i_1 / ↑i_1.factorial * …))
  refine sum_congr rfl fun l hl => ?_
  --> l : ℕ;  hl : l ∈ range (((trial_r i).X 0).mult n)
  --> ⊢ L ^ l / ↑l.factorial * y ^ (n + j) * ↑(∑ a ∈ range (nearTerms_r i j), nearRow_r i j l n a * (r ^ 2) ^ a) = (↑(kap_r i) * y) ^ j * ((↑(kap_r i) * y) ^ n * ∑ m ∈ range (((trial_r i).X 0).mult n - l), ↑(((trial_r i).X 0).c n (l + m)) * (L ^ l / ↑l.factorial * …))
  simp only [ofReal_sum, mul_sum]
  --> ⊢ ∑ i_1 ∈ range (nearTerms_r i j), L ^ l / ↑l.factorial * y ^ (n + j) * ↑(nearRow_r i j l n i_1 * (r ^ 2) ^ i_1) = ∑ x ∈ …, ∑ i_1 ∈ range (nearTerms_r i j), (↑(kap_r i) * y) ^ j * ((↑(kap_r i) * y) ^ n * (↑(((trial_r i).X 0).c n (l + x)) * (L ^ l / ↑l.factorial * term (n + j) x i_1 (↑(kap_r i * r) ^ 2))))
  rw [sum_comm]
  --> ⊢ … = ∑ y_1 ∈ range (nearTerms_r i j), ∑ x ∈ …, (↑(kap_r i) * y) ^ j * ((↑(kap_r i) * y) ^ n * (↑(((trial_r i).X 0).c n (l + x)) * (L ^ l / ↑l.factorial * term (n + j) x y_1 (↑(kap_r i * r) ^ 2))))
  refine sum_congr rfl fun a ha => ?_
  --> a : ℕ;  ha : a ∈ range (nearTerms_r i j)
  --> ⊢ L ^ l / ↑l.factorial * y ^ (n + j) * ↑(nearRow_r i j l n a * (r ^ 2) ^ a) = ∑ x ∈ …, (↑(kap_r i) * y) ^ j * ((↑(kap_r i) * y) ^ n * (↑(((trial_r i).X 0).c n (l + x)) * (L ^ l / ↑l.factorial * term (n + j) x a (↑(kap_r i * r) ^ 2))))
  rw [nearRow_r, if_pos ⟨mem_range.1 hl, mem_range.1 ha⟩]
  --> ⊢ L ^ l / ↑l.factorial * y ^ (n + j) * ↑(nearEntry_r i j l n a * (r ^ 2) ^ a) = …
  simp only [nearEntry_r, chop_eq, ofReal_sum, mul_sum, sum_mul]
  --> ⊢ ∑ i_1 ∈ range (mult_r i 0 n - l), L ^ l / ↑l.factorial * y ^ (n + j) * ↑(kapSeries_r i a * (nearCoef_r i j n (l + i_1) * gam (n + j + a) i_1) * (r ^ 2) ^ a) = …
  refine sum_congr rfl fun m _ => ?_
  --> m : ℕ;  x✝ : m ∈ range (((trial_r i).X 0).mult n - l)
  --> ⊢ L ^ l / ↑l.factorial * y ^ (n + j) * ↑(kapSeries_r i a * (nearCoef_r i j n (l + m) * gam (n + j + a) m) * (r ^ 2) ^ a) = (↑(kap_r i) * y) ^ j * ((↑(kap_r i) * y) ^ n * (↑(((trial_r i).X 0).c n (l + m)) * (L ^ l / ↑l.factorial * term (n + j) m a (↑(kap_r i * r) ^ 2))))
  simp only [kapSeries_r, nearCoef_r, kapPow_r, term, trial_r]; push_cast; /-> ⊢ L ^ l / ↑l.factorial * y ^ (n + j) * ((-↑(kap_r i) ^ 2) ^ a / ↑a.factorial * (↑(kap_r i) ^ (n + j) * ↑(coef_r i 0 n (l + m)) * ↑(gam (n + j + a) m)) * (↑r ^ 2) ^ a) = (↑(kap_r i) * y) ^ j * ((↑(kap_r i) * y) ^ n * (↑(coef_r i 0 n (l + m)) * (L ^ l / ↑l.factorial * ((-(↑(kap_r i) * ↑r) ^ 2) ^ a / ↑a.factorial * ↑(gam (n + j + a) m))))) -/ ring

lemma dir_ok (i e P k : ℕ) : dir e (nodeT_r i e P k) = cplx (nodeDir_r i e P k) := by
  apply Complex.ext <;> simp [dir_eq, nodeDir_r]

lemma near_ok (sh : Shared) (h : Checked_r i) (he : e < 2) (hd : d < 3) (nr : isNear_r i e P k ≠ 0) (h1 : hh = 1) (t0 : 0 < nodeT_r i e P k) (t1 : nodeT_r i e P k ≤ 1) :
    |(trial_r i).own d (kap_r i * loc 0 (wallPt hl e (nodeT_r i e P k))) - near_r i e P k d| ≤ nearErr_r i e P k d := by
  have k0 : 0 < kap_r i := h.ok.pos
  have pi := Real.pi_gt_three
  --> pi : 3 < Real.pi
  have hs : ∀ t, Real.sin t = 2 * Real.sin (t / 2) * Real.cos (t / 2) := fun t => by rw [← Real.sin_two_mul]; /-> t : ℝ  ⊢ Real.sin t = Real.sin (2 * (t / 2)) -/ ring_nf
  have hc : ∀ t, Real.cos t = 1 - 2 * Real.sin (t / 2) ^ 2 := fun t => by rw [Real.sin_sq_eq_half_sub]; /-> t : ℝ  ⊢ Real.cos t = 1 - 2 * (1 / 2 - Real.cos (2 * (t / 2)) / 2) -/ ring_nf
  have r0 : 0 < nodeR_r i e P k := by
    unfold nodeR_r; split_ifs; /-> h✝ : e = 0  ⊢ 0 < nodeT_r i e P k -/ exacts [t0, mul_pos two_pos (Real.sin_pos_of_pos_of_lt_pi (by linarith) (by linarith))]
  have r1 : nodeR_r i e P k ≤ 1 := by unfold nodeR_r; /-> ⊢ (if e = 0 then nodeT_r i e P k else 2 * Real.sin (nodeT_r i e P k / 2)) ≤ 1 -/ split_ifs <;> linarith [Real.sin_le (half_pos t0).le]
  have y1 : loc 0 (wallPt hl e (nodeT_r i e P k)) = cplx (nodeY_r i e P k) := by
    interval_cases e <;> simp [Complex.ext_iff, loc, locX, locY, flipX, flipY, wallPt, h1, nodeY_r, nodeDir_r, nodeR_r]
    --> he : 1 < 2;  nr : isNear_r i 1 P k ≠ 0;  t0 : 0 < nodeT_r i 1 P k;  t1 : nodeT_r i 1 P k ≤ 1
    --> r0 : 0 < nodeR_r i 1 P k;  r1 : nodeR_r i 1 P k ≤ 1
    --> ⊢ 1 + -Real.cos (nodeT_r i 1 P k) = (2 * Real.sin (nodeT_r i 1 P k / 2)) ^ 2 / 2
    rw [hc]; /-> ⊢ 1 + -(1 - 2 * Real.sin (nodeT_r i 1 P k / 2) ^ 2) = (2 * Real.sin (nodeT_r i 1 P k / 2)) ^ 2 / 2 -/ ring
  have y2 : cplx (nodeY_r i e P k) = nodeR_r i e P k * exp (nodeLog_r i e P k 1 * I) := by
    rw [Complex.ext_iff, re_ofReal_mul, im_ofReal_mul, exp_ofReal_mul_I_re, exp_ofReal_mul_I_im]
    --> ⊢ (cplx (nodeY_r i e P k)).re = nodeR_r i e P k * Real.cos (nodeLog_r i e P k 1) ∧ (cplx (nodeY_r i e P k)).im = nodeR_r i e P k * Real.sin (nodeLog_r i e P k 1)
    interval_cases e <;> simp [nodeY_r, nodeDir_r, nodeR_r, nodeLog_r]
    --> he : 1 < 2;  nr : isNear_r i 1 P k ≠ 0;  t0 : 0 < nodeT_r i 1 P k;  t1 : nodeT_r i 1 P k ≤ 1
    --> r0 : 0 < nodeR_r i 1 P k;  r1 : nodeR_r i 1 P k ≤ 1
    --> y1 : loc 0 (wallPt hl 1 (nodeT_r i 1 P k)) = cplx (nodeY_r i 1 P k)
    --> ⊢ Real.sin (nodeT_r i 1 P k) = 2 * Real.sin (nodeT_r i 1 P k / 2) * Real.cos (nodeT_r i 1 P k / 2) ∧ (2 * Real.sin (nodeT_r i 1 P k / 2)) ^ 2 / 2 = 2 * Real.sin (nodeT_r i 1 P k / 2) * Real.sin (nodeT_r i 1 P k / 2)
    exact ⟨hs _, by ring⟩
  have y3 : (cplx (nodeY_r i e P k)).im = e * nodeR_r i e P k ^ 2 / 2 := rfl
  have mix : ∀ l, ∀ c < 4, nodeMix_r i e P k d l c = pick d (cplx (nodeLogs_r i e P k l) * bas (cplx (nodeY_r i e P k)) c) := fun l c hc => by
    --> l c : ℕ;  hc : c < 4
    --> ⊢ nodeMix_r i e P k d l c = (pick d) (cplx (nodeLogs_r i e P k l) * bas (cplx (nodeY_r i e P k)) c)
    unfold nodeMix_r pick
    --> ⊢ (if d < 2 then nodeBase_r i e P k l (c / 2) (1 - c % 2) else sg c * nodeBase_r i e P k l (c / 2) (c % 2)) = (if d < 2 then imCLM else reCLM) …
    split_ifs <;> interval_cases c <;> simp [nodeBase_r, bas, sg] <;> ring
  rw [y1]
  --> ⊢ |(trial_r i).own d (↑(kap_r i) * cplx (nodeY_r i e P k)) - near_r i e P k d| ≤ nearErr_r i e P k d
  generalize cplx (nodeY_r i e P k) = y at *
  --> y : ℂ;  y1 : loc 0 (wallPt hl e (nodeT_r i e P k)) = y
  --> y2 : y = ↑(nodeR_r i e P k) * cexp (↑(nodeLog_r i e P k 1) * I)
  --> y3 : y.im = ↑e * nodeR_r i e P k ^ 2 / 2
  --> mix : ∀ (l c : ℕ), c < 4 → nodeMix_r i e P k d l c = (pick d) (cplx (nodeLogs_r i e P k l) * bas y c)
  --> ⊢ |(trial_r i).own d (↑(kap_r i) * y) - near_r i e P k d| ≤ nearErr_r i e P k d
  have ny : ‖y‖ = nodeR_r i e P k := by simp [y2, r0.le]
  have quad : y ^ 2 = (nodeR_r i e P k ^ 2 : ℝ) + I * e * (nodeR_r i e P k ^ 2 : ℝ) * y := by
    have a := mul_conj' y
    --> a : y * (starRingEnd ℂ) y = ↑‖y‖ ^ 2
    have b := sub_conj y
    --> b : y - (starRingEnd ℂ) y = ↑(2 * y.im) * I
    rw [ny] at a; rw [y3] at b
    --> a : y * (starRingEnd ℂ) y = ↑(nodeR_r i e P k) ^ 2
    --> b : y - (starRingEnd ℂ) y = ↑(2 * (↑e * nodeR_r i e P k ^ 2 / 2)) * I
    push_cast at b ⊢; /-> b : y - (starRingEnd ℂ) y = 2 * (↑e * ↑(nodeR_r i e P k) ^ 2 / 2) * I  ⊢ y ^ 2 = ↑(nodeR_r i e P k) ^ 2 + I * ↑e * ↑(nodeR_r i e P k) ^ 2 * y -/ linear_combination a + y * b
  have ls : ∀ l, log (kap_r i * y) ^ l / l.factorial = cplx (nodeLogs_r i e P k l) := fun l => by
    --> l : ℕ  ⊢ log (↑(kap_r i) * y) ^ l / ↑l.factorial = cplx (nodeLogs_r i e P k l)
    rw [log_powers (f := nodeLogs_r i e P k) (a := nodeLog_r i e P k 0) (b := nodeLog_r i e P k 1) fun l c => by rw [nodeLogs_r, if_neg nr]; /-> c : ℕ  ⊢ (if l + 1 = 0 then 1 - ↑c else (nodeLog_r i e P k 0 * nodeLogs_r i e P k (l + 1 - 1) c - sg c * nodeLog_r i e P k 1 * nodeLogs_r i e P k (l + 1 - 1) (1 - c)) / ↑(l + 1)) = (nodeLog_r i e P k 0 * nodeLogs_r i e P k l c - sg c * nodeLog_r i e P k 1 * nodeLogs_r i e P k l (1 - c)) / ↑(l + 1) -/ rfl,
      y2, ← mul_assoc, ← ofReal_mul, log_polar (mul_pos k0 r0), show cplx (nodeLogs_r i e P k 0) = 1 by simp [Complex.ext_iff, nodeLogs_r.eq_1 _ _ _ _ 0, nr], one_mul]
    --> ⊢ { re := Real.log (kap_r i * nodeR_r i e P k), im := nodeLog_r i e P k 1 } ^ l / ↑l.factorial = { re := nodeLog_r i e P k 0, im := nodeLog_r i e P k 1 } ^ l / ↑l.factorial
    · rfl
    --> ⊢ -Real.pi < nodeLog_r i e P k 1
    all_goals simp only [nodeLog_r, one_ne_zero, if_false]; split_ifs <;> linarith
  have raw := fun j hj => raw_ok (j := j) sh h he hj ny r1 quad
  --> raw : ∀ j < 3, ‖((trial_r i).X 0).U (1 - ↑j) (↑(kap_r i) * y) - ∑ l ∈ range (cols_r i 0), ∑ c ∈ range 4, log (↑(kap_r i) * y) ^ l / ↑l.factorial * bas y c * ↑(∑ k_1 ∈ range (block_r * blocks_r i), nearRaw_r i e j l c k_1 * (nodeR_r i e P k ^ 2) ^ k_1)‖ ≤ nearTail_r i j
  simp only [ls] at raw
  --> raw : ∀ j < 3, ‖… - ∑ x ∈ range (cols_r i 0), ∑ x_1 ∈ range 4, cplx (nodeLogs_r i e P k x) * bas y x_1 * ↑(∑ k_1 ∈ range (block_r * blocks_r i), nearRaw_r i e j x x_1 k_1 * (nodeR_r i e P k ^ 2) ^ k_1)‖ ≤ nearTail_r i j
  have main : |(trial_r i).own d (kap_r i * y) - nearSum_r i e P k d| ≤ nearErr_r i e P k d := by
    refine (abs_sub_le _ (pick d (∑ l ∈ range (cols_r i 0), ∑ c ∈ range 4, cplx (nodeLogs_r i e P k l) * bas y c *
      (∑ a ∈ range (block_r * blocks_r i), nearPoly_r i e d l c a * (nodeR_r i e P k ^ 2) ^ a : ℝ))) _).trans (add_le_add ?_ ?_)
    --> ⊢ |(trial_r i).own d (↑(kap_r i) * y) - (pick d) (∑ l ∈ range (cols_r i 0), ∑ c ∈ range 4, cplx (nodeLogs_r i e P k l) * bas y c * ↑(∑ a ∈ range (block_r * blocks_r i), nearPoly_r i e d l c a * (nodeR_r i e P k ^ 2) ^ a))| ≤ if d = 0 then nearTail_r i 1 else nearTail_r i 0 + nearTail_r i 2
    · rw [Trial.own, ← map_sub]
      --> ⊢ |(pick d) ((if d = 0 then ((trial_r i).X 0).U 0 (↑(kap_r i) * y) else ((trial_r i).X 0).U 1 (↑(kap_r i) * y) + ↑(sg d) * ((trial_r i).X 0).U (-1) (↑(kap_r i) * y)) - ∑ l ∈ range (cols_r i 0), …)| ≤ …
      refine (pick_le _ _).trans ?_
      --> ⊢ ‖(if d = 0 then ((trial_r i).X 0).U 0 (↑(kap_r i) * y) else ((trial_r i).X 0).U 1 (↑(kap_r i) * y) + ↑(sg d) * ((trial_r i).X 0).U (-1) (↑(kap_r i) * y)) - ∑ l ∈ range (cols_r i 0), ∑ c ∈ range 4, cplx (nodeLogs_r i e P k l) * bas y c * ↑(∑ a ∈ range (block_r * blocks_r i), nearPoly_r i e d l c a * (nodeR_r i e P k ^ 2) ^ a)‖ ≤ if d = 0 then nearTail_r i 1 else nearTail_r i 0 + nearTail_r i 2
      by_cases d0 : d = 0 <;> simp only [nearPoly_r, chop_eq, d0, if_true, if_false]
      --> d0 : d = 0
      --> ⊢ ‖… - ∑ x ∈ range (cols_r i 0), ∑ x_1 ∈ range 4, cplx (nodeLogs_r i e P k x) * bas y x_1 * ↑(∑ x_2 ∈ range (block_r * blocks_r i), nearRaw_r i e 1 x x_1 x_2 * (nodeR_r i e P k ^ 2) ^ x_2)‖ ≤ nearTail_r i 1
      · exact raw 1 (by omega)
      --> d0 : ¬d = 0
      --> ⊢ ‖… - ∑ x ∈ range (cols_r i 0), ∑ x_1 ∈ range 4, cplx (nodeLogs_r i e P k x) * bas y x_1 * ↑(∑ x_2 ∈ range (block_r * blocks_r i), (nearRaw_r i e 0 x x_1 x_2 + sg d * nearRaw_r i e 2 x x_1 x_2) * (nodeR_r i e P k ^ 2) ^ x_2)‖ ≤ nearTail_r i 0 + nearTail_r i 2
      refine le_of_eq_of_le (congrArg _ ?_) ((norm_add_le_of_le (raw 0 (by omega)) (norm_mul_le_of_le (le_refl ‖(sg d : ℂ)‖) (raw 2 (by omega)))).trans (by simp))
      rw [mul_sub, sub_add_sub_comm]
      congr 1
      --> ⊢ … = ∑ x ∈ range (cols_r i 0), ∑ x_1 ∈ range 4, cplx (nodeLogs_r i e P k x) * bas y x_1 * ↑(∑ k_1 ∈ range (block_r * blocks_r i), nearRaw_r i e 0 x x_1 k_1 * (nodeR_r i e P k ^ 2) ^ k_1) + ↑(sg d) * ∑ x ∈ range (cols_r i 0), ∑ x_1 ∈ range 4, cplx (nodeLogs_r i e P k x) * bas y x_1 * ↑(∑ k_1 ∈ range (block_r * blocks_r i), nearRaw_r i e 2 x x_1 k_1 * (nodeR_r i e P k ^ 2) ^ k_1)
      simp only [ofReal_sum, mul_sum, ← sum_add_distrib]
      --> ⊢ ∑ x ∈ range (cols_r i 0), ∑ x_1 ∈ range 4, ∑ i_1 ∈ range (block_r * blocks_r i), … * ↑((nearRaw_r i e 0 x x_1 i_1 + sg d * nearRaw_r i e 2 x x_1 i_1) * (nodeR_r i e P k ^ 2) ^ i_1) = ∑ x ∈ range (cols_r i 0), ∑ x_1 ∈ range 4, ∑ x_2 ∈ range (block_r * blocks_r i), (… * ↑(nearRaw_r i e 0 x x_1 x_2 * (nodeR_r i e P k ^ 2) ^ x_2) + ↑(sg d) * (… * ↑(nearRaw_r i e 2 x x_1 x_2 * (nodeR_r i e P k ^ 2) ^ x_2)))
      exact sum_congr rfl fun _ _ => sum_congr rfl fun _ _ => sum_congr rfl fun _ _ => by push_cast; ring
    --> ⊢ |(pick d) (∑ l ∈ range (cols_r i 0), ∑ c ∈ range 4, cplx (nodeLogs_r i e P k l) * bas y c * ↑(∑ a ∈ range (block_r * blocks_r i), nearPoly_r i e d l c a * (nodeR_r i e P k ^ 2) ^ a)) - nearSum_r i e P k d| ≤ (∑ l ∈ range (cols_r i 0), (|nodeLogs_r i e P k l 0| + |nodeLogs_r i e P k l 1|)) * (↑(blocks_r i) * tol_r i d)
    simp only [nearSum_r, chop_eq, map_sum, pick_mul, sum_blocks]
    have s0 := pow_pos r0 2
    --> s0 : 0 < nodeR_r i e P k ^ 2  ⊢ (long)
    have s1 := pow_le_one₀ (n := 2) r0.le r1
    --> s1 : nodeR_r i e P k ^ 2 ≤ 1  ⊢ (long)
    generalize nodeR_r i e P k ^ 2 = s at s0 s1 ⊢
    --> s : ℝ;  s0 : 0 < s;  s1 : s ≤ 1  ⊢ (long)
    rw [← sum_sub_distrib, sum_mul]
    refine abs_sum_le_of fun l _ => ?_
    --> l : ℕ;  x✝ : l < cols_r i 0  ⊢ (long)
    have tl : 0 < tol_r i d := two_gt _
    simp only [mul_sum]
    rw [sum_comm, ← sum_sub_distrib]
    refine (abs_sum_le_of (g := fun _ => (|nodeLogs_r i e P k l 0| + |nodeLogs_r i e P k l 1|) * tol_r i d) fun b _ => ?_).trans_eq (by rw [sum_const, card_range, nsmul_eq_mul]; /-> ⊢ ↑(blocks_r i) * (… * tol_r i d) = (|nodeLogs_r i e P k l 0| + |nodeLogs_r i e P k l 1|) * (↑(blocks_r i) * tol_r i d) -/ ring)
    --> b : ℕ;  x✝ : b < blocks_r i
    --> ⊢ |∑ x ∈ range 4, ∑ i_1 ∈ range block_r, (pick d) (cplx (nodeLogs_r i e P k l) * bas y x) * (nearPoly_r i e d l x (block_r * b + i_1) * s ^ (block_r * b + i_1)) - if nearSize_r i e d l b < tol_r i d / (s ^ block_r) ^ b then 0 else ∑ x ∈ range 4, ∑ i_1 ∈ range block_r, (s ^ block_r) ^ b * (nodeMix_r i e P k d l x * (nearPoly_r i e d l x (block_r * b + i_1) * s ^ i_1))| ≤ … * tol_r i d
    split_ifs with sm
    --> sm : nearSize_r i e d l b < tol_r i d / (s ^ block_r) ^ b
    --> ⊢ |∑ x ∈ range 4, ∑ i_1 ∈ range block_r, (pick d) (cplx (nodeLogs_r i e P k l) * bas y x) * (nearPoly_r i e d l x (block_r * b + i_1) * s ^ (block_r * b + i_1)) - 0| ≤ (|nodeLogs_r i e P k l 0| + |nodeLogs_r i e P k l 1|) * tol_r i d
    · rw [lt_div_iff₀ (by positivity)] at sm
      --> sm : nearSize_r i e d l b * (s ^ block_r) ^ b < tol_r i d
      refine le_trans ?_ (mul_le_mul_of_nonneg_left sm.le (by positivity))
      --> ⊢ … ≤ … * (nearSize_r i e d l b * (s ^ block_r) ^ b)
      simp only [sub_zero, nearSize_r, sum_mul, mul_sum]
      --> ⊢ |…| ≤ ∑ x ∈ range 4, ∑ i_1 ∈ range block_r, … * (|nearPoly_r i e d l x (block_r * b + i_1)| * (s ^ block_r) ^ b)
      refine abs_sum_le_of fun c _ => abs_sum_le_of fun r _ => abs_mul_le_of ((pick_le _ _).trans ?_) (abs_mul_le_of le_rfl ?_)
      --> c : ℕ;  x✝¹ : c < 4;  r : ℕ;  x✝ : r < block_r
      --> ⊢ ‖cplx (nodeLogs_r i e P k l) * bas y c‖ ≤ |nodeLogs_r i e P k l 0| + |nodeLogs_r i e P k l 1|
      · exact (norm_mul_le_of_le (norm_le_abs_re_add_abs_im _) (show _ ≤ (1 : ℝ) by simpa [bas, ny] using pow_le_one₀ r0.le r1)).trans_eq (mul_one _)
      --> c : ℕ;  x✝¹ : c < 4;  r : ℕ;  x✝ : r < block_r  ⊢ |s ^ (block_r * b + r)| ≤ (s ^ block_r) ^ b
      · rw [abs_of_pos (by positivity), ← pow_mul]; /-> ⊢ s ^ (block_r * b + r) ≤ s ^ (block_r * b) -/ exact pow_le_pow_of_le_one s0.le s1 (by omega)
    --> sm : ¬nearSize_r i e d l b < tol_r i d / (s ^ block_r) ^ b
    --> ⊢ |∑ x ∈ range 4, ∑ i_1 ∈ range block_r, (pick d) (cplx (nodeLogs_r i e P k l) * bas y x) * (nearPoly_r i e d l x (block_r * b + i_1) * s ^ (block_r * b + i_1)) - ∑ x ∈ range 4, ∑ i_1 ∈ range block_r, (s ^ block_r) ^ b * (nodeMix_r i e P k d l x * (nearPoly_r i e d l x (block_r * b + i_1) * s ^ i_1))| ≤ (|nodeLogs_r i e P k l 0| + |nodeLogs_r i e P k l 1|) * tol_r i d
    · rw [sub_eq_zero.2 (sum_congr rfl fun c hc => sum_congr rfl fun r _ => by rw [mix l c (mem_range.1 hc)]; ring), abs_zero]
      --> ⊢ 0 ≤ (|nodeLogs_r i e P k l 0| + |nodeLogs_r i e P k l 1|) * tol_r i d
      exact mul_nonneg (add_nonneg (abs_nonneg _) (abs_nonneg _)) tl.le
  unfold near_r
  --> ⊢ |(trial_r i).own d (↑(kap_r i) * y) - if isNear_r i e P k = 0 ∨ e = 0 ∧ d < 2 then 0 else nearSum_r i e P k d| ≤ nearErr_r i e P k d
  split_ifs with z
  --> z : isNear_r i e P k = 0 ∨ e = 0 ∧ d < 2
  --> ⊢ |(trial_r i).own d (↑(kap_r i) * y) - 0| ≤ nearErr_r i e P k d
  · obtain ⟨rfl, d2⟩ := z.resolve_left nr
    --> d2 : d < 2;  he : 0 < 2;  nr : isNear_r i 0 P k ≠ 0;  t0 : 0 < nodeT_r i 0 P k
    --> t1 : nodeT_r i 0 P k ≤ 1;  r0 : 0 < nodeR_r i 0 P k;  r1 : nodeR_r i 0 P k ≤ 1
    --> y1 : loc 0 (wallPt hl 0 (nodeT_r i 0 P k)) = y
    --> y2 : y = ↑(nodeR_r i 0 P k) * cexp (↑(nodeLog_r i 0 P k 1) * I)
    --> y3 : y.im = ↑0 * nodeR_r i 0 P k ^ 2 / 2
    --> mix : ∀ (l c : ℕ), c < 4 → nodeMix_r i 0 P k d l c = (pick d) (cplx (nodeLogs_r i 0 P k l) * bas y c)
    --> ny : ‖y‖ = nodeR_r i 0 P k
    --> quad : y ^ 2 = ↑(nodeR_r i 0 P k ^ 2) + I * ↑0 * ↑(nodeR_r i 0 P k ^ 2) * y
    --> ls : ∀ (l : ℕ), log (↑(kap_r i) * y) ^ l / ↑l.factorial = cplx (nodeLogs_r i 0 P k l)
    --> raw : ∀ j < 3, ‖… - ∑ x ∈ range (cols_r i 0), ∑ x_1 ∈ range 4, cplx (nodeLogs_r i 0 P k x) * bas y x_1 * ↑(∑ k_1 ∈ range (block_r * blocks_r i), nearRaw_r i 0 j x x_1 k_1 * (nodeR_r i 0 P k ^ 2) ^ k_1)‖ ≤ nearTail_r i j
    --> main : |(trial_r i).own d (↑(kap_r i) * y) - nearSum_r i 0 P k d| ≤ nearErr_r i 0 P k d
    --> z : isNear_r i 0 P k = 0 ∨ 0 = 0 ∧ d < 2
    --> ⊢ |(trial_r i).own d (↑(kap_r i) * y) - 0| ≤ nearErr_r i 0 P k d
    rw [show kap_r i * y = (kap_r i * nodeR_r i 0 P k : ℝ) by simp [y2, nodeLog_r], Trial.own_flat _ d2 (by positivity), sub_zero, abs_zero]
    --> ⊢ 0 ≤ nearErr_r i 0 P k d
    exact (abs_nonneg _).trans main
  --> z : ¬(isNear_r i e P k = 0 ∨ e = 0 ∧ d < 2)
  --> ⊢ |(trial_r i).own d (↑(kap_r i) * y) - nearSum_r i e P k d| ≤ nearErr_r i e P k d
  · exact main

lemma val_ok (sh : Shared) (h : Checked_r i) (he : e < 2) (hP : P < panels_r i e) (hk : k < nodes_r i e P) (hd : d < 3) :
    |(trial_r i).g 0 e d (nodeT_r i e P k) - val_r i e P k d| ≤ err_r i e P k d := by
  obtain ⟨hp, side, ht, hN, nr⟩ := h.node e he P hP k hk
  --> hp : patch_r i e P k < patches_r i;  side : pSide_r i (patch_r i e P k) = e
  --> ht : |nodeT_r i e P k - pMid_r i (patch_r i e P k)| ≤ pHalf_r i (patch_r i e P k)
  --> hN : ∀ d < 3, terms_r i e P k d ≤ pTerms_r i (patch_r i e P k) d
  --> nr : pFirst_r i (patch_r i e P k) = 0 ∨ hh = 1 ∧ 0 < nodeT_r i e P k ∧ nodeT_r i e P k ≤ 1
  have far := far_ok h hp (h.patch _ hp) hd ht (hN d hd)
  have is : isNear_r i e P k = pFirst_r i (patch_r i e P k) := if_pos hk
  rw [side] at far
  by_cases f : pFirst_r i (patch_r i e P k) = 0
  --> f : pFirst_r i (patch_r i e P k) = 0
  · simpa [val_r, err_r, near_r, is, f] using far
  --> f : ¬pFirst_r i (patch_r i e P k) = 0
  obtain ⟨h1, t0, t1⟩ := nr.resolve_left f
  --> h1 : hh = 1;  t0 : 0 < nodeT_r i e P k;  t1 : nodeT_r i e P k ≤ 1
  rw [show pFirst_r i (patch_r i e P k) = 1 by have := (h.patch _ hp).2.1; omega] at far
  rw [← is] at f
  --> f : ¬isNear_r i e P k = 0
  have n := fun d hd => near_ok (d := d) sh h he hd f h1 t0 t1
  --> n : ∀ d < 3, |(trial_r i).own d (↑(kap_r i) * loc 0 (wallPt hl e (nodeT_r i e P k))) - near_r i e P k d| ≤ nearErr_r i e P k d
  simp only [Trial.g_split _ e d _ rfl, val_r, err_r, add_sub_add_comm, f, if_false, trial_kap_r]
  refine (abs_add_le _ _).trans (add_le_add far ?_)
  have a := (abs_re_le_norm _).trans (norm_dir e (nodeT_r i e P k)).le
  --> a : |(dir e (nodeT_r i e P k)).re| ≤ 1  ⊢ (long)
  have b := (abs_im_le_norm _).trans (norm_dir e (nodeT_r i e P k)).le
  --> b : |(dir e (nodeT_r i e P k)).im| ≤ 1  ⊢ (long)
  simp only [dir_ok, cplx_re, cplx_im] at a b ⊢
  --> a : |nodeDir_r i e P k 0| ≤ 1;  b : |nodeDir_r i e P k 1| ≤ 1  ⊢ (long)
  have k0 : |-kap_r i| ≤ kap_r i := by rw [abs_neg]; /-> ⊢ |kap_r i| ≤ kap_r i -/ exact (abs_of_pos h.ok.pos).le
  split_ifs
  --> h✝ : d = 0
  --> ⊢ |(trial_r i).own 0 (↑(kap_r i) * loc 0 (wallPt hl e (nodeT_r i e P k))) - near_r i e P k 0| ≤ nearErr_r i e P k 0
  · exact n 0 (by omega)
  --> h✝¹ : ¬d = 0;  h✝ : d = 1
  --> ⊢ |-kap_r i * (nodeDir_r i e P k 0 * (trial_r i).own 1 (↑(kap_r i) * loc 0 (wallPt hl e (nodeT_r i e P k))) + nodeDir_r i e P k 1 * (trial_r i).own 2 (↑(kap_r i) * loc 0 (wallPt hl e (nodeT_r i e P k)))) - -kap_r i * (nodeDir_r i e P k 0 * near_r i e P k 1 + nodeDir_r i e P k 1 * near_r i e P k 2)| ≤ kap_r i * (nearErr_r i e P k 1 + nearErr_r i e P k 2)
  · exact le_of_eq_of_le (congrArg _ (by ring)) ((abs_mul_le_of k0 ((abs_add_le _ _).trans
      (add_le_add (abs_mul_le_of a (n 1 (by omega))) (abs_mul_le_of b (n 2 (by omega)))))).trans_eq (by ring))
  --> h✝¹ : ¬d = 0;  h✝ : ¬d = 1
  --> ⊢ |-kap_r i * (sg e * (nodeDir_r i e P k 1 * (trial_r i).own 1 (↑(kap_r i) * loc 0 (wallPt hl e (nodeT_r i e P k))) - nodeDir_r i e P k 0 * (trial_r i).own 2 (↑(kap_r i) * loc 0 (wallPt hl e (nodeT_r i e P k))))) - -kap_r i * (sg e * (nodeDir_r i e P k 1 * near_r i e P k 1 - nodeDir_r i e P k 0 * near_r i e P k 2))| ≤ kap_r i * (nearErr_r i e P k 1 + nearErr_r i e P k 2)
  · exact le_of_eq_of_le (congrArg _ (by ring)) ((abs_mul_le_of (abs_mul_le_of k0 (abs_sg e).le) ((abs_sub _ _).trans
      (add_le_add (abs_mul_le_of b (n 1 (by omega))) (abs_mul_le_of a (n 2 (by omega)))))).trans_eq (by ring))

lemma panel_ok (sh : Shared) (h : Checked_r i) (he : e < 2) (hP : P < panels_r i e) (w a b : ℕ) :
    |(∫ t in brk_r i e P..brk_r i e (P + 1), (trial_r i).den w a b e t) -
      ∑ k ∈ range (nodes_r i e P), nodeW_r i e P k * (trial_r i).den w a b e (nodeT_r i e P k)| ≤ panelErr_r i e P := by
  obtain ⟨hr, lt, geo⟩ := (h.panel e he).2 P hP
  --> hr : rule_r i e P < rules;  lt : brk_r i e P < brk_r i e (P + 1)
  --> geo : ∀ q < 5, cols_r i (q / 4) ≤ 1 ∨ q = 0 ∧ 1 < pole_r i e P ∧ hh = 1 ∧ (e = 0 ∨ qRad_r i e P < 1) ∨ reach e (qRad_r i e P) < away q e (qMid_r i e P)
  by_cases s : 1 < pole_r i e P <;> simp only [nodes_r, nodeW_r, nodeT_r, path_r, nodeZ_r, panelErr_r, qMid_r, s, hP, if_true, if_false,
    true_and, false_and, and_false, false_or] at geo ⊢
  --> s : 1 < pole_r i e P
  --> geo : ∀ q < 5, cols_r i (q / 4) ≤ 1 ∨ q = 0 ∧ hh = 1 ∧ (e = 0 ∨ qRad_r i e P < 1) ∨ reach e (qRad_r i e P) < away q e 0
  --> ⊢ (long)
  · exact Trial.singular h.ok (B := steep_r i e P) (ρ := qRad_r i e P) (sh.rule _ hr) (by rw [brk_r, if_pos hP]; positivity) lt s (if_pos s) (if_pos s) geo w a b
  --> s : ¬1 < pole_r i e P
  --> geo : ∀ q < 5, cols_r i (q / 4) ≤ 1 ∨ reach e (qRad_r i e P) < away q e ((brk_r i e (P + 1) + brk_r i e P) / 2)
  --> ⊢ |… - ∑ x ∈ range (2 * ruleHalf (rule_r i e P)), ruleW (rule_r i e P) (x / 2) * qRad_r i e P * (trial_r i).den w a b e ((brk_r i e (P + 1) + brk_r i e P) / 2 + qRad_r i e P * (sg x * ruleX (rule_r i e P) (x / 2)))| ≤ density_r i e ((brk_r i e (P + 1) + brk_r i e P) / 2) (qRad_r i e P) 0 * qRad_r i e P * ruleErr (rule_r i e P)
  · exact Trial.regular h.ok (ρ := qRad_r i e P) (sh.rule _ hr) lt rfl (if_neg s) geo w a b

lemma quad_ok (sh : Shared) (h : Checked_r i) (w a : ℕ) (ha : a < 3) (b : ℕ) (hb : b < 3) :
    |Wall hl (dens hl (trial_r i).u w a b) - quad_r i w a b| ≤ quadErr_r i w a b := by
  rw [show Wall hl (dens hl (trial_r i).u w a b) = ∑ e ∈ range 2, ∫ t in 0..sideLen e, dens hl (trial_r i).u w a b e t by simp [Wall, sum_range_succ, sideLen],
    quad_r, ← sum_sub_distrib]
  --> ⊢ |∑ x ∈ range 2, ((∫ (t : ℝ) in 0..sideLen x, _root_.dens hl (trial_r i).u w a b x t) - ∑ P ∈ range (panels_r i x), ∑ k ∈ range (nodes_r i x P), nodeW_r i x P k * lever_r i x P k w * (val_r i x P k a * val_r i x P k b))| ≤ quadErr_r i w a b
  refine abs_sum_le_of fun e he => ?_
  --> e : ℕ;  he : e < 2
  --> ⊢ |(∫ (t : ℝ) in 0..sideLen e, _root_.dens hl (trial_r i).u w a b e t) - ∑ P ∈ range (panels_r i e), ∑ k ∈ range (nodes_r i e P), nodeW_r i e P k * lever_r i e P k w * (val_r i e P k a * val_r i e P k b)| ≤ sideErr_r i e + ∑ P ∈ range (panels_r i e), ∑ k ∈ range (nodes_r i e P), |nodeW_r i e P k * lever_r i e P k w| * (err_r i e P k a * (|val_r i e P k b| + err_r i e P k b) + |val_r i e P k a| * err_r i e P k b)
  have l0 : 0 ≤ sideLen e := by unfold sideLen; split_ifs; /-> h✝ : e = 0  ⊢ 0 ≤ hl -/ exacts [hl_pos, by positivity]
  have last : brk_r i e (panels_r i e) = sideLen e := if_neg (by omega)
  have mem : ∀ P ≤ panels_r i e, brk_r i e P ∈ Set.Icc 0 (sideLen e) := fun P hP => by
    --> P : ℕ;  hP : P ≤ panels_r i e  ⊢ brk_r i e P ∈ Set.Icc 0 (sideLen e)
    induction hP using Nat.decreasingInduction with
    --> ⊢ brk_r i e (panels_r i e) ∈ Set.Icc 0 (sideLen e)
    | self => rw [last]; /-> ⊢ sideLen e ∈ Set.Icc 0 (sideLen e) -/ exact ⟨l0, le_rfl⟩
    --> hP : P < panels_r i e;  ih : brk_r i e (P + 1) ∈ Set.Icc 0 (sideLen e)
    | of_succ P hP ih => exact ⟨by rw [brk_r, if_pos hP]; positivity, ((h.panel e he).2 P hP).2.1.le.trans ih.2⟩
  have eq : Set.EqOn (dens hl (trial_r i).u w a b e) ((trial_r i).den w a b e) (Set.Icc 0 (sideLen e)) := fun t ht => by
    --> t : ℝ;  ht : t ∈ Set.Icc 0 (sideLen e)
    --> ⊢ _root_.dens hl (trial_r i).u w a b e t = (trial_r i).den w a b e t
    simp only [_root_.dens, Trial.den, Trial.g_eq h.ok he ht]
  have int := fun {x y : ℝ} hx hy => (((dens_cont hl_pos ⟨_, Trial.u_nice h.ok⟩ w a b e).congr eq.symm).mono (Set.uIcc_subset_Icc (a₁ := x) (b₁ := y) hx hy)).intervalIntegrable (μ := MeasureTheory.volume)
  --> int : ∀ {x y : ℝ}, x ∈ Set.Icc 0 (if e = 0 then hl else Real.pi / 2) → y ∈ Set.Icc 0 (if e = 0 then hl else Real.pi / 2) → IntervalIntegrable ((trial_r i).den w a b e) volume x y
  rw [intervalIntegral.integral_congr (Set.uIcc_of_le l0 ▸ eq), ← last,
    ← intervalIntegral.integral_add_adjacent_intervals (int ⟨le_rfl, l0⟩ (mem 0 (by omega))) (int (mem 0 (by omega)) (mem _ le_rfl)),
    ← intervalIntegral.sum_integral_adjacent_intervals fun P hP => int (mem P hP.le) (mem _ hP), add_sub_assoc, ← sum_sub_distrib, sideErr_r, add_assoc, ← sum_add_distrib]
  refine (abs_add_le _ _).trans (add_le_add (Trial.skipped h.ok w a b e (mem 0 (by omega)).1 (h.panel e he).1) (abs_sum_le_of fun P hP =>
    (abs_sub_le _ _ _).trans (add_le_add (panel_ok sh h he hP w a b) ?_)))
  --> P : ℕ;  hP : P < panels_r i e
  --> ⊢ |∑ k ∈ range (nodes_r i e P), nodeW_r i e P k * (trial_r i).den w a b e (nodeT_r i e P k) - …| ≤ …
  rw [← sum_sub_distrib]
  --> ⊢ |∑ x ∈ range (nodes_r i e P), (nodeW_r i e P x * (trial_r i).den w a b e (nodeT_r i e P x) - nodeW_r i e P x * lever_r i e P x w * (val_r i e P x a * val_r i e P x b))| ≤ …
  refine abs_sum_le_of fun k hk => ?_
  --> k : ℕ;  hk : k < nodes_r i e P
  --> ⊢ |nodeW_r i e P k * (trial_r i).den w a b e (nodeT_r i e P k) - nodeW_r i e P k * lever_r i e P k w * (val_r i e P k a * val_r i e P k b)| ≤ …
  have lv : arm hl e w (nodeT_r i e P k) = lever_r i e P k w := by
    interval_cases e <;> simp [arm, lever_r, nX, nodeDir_r, neg_add_eq_sub]
  rw [Trial.den, lv, ← mul_assoc, ← mul_sub]
  --> ⊢ |nodeW_r i e P k * lever_r i e P k w * ((trial_r i).g 0 e a (nodeT_r i e P k) * (trial_r i).g 0 e b (nodeT_r i e P k) - val_r i e P k a * val_r i e P k b)| ≤ …
  have A := val_ok sh h he hP hk ha
  --> A : |(trial_r i).g 0 e a (nodeT_r i e P k) - val_r i e P k a| ≤ err_r i e P k a
  have B := val_ok sh h he hP hk hb
  --> B : |(trial_r i).g 0 e b (nodeT_r i e P k) - val_r i e P k b| ≤ err_r i e P k b
  exact abs_mul_le_of le_rfl (le_of_eq_of_le (congrArg _ (by ring)) ((abs_add_le _ _).trans
    (add_le_add (abs_mul_le_of A ((abs_add_le _ _).trans (add_le_add le_rfl B))) (abs_mul_le_of le_rfl B))))

theorem mode (sh : Shared) (h : Checked_r i) (R : ℕ → ℝ) (hR : R = result_r i) {eb : ℝ} (he : eb = R 2 + R 5 * (2 * √(R 1 + R 2) + R 5)) (lt : eb < R 1) :
    ∃ v : Nice hl, Par ((-1) ^ parX_r i) ((-1) ^ parY_r i) v ∧ (forms hl).Mode (States hl) v (R 0 - R 3 / R 1)
      ((R 4 + R 0 * R 5 ^ 2 + |R 3 / R 1| * eb) / (R 1 - eb)) (R 0 * R 5 / √(R 1 - eb) + |R 3 / R 1|) := by
  subst hR
  --> he : eb = result_r i 2 + result_r i 5 * (2 * √(result_r i 1 + result_r i 2) + result_r i 5)
  --> lt : eb < result_r i 1
  --> ⊢ ∃ v, … ∧ (forms hl).Mode (States hl) v (result_r i 0 - result_r i 3 / result_r i 1) ((result_r i 4 + result_r i 0 * result_r i 5 ^ 2 + |result_r i 3 / result_r i 1| * eb) / (result_r i 1 - eb)) (result_r i 0 * result_r i 5 / √(result_r i 1 - eb) + |result_r i 3 / result_r i 1|)
  exact exists_mode (l := 4 * kap_r i ^ 2) hl_pos ⟨_, Trial.u_nice h.ok⟩ (Trial.u_sol h.ok) (by have := h.basic.1; nlinarith) (by simp [← mul_pow]) (by simp [← mul_pow])
    (Trial.u_par h.ok) (quad_r i) (quadErr_r i) (quad_ok sh h) (δ := tol_r i 0) (two_gt _) (by simp [result_r]) (by simp [result_r]) (by simp [result_r])
    (by simp [result_r]) (by simp [result_r]) he lt

end Checked_r
end Group_r

/-! ## The tables with suffix `_f` compute their trial functions' integrals over the wall -/
noncomputable section Group_f
open Finset Topology ComplexConjugate Numerics Complex

def trial_f (i : ℕ) : Trial := ⟨kap_f i, parX_f i, parY_f i, fun s => ⟨rows_f i s, cols_f i s, mult_f i s, coef_f i s⟩⟩
@[simp] lemma trial_kap_f (i : ℕ) : (trial_f i).κ = kap_f i := rfl

def PatchOk_f (i p : ℕ) : Prop := pSide_f i p < 2 ∧ pFirst_f i p < 2 ∧ 0 < pHalf_f i p ∧ pHalf_f i p < pRad_f i p ∧
  (∀ d < 3, pTerms_f i p d + 2 ≤ pDown_f i p ∧ pTerms_f i p d < ladTerms_f i (pSide_f i p) (d / 2)) ∧
  ∀ q < 5, q < pFirst_f i p ∨ 0 < away q (pSide_f i p) (pMid_f i p) + locX q (wallX (pSide_f i p) (pMid_f i p)) ∧
    (cols_f i (q / 4) ≤ 1 ∨ reach (pSide_f i p) (pRad_f i p) < away q (pSide_f i p) (pMid_f i p))

structure Checked_f (i : ℕ) : Prop where
  basic : 0.5 < kap_f i ∧ parX_f i < 2 ∧ parY_f i < 2 ∧ cols_f i 1 ≤ 1 ∧ rows_f i 0 + 2 ≤ redRows ∧
    (∀ s < 2, (trial_f i).X s |>.Ok) ∧ ∀ n < rows_f i 1, mult_f i 1 n = 0 ∨ (n + parX_f i + parY_f i) % 2 = 1
  patch : ∀ p < patches_f i, PatchOk_f i p
  panel : ∀ e < 2, brk_f i e 0 ≤ 0.001 ∧ ∀ P < panels_f i e, rule_f i e P < rules ∧ brk_f i e P < brk_f i e (P + 1) ∧
    ∀ q < 5, cols_f i (q / 4) ≤ 1 ∨ (q = 0 ∧ 1 < pole_f i e P ∧ hh = 1 ∧ (e = 0 ∨ qRad_f i e P < 1)) ∨ reach e (qRad_f i e P) < away q e (qMid_f i e P)
  node : ∀ e < 2, ∀ P < panels_f i e, ∀ k < nodes_f i e P, patch_f i e P k < patches_f i ∧ pSide_f i (patch_f i e P k) = e ∧
    |nodeT_f i e P k - pMid_f i (patch_f i e P k)| ≤ pHalf_f i (patch_f i e P k) ∧ (∀ d < 3, terms_f i e P k d ≤ pTerms_f i (patch_f i e P k) d) ∧
    (pFirst_f i (patch_f i e P k) = 0 ∨ hh = 1 ∧ 0 < nodeT_f i e P k ∧ nodeT_f i e P k ≤ 1)
  toom : 0 < span_f ∧ 0 < scheme_f 3 0 0 ∧ (∀ s < span_f, ∀ r < span_f, ∀ u < 2 * span_f - 1,
    ∑ e ∈ range (2 * span_f - 1), scheme_f 2 e s * scheme_f 0 e r * scheme_f 1 e u = if u = s + r then scheme_f 3 0 0 else 0) ∧
    ∀ s < 2, rows_f i s % span_f = 0 ∧ restRows_f i s ≤ rows_f i s ∧
      ∀ n < rows_f i s, n < restRows_f i s ∨ mult_f i s n ≤ spanMult_f i s ((rows_f i s - 1 - n) / span_f)
  room : ∀ j < 3, rows_f i 0 + 2 + nearTerms_f i j ≤ block_f * blocks_f i

namespace Checked_f
variable {i p q e P k d : ℕ}
lemma ok (h : Checked_f i) : (trial_f i).Ok := let ⟨a, b, c, d, _, e, f⟩ := h.basic; ⟨a, b, c, d, e, f⟩

lemma wave_eq (i p q k : ℕ) : cplx (wave_f i p q k) = exp (angle_f i p q * I) ^ k := by
  have t : ∀ a k, cplx (turn_f i p q a k) = exp (angle_f i p q * I) ^ (if a = 0 then k else dim_f 11 * k) := fun a k => by
    --> a : ℕ  ⊢ cplx (turn_f i p q a k) = cexp (↑(angle_f i p q) * I) ^ if a = 0 then k else dim_f 11 * k
    rw [← exp_nat_mul, ← mul_assoc, ← ofReal_natCast, ← ofReal_mul]
    --> ⊢ cplx (turn_f i p q a k) = cexp (↑(↑(if a = 0 then k else dim_f 11 * k) * angle_f i p q) * I)
    exact Complex.ext (exp_ofReal_mul_I_re _).symm (exp_ofReal_mul_I_im _).symm
  refine (cplx_mul (turn_f i p q 0 _) (turn_f i p q 1 _)).trans ?_
  --> ⊢ cplx (turn_f i p q 0 (k % dim_f 11)) * cplx (turn_f i p q 1 (k / dim_f 11)) = cexp (↑(angle_f i p q) * I) ^ k
  simp [t, ← pow_add, Nat.mod_add_div]

def radialErr (i p q : ℕ) : ℝ := 2 ^ cols_f i (q / 4) * 2 * tailOf (rad_f i p q) (pSeries_f i p q) *
  (((top_f i p q + pDown_f i p : ℕ) : ℝ) + 2 + rad_f i p q ^ 2) ^ (top_f i p q + pDown_f i p)

lemma radial_ok (w : width_f i p q = cols_f i (q / 4)) (r0 : 0 ≤ rad_f i p q) {k m : ℕ} (hk : k < top_f i p q + pDown_f i p) (hm : m < cols_f i (q / 4)) :
    ‖fZ (top_f i p q - k) m (rad_f i p q ^ 2) - radial_f i p q k m‖ ≤ radialErr i p q := by
  unfold radialErr
  --> ⊢ … ≤ 2 ^ cols_f i (q / 4) * 2 * tailOf (rad_f i p q) (pSeries_f i p q) * (↑(top_f i p q + pDown_f i p) + 2 + rad_f i p q ^ 2) ^ (top_f i p q + pDown_f i p)
  have t0 : 0 ≤ tailOf (rad_f i p q) (pSeries_f i p q) := by unfold tailOf; /-> ⊢ 0 ≤ Real.exp (3 * rad_f i p q) * ((2 * rad_f i p q ^ 2) ^ pSeries_f i p q / ↑(pSeries_f i p q).factorial ^ 2) -/ positivity
  obtain ⟨ε, hε⟩ : ∃ ε, ε = 2 ^ cols_f i (q / 4) * 2 * tailOf (rad_f i p q) (pSeries_f i p q) := ⟨_, rfl⟩
  obtain ⟨G, hG⟩ : ∃ G, G = ((top_f i p q + pDown_f i p : ℕ) : ℝ) + 2 + rad_f i p q ^ 2 := ⟨_, rfl⟩
  have e0 : 0 ≤ ε := by rw [hε]; /-> ⊢ 0 ≤ 2 ^ cols_f i (q / 4) * 2 * tailOf (rad_f i p q) (pSeries_f i p q) -/ positivity
  have G1 : 1 ≤ G := by linarith [sq_nonneg (rad_f i p q), (top_f i p q + pDown_f i p).cast_nonneg (α := ℝ)]
  rw [← hε, ← hG]
  --> ⊢ … ≤ ε * G ^ (top_f i p q + pDown_f i p)
  refine le_trans (b := ε * G ^ k) ?_ (by gcongr)
  --> ⊢ ‖fZ (↑(top_f i p q) - ↑k) m (↑(rad_f i p q) ^ 2) - ↑(radial_f i p q k m)‖ ≤ ε * G ^ k
  induction k using Nat.strong_induction_on generalizing m with | _ k ih
  --> ih : ∀ m < k, ∀ {m_1 : ℕ}, m < top_f i p q + pDown_f i p → m_1 < cols_f i (q / 4) → ‖fZ (↑(top_f i p q) - ↑m) m_1 (↑(rad_f i p q) ^ 2) - ↑(radial_f i p q m m_1)‖ ≤ ε * G ^ m
  rw [radial_f, if_pos ⟨w ▸ hm, hk⟩, chop_eq]
  --> ⊢ ‖… - ↑(if k < 2 then start_f i p q k m else ((↑(top_f i p q) - ↑k + 1) * radial_f i p q (k - 1) m + if m = 0 then 0 else radial_f i p q (k - 1) (m - 1)) - radSq_f i p q * radial_f i p q (k - 2) m)‖ ≤ ε * G ^ k
  by_cases k2 : k < 2
  --> k2 : k < 2
  · have : k ≤ top_f i p q := by unfold top_f; /-> ⊢ k ≤ rows_f i (q / 4) + pUp_f i p + 1 -/ omega
    have s : ∀ j < pSeries_f i p q, series_f i p q j = (-rad_f i p q ^ 2) ^ j / j.factorial := fun j hj => by
      --> j : ℕ;  hj : j < pSeries_f i p q  ⊢ series_f i p q j = (-rad_f i p q ^ 2) ^ j / ↑j.factorial
      induction j with
      --> hj : 0 < pSeries_f i p q  ⊢ series_f i p q 0 = (-rad_f i p q ^ 2) ^ 0 / ↑(Nat.factorial 0)
      | zero => rw [series_f]; /-> ⊢ (if 0 = 0 then 1 else if 0 < pSeries_f i p q then -radSq_f i p q * series_f i p q (0 - 1) / ↑0 else 0) = … -/ simp
      --> ih : j < pSeries_f i p q → series_f i p q j = (-rad_f i p q ^ 2) ^ j / ↑j.factorial
      --> hj : j + 1 < pSeries_f i p q
      --> ⊢ series_f i p q (j + 1) = (-rad_f i p q ^ 2) ^ (j + 1) / ↑(j + 1).factorial
      | succ j ih => rw [series_f]; simp [hj, ih (by omega), radSq_f, Nat.factorial_succ, pow_succ _ j]; /-> ⊢ -(rad_f i p q ^ 2 * ((-rad_f i p q ^ 2) ^ j / ↑j.factorial)) / (↑j + 1) = -((-rad_f i p q ^ 2) ^ j * rad_f i p q ^ 2) / ((↑j + 1) * ↑j.factorial) -/ field_simp
    rw [if_pos k2, start_f, if_pos (w ▸ hm), ← Nat.cast_sub this, fZ_nat]
    --> ⊢ ‖fN (top_f i p q - k) m (↑(rad_f i p q) ^ 2) - ↑(∑ j ∈ range (pSeries_f i p q), series_f i p q j * gam (top_f i p q - k + j) m)‖ ≤ ε * G ^ k
    refine le_of_eq_of_le ?_ ((fN_tail r0 (top_f i p q - k) m (pSeries_f i p q) (x := rad_f i p q ^ 2) (by simp)).trans ?_)
    --> ⊢ … = ‖fN (top_f i p q - k) m (↑(rad_f i p q) ^ 2) - ∑ j ∈ range (pSeries_f i p q), term (top_f i p q - k) m j (↑(rad_f i p q) ^ 2)‖
    · push_cast; congr 2
      --> ⊢ ∑ x ∈ range (pSeries_f i p q), ↑(series_f i p q x) * ↑(gam (top_f i p q - k + x) m) = …
      exact sum_congr rfl fun j hj => by simp [s j (mem_range.1 hj), term]
    --> ⊢ 2 ^ m * bb (top_f i p q - k) * tailOf (rad_f i p q) (pSeries_f i p q) ≤ ε * G ^ k
    · have b : ∀ n, bb n ≤ 2 := fun n => by
        --> n : ℕ  ⊢ bb n ≤ 2
        rw [bb, div_le_iff₀ (by positivity)]; norm_cast; linarith [n.self_le_factorial, n.factorial_pos]
      refine le_trans ?_ (le_mul_of_one_le_right e0 (one_le_pow₀ G1))
      --> ⊢ 2 ^ m * bb (top_f i p q - k) * tailOf (rad_f i p q) (pSeries_f i p q) ≤ ε
      rw [hε]
      --> ⊢ … ≤ 2 ^ cols_f i (q / 4) * 2 * tailOf (rad_f i p q) (pSeries_f i p q)
      exact mul_le_mul_of_nonneg_right (mul_le_mul (pow_le_pow_right₀ one_le_two hm.le) (b _) (bb_pos _).le (by positivity)) t0
  --> k2 : ¬k < 2
  obtain ⟨k, rfl⟩ := Nat.exists_eq_add_of_le' (not_lt.1 k2)
  --> ih : ∀ m < k + 2, …;  hk : k + 2 < top_f i p q + pDown_f i p;  k2 : ¬k + 2 < 2
  --> ⊢ ‖fZ (↑(top_f i p q) - ↑(k + 2)) m (↑(rad_f i p q) ^ 2) - ↑(if k + 2 < 2 then start_f i p q (k + 2) m else ((↑(top_f i p q) - ↑(k + 2) + 1) * radial_f i p q (k + 2 - 1) m + if m = 0 then 0 else radial_f i p q (k + 2 - 1) (m - 1)) - radSq_f i p q * radial_f i p q (k + 2 - 2) m)‖ ≤ ε * G ^ (k + 2)
  have a := norm_mul_le_of_le (show ‖((top_f i p q - (k + 1 : ℕ) : ℤ) : ℂ)‖ ≤ (top_f i p q + pDown_f i p : ℕ) by
    rw [norm_intCast, ← Int.cast_abs, ← Int.cast_natCast (R := ℝ), Int.cast_le, abs_le]; omega) (ih (k + 1) (by omega) (by omega) hm)
  --> a : ‖↑(↑(top_f i p q) - ↑(k + 1)) * (fZ (↑(top_f i p q) - ↑(k + 1)) m (↑(rad_f i p q) ^ 2) - ↑(radial_f i p q (k + 1) m))‖ ≤ ↑(top_f i p q + pDown_f i p) * (ε * G ^ (k + 1))
  have b := norm_mul_le_of_le (show ‖(if m = 0 then 0 else 1 : ℂ)‖ ≤ 1 by split_ifs <;> simp) (ih (k + 1) (by omega) (by omega) ((m.sub_le 1).trans_lt hm))
  --> b : ‖(if m = 0 then 0 else 1) * (fZ (↑(top_f i p q) - ↑(k + 1)) (m - 1) (↑(rad_f i p q) ^ 2) - ↑(radial_f i p q (k + 1) (m - 1)))‖ ≤ 1 * (ε * G ^ (k + 1))
  have c := norm_mul_le_of_le (show ‖(rad_f i p q ^ 2 : ℂ)‖ ≤ rad_f i p q ^ 2 by simp)
    ((ih k (by omega) (by omega) hm).trans (mul_le_mul_of_nonneg_left (pow_le_pow_right₀ G1 (k.le_add_right 1)) e0))
  --> c : ‖↑(rad_f i p q) ^ 2 * (fZ (↑(top_f i p q) - ↑k) m (↑(rad_f i p q) ^ 2) - ↑(radial_f i p q k m))‖ ≤ rad_f i p q ^ 2 * (ε * G ^ (k + 1))
  refine le_of_eq_of_le (congrArg _ ?_) ((norm_sub_le_of_le (norm_add_le_of_le a b) c).trans ?_)
  --> ⊢ … = ↑(↑(top_f i p q) - ↑(k + 1)) * (fZ (↑(top_f i p q) - ↑(k + 1)) m (↑(rad_f i p q) ^ 2) - ↑(radial_f i p q (k + 1) m)) + (if m = 0 then 0 else 1) * (fZ (↑(top_f i p q) - ↑(k + 1)) (m - 1) (↑(rad_f i p q) ^ 2) - ↑(radial_f i p q (k + 1) (m - 1))) - ↑(rad_f i p q) ^ 2 * (fZ (↑(top_f i p q) - ↑k) m (↑(rad_f i p q) ^ 2) - ↑(radial_f i p q k m))
  · rw [fZ_rec, if_neg k2, show (top_f i p q - (k + 2 : ℕ) + 1 : ℤ) = top_f i p q - (k + 1 : ℕ) by omega,
      show (top_f i p q - (k + 2 : ℕ) + 2 : ℤ) = top_f i p q - k by omega]
    split_ifs <;> simp [radSq_f] <;> ring
  --> ⊢ ↑(top_f i p q + pDown_f i p) * (ε * G ^ (k + 1)) + 1 * (ε * G ^ (k + 1)) + rad_f i p q ^ 2 * (ε * G ^ (k + 1)) ≤ ε * G ^ (k + 2)
  · have : 0 ≤ ε * G ^ (k + 1) := by positivity
    linear_combination -ε * G ^ (k + 1) * hG + this

lemma convolve_eq (h : Checked_f i) (hp : p < patches_f i) (hq : q < 5) (hf : pFirst_f i p ≤ q) (c : ℕ) {j : ℕ} (hj : j ≤ pUp_f i p + pDown_f i p) :
    convolve_f i p q c j = ∑ n ∈ range (rows_f i (q / 4)), ∑ m ∈ range (mult_f i (q / 4) n),
      weight_f i p q c n m * radial_f i p q (j + (rows_f i (q / 4) - 1 - n)) m := by
  obtain ⟨K0, d0, sc, rs⟩ := h.toom
  --> K0 : 0 < span_f;  d0 : 0 < scheme_f 3 0 0
  --> sc : ∀ s < span_f, ∀ r < span_f, ∀ u < 2 * span_f - 1, ∑ e ∈ range (2 * span_f - 1), scheme_f 2 e s * scheme_f 0 e r * scheme_f 1 e u = if u = s + r then scheme_f 3 0 0 else 0
  --> rs : ∀ s < 2, rows_f i s % span_f = 0 ∧ restRows_f i s ≤ rows_f i s ∧ ∀ n < rows_f i s, n < restRows_f i s ∨ mult_f i s n ≤ spanMult_f i s ((rows_f i s - 1 - n) / span_f)
  obtain ⟨dv, le, rest⟩ := rs (q / 4) (by omega)
  --> dv : rows_f i (q / 4) % span_f = 0;  le : restRows_f i (q / 4) ≤ rows_f i (q / 4)
  --> rest : ∀ n < rows_f i (q / 4), n < restRows_f i (q / 4) ∨ mult_f i (q / 4) n ≤ spanMult_f i (q / 4) ((rows_f i (q / 4) - 1 - n) / span_f)
  have a : ∑ e ∈ range (2 * span_f - 1), scheme_f 2 e (j % span_f) * product_f i p q c e (j / span_f) = scheme_f 3 0 0 *
      ∑ n ∈ range (span_f * (rows_f i (q / 4) / span_f)), ∑ m ∈ range (spanMult_f i (q / 4) (n / span_f)),
        weight_f i p q c (rows_f i (q / 4) - 1 - n) m * radial_f i p q (j + n) m := by
    rw [sum_blocks]
    --> ⊢ … = scheme_f 3 0 0 * ∑ b ∈ range (rows_f i (q / 4) / span_f), ∑ r ∈ range span_f, ∑ m ∈ range (spanMult_f i (q / 4) ((span_f * b + r) / span_f)), weight_f i p q c (rows_f i (q / 4) - 1 - (span_f * b + r)) m * radial_f i p q (j + (span_f * b + r)) m
    simp only [product_f, hp, hf, (Nat.mul_div_le j span_f).trans hj, and_self, if_true, productRow_f, chop_eq, mul_sum]
    rw [sum_comm]
    refine sum_congr rfl fun b _ => ?_
    --> b : ℕ;  x✝ : b ∈ range (rows_f i (q / 4) / span_f)
    --> ⊢ ∑ x ∈ range (2 * span_f - 1), ∑ i_1 ∈ range (spanMult_f i (q / 4) b), scheme_f 2 x (j % span_f) * (spread_f i p q c x b i_1 * window_f i p q x (j / span_f + b) i_1) = ∑ x ∈ range span_f, ∑ i_1 ∈ range (spanMult_f i (q / 4) ((span_f * b + x) / span_f)), scheme_f 3 0 0 * (weight_f i p q c (rows_f i (q / 4) - 1 - (span_f * b + x)) i_1 * radial_f i p q (j + (span_f * b + x)) i_1)
    rw [sum_comm, sum_congr rfl (s₁ := range span_f) fun r hr => by rw [Nat.mul_add_div K0, Nat.div_eq_of_lt (mem_range.1 hr), add_zero], sum_comm (s := range span_f)]
    --> ⊢ ∑ y ∈ range (spanMult_f i (q / 4) b), ∑ x ∈ range (2 * span_f - 1), scheme_f 2 x (j % span_f) * (spread_f i p q c x b y * window_f i p q x (j / span_f + b) y) = ∑ y ∈ range (spanMult_f i (q / 4) b), ∑ x ∈ range span_f, scheme_f 3 0 0 * (weight_f i p q c … y * radial_f i p q (j + (span_f * b + x)) y)
    refine sum_congr rfl fun m hm => ?_
    --> m : ℕ;  hm : m ∈ range (spanMult_f i (q / 4) b)
    --> ⊢ ∑ x ∈ range (2 * span_f - 1), scheme_f 2 x (j % span_f) * (spread_f i p q c x b m * window_f i p q x (j / span_f + b) m) = ∑ x ∈ range span_f, scheme_f 3 0 0 * (weight_f i p q c … m * radial_f i p q (j + (span_f * b + x)) m)
    simp only [spread_f, mem_range.1 hm, if_true, window_f, chop_eq]
    --> ⊢ ∑ x ∈ range (2 * span_f - 1), scheme_f 2 x (j % span_f) * ((∑ r ∈ range span_f, scheme_f 0 x r * weight_f i p q c (rows_f i (q / 4) - 1 - (span_f * b + r)) m) * ∑ u ∈ range (2 * span_f - 1), scheme_f 1 x u * radial_f i p q (span_f * (j / span_f + b) + u) m) = …
    rw [toom_cook (Nat.mod_lt j K0) (sc _ (Nat.mod_lt j K0))]
    --> ⊢ ∑ r ∈ range span_f, scheme_f 3 0 0 * (… * radial_f i p q (span_f * (j / span_f + b) + (j % span_f + r)) m) = …
    exact sum_congr rfl fun r _ => by congr 3; /-> r : ℕ;  x✝ : r ∈ range span_f  ⊢ span_f * (j / span_f + b) + (j % span_f + r) = j + (span_f * b + r) -/ linarith [Nat.div_add_mod j span_f]
  rw [convolve_f, a, mul_div_cancel_left₀ _ d0.ne', Nat.mul_div_cancel' (Nat.dvd_of_mod_eq_zero dv), ← sum_range_reflect,
    sum_subset (range_mono le) fun n hn k => by simp [restRow_f, Nat.sub_eq_zero_of_le ((rest n (mem_range.1 hn)).resolve_left (by simpa using k))], ← sum_add_distrib]
  --> ⊢ ∑ x ∈ range (rows_f i (q / 4)), (∑ m ∈ range (spanMult_f i (q / 4) ((rows_f i (q / 4) - 1 - x) / span_f)), weight_f i p q c (rows_f i (q / 4) - 1 - (rows_f i (q / 4) - 1 - x)) m * radial_f i p q (j + (rows_f i (q / 4) - 1 - x)) m + restRow_f i p q c j x) = …
  refine sum_congr rfl fun n hn => ?_
  --> n : ℕ;  hn : n ∈ range (rows_f i (q / 4))
  --> ⊢ ∑ m ∈ range (spanMult_f i (q / 4) ((rows_f i (q / 4) - 1 - n) / span_f)), weight_f i p q c (rows_f i (q / 4) - 1 - (rows_f i (q / 4) - 1 - n)) m * … + restRow_f i p q c j n = ∑ m ∈ range (mult_f i (q / 4) n), weight_f i p q c n m * radial_f i p q (j + (rows_f i (q / 4) - 1 - n)) m
  simp only [restRow_f, chop_eq, Nat.sub_sub_self (Nat.le_sub_one_of_lt (mem_range.1 hn))]
  rw [← sum_range_add fun m => weight_f i p q c n m * radial_f i p q (j + (rows_f i (q / 4) - 1 - n)) m]
  --> ⊢ ∑ x ∈ range (spanMult_f i (q / 4) … + (mult_f i (q / 4) n - spanMult_f i (q / 4) ((rows_f i (q / 4) - 1 - n) / span_f))), weight_f i p q c n x * radial_f i p q (j + (rows_f i (q / 4) - 1 - n)) x = ∑ x ∈ range (mult_f i (q / 4) n), weight_f i p q c n x * radial_f i p q (j + (rows_f i (q / 4) - 1 - n)) x
  exact (sum_subset (range_mono (by omega)) fun m _ k => by rw [mem_range] at k; simp [weight_f, k]).symm

lemma source_ok (h : Checked_f i) (hp : p < patches_f i) (po : PatchOk_f i p) (hq : q < 5) (hf : pFirst_f i p ≤ q) {j : ℕ} (hj : j < pDown_f i p) :
    ‖(trial_f i).V q j (kap_f i * loc q (wallPt hl (pSide_f i p) (pMid_f i p))) - conj (cplx (wave_f i p q j)) * cplx (both_f i p q · j)‖ ≤ sourceErr_f i p q := by
  obtain ⟨-, -, h0, h1, -, geo⟩ := po
  --> h0 : 0 < pHalf_f i p;  h1 : pHalf_f i p < pRad_f i p
  --> geo : ∀ q < 5, q < pFirst_f i p ∨ 0 < away q (pSide_f i p) (pMid_f i p) + locX q (wallX (pSide_f i p) (pMid_f i p)) ∧ (cols_f i (q / 4) ≤ 1 ∨ reach (pSide_f i p) (pRad_f i p) < away q (pSide_f i p) (pMid_f i p))
  have ok := h.ok
  --> ok : (trial_f i).Ok
  have k0 : 0 < kap_f i := ok.pos
  have xo := ok.ok (q / 4) (by omega)
  --> xo : ((trial_f i).X (q / 4)).Ok
  have w : width_f i p q = cols_f i (q / 4) := if_pos ⟨hp, hf⟩
  obtain ⟨sl, pol⟩ := half_angle (z := loc q (wallPt hl (pSide_f i p) (pMid_f i p))) (by rw [← away_eq]; /-> ⊢ 0 < away q (pSide_f i p) (pMid_f i p) + (loc q (wallPt hl (pSide_f i p) (pMid_f i p))).re -/ exact ((geo q hq).resolve_left (by omega)).1)
  --> sl : loc q (wallPt hl (pSide_f i p) (pMid_f i p)) ∈ slitPlane
  --> pol : loc q (wallPt hl (pSide_f i p) (pMid_f i p)) = ↑‖loc q (wallPt hl (pSide_f i p) (pMid_f i p))‖ * cexp (↑(2 * Real.arctan ((loc q (wallPt hl (pSide_f i p) (pMid_f i p))).im / (‖loc q (wallPt hl (pSide_f i p) (pMid_f i p))‖ + (loc q (wallPt hl (pSide_f i p) (pMid_f i p))).re))) * I)
  have r0 : 0 < rad_f i p q := mul_pos k0 (by rw [away_eq]; /-> ⊢ 0 < ‖loc q (wallPt hl (pSide_f i p) (pMid_f i p))‖ -/ exact norm_pos_iff.2 (slitPlane_ne_zero sl))
  rw [← away_eq] at pol
  --> pol : … = ↑(away q (pSide_f i p) (pMid_f i p)) * cexp (↑(2 * Real.arctan (… / (away q (pSide_f i p) (pMid_f i p) + …))) * I)
  have sz := Trial.size_ok ok q (pSide_f i p) (t := pMid_f i p) (c := pMid_f i p) (ρ := pRad_f i p) (by simpa using (h0.trans h1).le)
  --> sz : ‖↑(trial_f i).κ * locC q (pSide_f i p) ↑(pMid_f i p)‖ ≤ (trial_f i).κ * (away q (pSide_f i p) (pMid_f i p) + reach (pSide_f i p) (pRad_f i p))
  rw [locC_real, trial_kap_f] at sz
  --> sz : ‖↑(kap_f i) * loc q (wallPt hl (pSide_f i p) (pMid_f i p))‖ ≤ kap_f i * …
  have hz : kap_f i * loc q (wallPt hl (pSide_f i p) (pMid_f i p)) = rad_f i p q * exp (angle_f i p q * I) := by
    rw [rad_f, ofReal_mul, mul_assoc, angle_f, if_pos hq]; /-> ⊢ … = ↑(kap_f i) * (↑(away q (pSide_f i p) (pMid_f i p)) * cexp (↑(2 * Real.arctan (locY q (wallY (pSide_f i p) (pMid_f i p)) / (away q (pSide_f i p) (pMid_f i p) + locX q (wallX (pSide_f i p) (pMid_f i p))))) * I)) -/ exact congrArg _ pol
  generalize kap_f i * loc q (wallPt hl (pSide_f i p) (pMid_f i p)) = z at *
  --> z : ℂ;  sz : ‖z‖ ≤ kap_f i * (away q (pSide_f i p) (pMid_f i p) + reach (pSide_f i p) (pRad_f i p))
  --> hz : z = ↑(rad_f i p q) * cexp (↑(angle_f i p q) * I)
  --> ⊢ ‖(trial_f i).V q (↑j) z - …‖ ≤ sourceErr_f i p q
  have nz : ‖z‖ = rad_f i p q := by simp [hz, r0.le]
  have z0 : z ≠ 0 := norm_pos_iff.1 (nz ▸ r0)
  have lg : log z = ⟨logRad_f i p q, angle_f i p q⟩ := by
    rw [hz]; apply log_polar r0 <;> rw [angle_f, if_pos hq] <;> generalize (_ / _ : ℝ) = x <;>
      linarith [Real.neg_pi_div_two_lt_arctan x, Real.arctan_lt_pi_div_two x]
  have ls : ∀ l, cplx (logs_f i p q l) = (trial_f i).ph q * (log z ^ l / l.factorial) := fun l => by
    --> l : ℕ  ⊢ cplx (logs_f i p q l) = (trial_f i).ph q * (log z ^ l / ↑l.factorial)
    rw [lg, log_powers (f := logs_f i p q) (a := logRad_f i p q) (b := angle_f i p q) fun l c => by rw [logs_f]; /-> c : ℕ  ⊢ (if l + 1 = 0 then if q = 4 ∧ parY_f i = 0 then 1 - ↑c else -↑c else (logRad_f i p q * logs_f i p q (l + 1 - 1) c - sg c * angle_f i p q * logs_f i p q (l + 1 - 1) (1 - c)) / ↑(l + 1)) = (logRad_f i p q * logs_f i p q l c - sg c * angle_f i p q * logs_f i p q l (1 - c)) / ↑(l + 1) -/ rfl]
    --> ⊢ cplx (logs_f i p q 0) * ({ re := logRad_f i p q, im := angle_f i p q } ^ l / ↑l.factorial) = (trial_f i).ph q * ({ re := logRad_f i p q, im := angle_f i p q } ^ l / ↑l.factorial)
    congr 1
    --> ⊢ cplx (logs_f i p q 0) = (trial_f i).ph q
    by_cases h : q = 4 ∧ parY_f i = 0 <;> simp [Complex.ext_iff, logs_f.eq_1 _ _ _ 0, Trial.ph, trial_f, h]
  have wt : ∀ n < rows_f i (q / 4), ∀ m < mult_f i (q / 4) n, cplx (weight_f i p q · n m) =
      z ^ (n + 1) * ∑ l ∈ range (mult_f i (q / 4) n - m), coef_f i (q / 4) n (m + l) * ((trial_f i).ph q * (log z ^ l / l.factorial)) := fun n hn m hm => by
    --> n : ℕ;  hn : n < rows_f i (q / 4);  m : ℕ;  hm : m < mult_f i (q / 4) n
    --> ⊢ (cplx fun x => weight_f i p q x n m) = z ^ (n + 1) * ∑ l ∈ range (mult_f i (q / 4) n - m), ↑(coef_f i (q / 4) n (m + l)) * ((trial_f i).ph q * (log z ^ l / ↑l.factorial))
    simp only [weight_f, hm, show m < width_f i p q from w ▸ hm.trans_le (xo n hn).2, and_self, if_true, ← ls]
    --> ⊢ (cplx fun x => rad_f i p q ^ (n + 1) * (wave_f i p q (n + 1) 0 * logSum_f i p q n m x - sg x * wave_f i p q (n + 1) 1 * logSum_f i p q n m (1 - x))) = z ^ (n + 1) * ∑ x ∈ range (mult_f i (q / 4) n - m), ↑(coef_f i (q / 4) n (m + x)) * cplx (logs_f i p q x)
    rw [cplx_smul, cplx_mul (wave_f i p q (n + 1)) (logSum_f i p q n m), wave_eq, hz, mul_pow, ofReal_pow, mul_assoc]
    --> ⊢ ↑(rad_f i p q) ^ (n + 1) * (cexp (↑(angle_f i p q) * I) ^ (n + 1) * cplx (logSum_f i p q n m)) = ↑(rad_f i p q) ^ (n + 1) * (cexp (↑(angle_f i p q) * I) ^ (n + 1) * …)
    congr 2
    --> ⊢ cplx (logSum_f i p q n m) = …
    apply Complex.ext <;> simp [logSum_f]
  obtain ⟨ε, hε⟩ : ∃ ε, ε = radialErr i p q * (∑ n ∈ range (rows_f i (q / 4)), ∑ m ∈ range (mult_f i (q / 4) n),
    (|weight_f i p q 0 n m| + |weight_f i p q 1 n m|)) * (rad_f i p q + 1 / rad_f i p q) ^ pDown_f i p := ⟨_, rfl⟩
  have sh : ∀ a, (a = 0 ∨ j < pUp_f i p) → ∀ J : ℤ, J = (if a = 0 then j else -j : ℤ) →
      ‖(trial_f i).ph q * ((trial_f i).X (q / 4)).U J z - z ^ (-J) * cplx (shift_f i p q a j)‖ ≤ ε := fun a ha J hJ => by
    --> a : ℕ;  ha : a = 0 ∨ j < pUp_f i p;  J : ℤ;  hJ : J = if a = 0 then ↑j else -↑j
    --> ⊢ ‖(trial_f i).ph q * ((trial_f i).X (q / 4)).U J z - z ^ (-J) * cplx (shift_f i p q a j)‖ ≤ ε
    have : cplx (shift_f i p q a j) = ∑ n ∈ range (rows_f i (q / 4)), ∑ m ∈ range (mult_f i (q / 4) n),
        cplx (weight_f i p q · n m) * radial_f i p q ((if a = 0 then pUp_f i p + 1 + j else pUp_f i p + 1 - j) + (rows_f i (q / 4) - 1 - n)) m := by
      apply Complex.ext <;> refine (convolve_eq h hp hq hf _ (by split_ifs <;> omega)).trans ?_ <;> simp
    rw [this, Expn.U_weights _ z0, ← mul_sub, hε, mul_comm]
    refine norm_mul_le_of_le ?_ ?_
    · erw [← sum_sub_distrib, mul_sum]
      refine norm_sum_le_of_le _ fun n hn => ?_
      --> n : ℕ;  hn : n ∈ range ((trial_f i).X (q / 4)).rows  ⊢ (long)
      erw [← sum_sub_distrib, mul_sum]
      refine norm_sum_le_of_le _ fun m hm => ?_
      --> m : ℕ;  hm : m ∈ range (((trial_f i).X (q / 4)).mult n)
      --> ⊢ ‖(z ^ (n + 1) * ∑ l ∈ range (((trial_f i).X (q / 4)).mult n - m), ↑(((trial_f i).X (q / 4)).c n (m + l)) * ((trial_f i).ph q * (log z ^ l / ↑l.factorial))) * fZ (↑n + 1 - J) m (z * (starRingEnd ℂ) z) - (cplx fun x => weight_f i p q x n m) * ↑(radial_f i p q ((if a = 0 then pUp_f i p + 1 + j else pUp_f i p + 1 - j) + (rows_f i (q / 4) - 1 - n)) m)‖ ≤ radialErr i p q * (|weight_f i p q 0 n m| + |weight_f i p q 1 n m|)
      have hn : n < rows_f i (q / 4) := mem_range.1 hn
      rw [mem_range] at hm
      --> hm : m < ((trial_f i).X (q / 4)).mult n
      erw [← wt n hn m hm, ← mul_sub, mul_comm, mul_conj', nz]
      --> ⊢ ‖(fZ (↑n + 1 - J) m (↑(rad_f i p q) ^ 2) - …) * cplx fun x => weight_f i p q x n m‖ ≤ …
      refine norm_mul_le_of_le ?_ (norm_le_abs_re_add_abs_im _)
      --> ⊢ ‖… - …‖ ≤ radialErr i p q
      have t : top_f i p q = rows_f i (q / 4) + pUp_f i p + 1 := rfl
      rw [show (n + 1 - J : ℤ) = top_f i p q - ((if a = 0 then pUp_f i p + 1 + j else pUp_f i p + 1 - j) + (rows_f i (q / 4) - 1 - n) : ℕ) by split_ifs at hJ ⊢ <;> omega]
      --> ⊢ ‖fZ (↑(top_f i p q) - ↑…) m (↑(rad_f i p q) ^ 2) - ↑(radial_f i p q ((if a = 0 then pUp_f i p + 1 + j else pUp_f i p + 1 - j) + (rows_f i (q / 4) - 1 - n)) m)‖ ≤ radialErr i p q
      exact radial_ok w r0.le (by split_ifs <;> omega) (hm.trans_le (xo n hn).2)
    --> ⊢ ‖z ^ (-J)‖ ≤ (rad_f i p q + 1 / rad_f i p q) ^ pDown_f i p
    · have i0 := one_div_pos.2 r0
      --> i0 : 0 < 1 / rad_f i p q
      refine le_trans ?_ (pow_le_pow_right₀ (by nlinarith [mul_one_div_cancel r0.ne']) hj.le)
      --> ⊢ ‖z ^ (-J)‖ ≤ (rad_f i p q + 1 / rad_f i p q) ^ j
      rw [hJ]; /-> ⊢ ‖z ^ (-if a = 0 then ↑j else -↑j)‖ ≤ (rad_f i p q + 1 / rad_f i p q) ^ j -/ split_ifs <;> simp only [neg_neg, zpow_neg, zpow_natCast, ← inv_pow, norm_pow, norm_inv, nz] <;> gcongr <;> simp [r0.le]
  have A := sh 0 (.inl rfl) j rfl
  --> A : ‖(trial_f i).ph q * ((trial_f i).X (q / 4)).U (↑j) z - z ^ (-↑j) * cplx (shift_f i p q 0 j)‖ ≤ ε
  have S := fun j h => Expn.U_small xo sz (J := pUp_f i p) (j := j) h
  --> S : ∀ (j : ℕ), pUp_f i p ≤ j → ‖((trial_f i).X (q / 4)).U (-↑j) z‖ ≤ ((trial_f i).X (q / 4)).maj (kap_f i * (away q (pSide_f i p) (pMid_f i p) + reach (pSide_f i p) (pRad_f i p))) 0 * ((2 * (kap_f i * (away q (pSide_f i p) (pMid_f i p) + reach (pSide_f i p) (pRad_f i p)))) ^ pUp_f i p / ↑(pUp_f i p).factorial * Real.exp (2 * (kap_f i * (away q (pSide_f i p) (pMid_f i p) + reach (pSide_f i p) (pRad_f i p)))))
  rw [show sourceErr_f i p q = ε + ((trial_f i).X (q / 4)).maj _ 0 * _ from congrArg (· + _) hε.symm]
  --> ⊢ … ≤ ε + ((trial_f i).X (q / 4)).maj (size_f i q (pSide_f i p) (pMid_f i p) (pRad_f i p)) 0 * ((2 * size_f i q (pSide_f i p) (pMid_f i p) (pRad_f i p)) ^ pUp_f i p / ↑(pUp_f i p).factorial * Real.exp (2 * size_f i q (pSide_f i p) (pMid_f i p) (pRad_f i p)))
  simp only [size_f]
  --> ⊢ … ≤ ε + ((trial_f i).X (q / 4)).maj (kap_f i * (away q (pSide_f i p) (pMid_f i p) + reach (pSide_f i p) (pRad_f i p))) 0 * ((2 * (kap_f i * (away q (pSide_f i p) (pMid_f i p) + reach (pSide_f i p) (pRad_f i p)))) ^ pUp_f i p / ↑(pUp_f i p).factorial * Real.exp (2 * (kap_f i * (away q (pSide_f i p) (pMid_f i p) + reach (pSide_f i p) (pRad_f i p)))))
  generalize ((trial_f i).X (q / 4)).maj _ 0 * _ = δ at S ⊢
  --> δ : ℝ;  S : ∀ (j : ℕ), pUp_f i p ≤ j → ‖((trial_f i).X (q / 4)).U (-↑j) z‖ ≤ δ
  --> ⊢ ‖(trial_f i).V q (↑j) z - (starRingEnd ℂ) (cplx (wave_f i p q j)) * cplx fun x => both_f i p q x j‖ ≤ ε + δ
  have e0 := (norm_nonneg _).trans A
  --> e0 : 0 ≤ ε
  have d0 := (norm_nonneg _).trans (S _ le_rfl)
  --> d0 : 0 ≤ δ
  have B : ‖conj ((trial_f i).ph q * ((trial_f i).X (q / 4)).U (-j) z - if j < pUp_f i p then z ^ j * cplx (shift_f i p q 1 j) else 0)‖ ≤ ε + δ := by
    rw [norm_conj]; split_ifs with h
    --> h : j < pUp_f i p
    --> ⊢ ‖(trial_f i).ph q * ((trial_f i).X (q / 4)).U (-↑j) z - z ^ j * cplx (shift_f i p q 1 j)‖ ≤ ε + δ
    · simpa using (sh 1 (.inr h) (-j) rfl).trans (le_add_of_nonneg_right d0)
    --> h : ¬j < pUp_f i p  ⊢ ‖(trial_f i).ph q * ((trial_f i).X (q / 4)).U (-↑j) z - 0‖ ≤ ε + δ
    · simpa using (S j (by omega)).trans (le_add_of_nonneg_left e0)
  refine le_of_eq_of_le (congrArg _ ?_) ((norm_mul_le_of_le (le_refl ‖(2⁻¹ : ℂ)‖) (norm_add_le_of_le A (norm_mul_le_of_le (le_refl ‖(-1 : ℂ) ^ j‖) B))).trans (by simp; linarith))
  --> ⊢ ((trial_f i).V q (↑j) z - …) = 2⁻¹ * ((trial_f i).ph q * ((trial_f i).X (q / 4)).U (↑j) z - z ^ (-↑j) * cplx (shift_f i p q 0 j) + (-1) ^ j * (starRingEnd ℂ) ((trial_f i).ph q * ((trial_f i).X (q / 4)).U (-↑j) z - if j < pUp_f i p then z ^ j * cplx (shift_f i p q 1 j) else 0))
  have : cplx (both_f i p q · j) = (cplx (shift_f i p q 0 j) / (rad_f i p q ^ j : ℝ) + if j < pUp_f i p then ((-rad_f i p q) ^ j : ℝ) * conj (cplx (shift_f i p q 1 j)) else 0) / 2 := by
    split_ifs with h <;> apply Complex.ext <;> simp [both_f, hp, hf, hj, h, -ofReal_pow]
  have u := inv_eq_conj (norm_exp_ofReal_mul_I (angle_f i p q))
  --> u : (cexp (↑(angle_f i p q) * I))⁻¹ = (starRingEnd ℂ) (cexp (↑(angle_f i p q) * I))
  rw [this, wave_eq, Trial.V]
  --> ⊢ 2⁻¹ * (… + (-1) ^ ↑j * (starRingEnd ℂ) ((trial_f i).ph q * ((trial_f i).X (q / 4)).U (-↑j) z)) - (starRingEnd ℂ) (cexp (↑(angle_f i p q) * I) ^ j) * ((cplx (shift_f i p q 0 j) / ↑(rad_f i p q ^ j) + if j < pUp_f i p then ↑((-rad_f i p q) ^ j) * (starRingEnd ℂ) (cplx (shift_f i p q 1 j)) else 0) / 2) = 2⁻¹ * ((trial_f i).ph q * ((trial_f i).X (q / 4)).U (↑j) z - … + …)
  generalize (trial_f i).ph q * ((trial_f i).X (q / 4)).U j z = a
  --> a : ℂ  ⊢ 2⁻¹ * (a + …) - … = 2⁻¹ * (a - … + …)
  generalize (trial_f i).ph q * ((trial_f i).X (q / 4)).U (-j) z = b
  --> b : ℂ
  --> ⊢ 2⁻¹ * (a + (-1) ^ ↑j * (starRingEnd ℂ) b) - … = 2⁻¹ * (… + (-1) ^ j * (starRingEnd ℂ) (b - …))
  split_ifs <;> simp only [hz, map_sub, map_mul, map_pow, map_zero, conj_ofReal, ← u, zpow_neg, zpow_natCast, ofReal_pow, ofReal_neg] <;> ring

lemma jet_ok (ok : Checked_f i) (hp : p < patches_f i) (po : PatchOk_f i p) (f : ℕ) {j : ℕ} (hj : j < pDown_f i p) :
    ‖(trial_f i).W (pFirst_f i p) (pSide_f i p) j (pMid_f i p) - cplx (jet_f i p f j)‖ ≤ jetErr_f i p := by
  have a : cplx (jet_f i p f j) = dir (pSide_f i p) (pMid_f i p) ^ j * cplx (flat_f i p j) := by
    unfold jet_f; simp only [chop_eq]; rw [cplx_mul (wave_f i p 5 j) (flat_f i p j), wave_eq]; /-> ⊢ cexp (↑(angle_f i p 5) * I) ^ j * cplx (flat_f i p j) = … -/ rfl
  have b : cplx (flat_f i p j) = ∑ q ∈ range 5, if q < pFirst_f i p then 0 else
      (sign_f i q * flipX q ^ j : ℝ) * mir q (conj (cplx (wave_f i p q j)) * cplx (both_f i p q · j)) := by
    apply Complex.ext <;> simp only [cplx_re, cplx_im, flat_f, re_sum, im_sum] <;> refine sum_congr rfl fun q _ => ?_ <;> split_ifs <;>
      simp [mir, -ofReal_mul, -ofReal_pow]
    --> q : ℕ;  x✝ : q ∈ range 5;  h✝ : ¬q < pFirst_f i p
    --> ⊢ sign_f i q * flipX q ^ j * (flipX q * flipY q) * (wave_f i p q j 0 * both_f i p q 1 j + -(wave_f i p q j 1 * both_f i p q 0 j)) = sign_f i q * flipX q ^ j * (flipX q * flipY q * (wave_f i p q j 0 * both_f i p q 1 j + -(wave_f i p q j 1 * both_f i p q 0 j)))
    ring
  rw [a, b, Trial.W, zpow_natCast, ← mul_sub, norm_mul, norm_pow, norm_dir, one_pow, one_mul, Trial.F, ← sum_sub_distrib, jetErr_f, if_pos hp]
  --> ⊢ ‖∑ x ∈ range 5, ((if x < pFirst_f i p then 0 else (trial_f i).Y x (↑j) (wallPt hl (pSide_f i p) (pMid_f i p))) - if x < pFirst_f i p then 0 else ↑(sign_f i x * flipX x ^ j) * mir x ((starRingEnd ℂ) (cplx (wave_f i p x j)) * cplx fun x_1 => both_f i p x x_1 j))‖ ≤ ∑ q ∈ range 5, if q < pFirst_f i p then 0 else sourceErr_f i p q
  refine norm_sum_le_of_le _ fun q hq => ?_
  --> q : ℕ;  hq : q ∈ range 5
  --> ⊢ ‖(if q < pFirst_f i p then 0 else (trial_f i).Y q (↑j) …) - if q < pFirst_f i p then 0 else ↑(sign_f i q * flipX q ^ j) * mir q ((starRingEnd ℂ) (cplx (wave_f i p q j)) * cplx fun x => both_f i p q x j)‖ ≤ …
  split_ifs with h
  --> h : q < pFirst_f i p  ⊢ ‖0 - 0‖ ≤ 0
  · simp
  --> h : ¬q < pFirst_f i p  ⊢ ‖… - …‖ ≤ sourceErr_f i p q
  refine le_of_eq_of_le ?_ (source_ok ok hp po (mem_range.1 hq) (by omega) hj)
  --> ⊢ … = ‖(trial_f i).V q (↑j) (↑(kap_f i) * loc q (wallPt hl (pSide_f i p) (pMid_f i p))) - (starRingEnd ℂ) (cplx (wave_f i p q j)) * cplx fun x => both_f i p q x j‖
  have m : ∀ a b, ‖mir q a - mir q b‖ = ‖a - b‖ := fun a b => by
    --> a b : ℂ  ⊢ ‖mir q a - mir q b‖ = ‖a - b‖
    simp [norm_eq_sqrt_sq_add_sq, mir, ← mul_sub, mul_pow, ← sq_abs (flipX q), ← sq_abs (flipY q), -sq_abs]
  rw [Trial.Y, zpow_natCast, show sign_f i q = (trial_f i).sign q from rfl, ← mul_sub]
  --> ⊢ ‖↑((trial_f i).sign q * flipX q ^ j) * (mir q ((trial_f i).V q (↑j) (↑(trial_f i).κ * …)) - mir q (… * cplx fun x => both_f i p q x j))‖ = ‖(trial_f i).V q (↑j) (↑(kap_f i) * loc q (wallPt hl (pSide_f i p) (pMid_f i p))) - (starRingEnd ℂ) (cplx (wave_f i p q j)) * cplx fun x => both_f i p q x j‖
  simp [m]

lemma lad_eq {f k : ℕ} (hf : f < 2) (hk : k < ladTerms_f i e f) (j : ℕ) : lad_f i e f k j = ladR (kap_f i) e f k j := by
  induction k generalizing j with
  --> hk : 0 < ladTerms_f i e f  ⊢ lad_f i e f 0 j = ladR (kap_f i) e f 0 j
  | zero => rw [lad_f]; simp [ladR, hk.ne']; omega
  | succ k ih =>
    --> ih : k < ladTerms_f i e f → ∀ (j : ℕ), lad_f i e f k j = ladR (kap_f i) e f k j
    --> hk : k + 1 < ladTerms_f i e f  ⊢ lad_f i e f (k + 1) j = ladR (kap_f i) e f (k + 1) j
    rw [lad_f]
    by_cases h : k + 1 + 1 < j
    --> h : k + 1 + 1 < j  ⊢ (long)
    · rw [if_pos (.inl h), ladR_zero hf h]
    --> h : ¬k + 1 + 1 < j  ⊢ (long)
    · rw [if_neg (by omega), if_neg (by omega), chop_eq]; /-> ⊢ (sg (j + (k + 1 - 1)) * ↑(e * j) * lad_f i e f (k + 1 - 1) j + kap_f i * ((if j = 0 then 0 else if j = 1 then (1 + sg (k + 1 - 1)) * lad_f i e f (k + 1 - 1) 0 else lad_f i e f (k + 1 - 1) (j - 1)) - lad_f i e f (k + 1 - 1) (j + 1))) / ↑(k + 1) = ladR (kap_f i) e f (k + 1) j -/ simp only [Nat.add_sub_cancel, ih (by omega), ladR]

lemma far_ok (ok : Checked_f i) (hp : p < patches_f i) (po : PatchOk_f i p) (hd : d < 3) {t : ℝ} (ht : |t - pMid_f i p| ≤ pHalf_f i p) {N : ℕ} (hN : N ≤ pTerms_f i p d) :
    |(trial_f i).g (pFirst_f i p) (pSide_f i p) d t - horner_f i p d ((t - pMid_f i p) / pHalf_f i p) 0 N| ≤
      pBound_f i p * (|(t - pMid_f i p) / pRad_f i p| ^ N / (1 - |(t - pMid_f i p) / pRad_f i p|)) + polyErr_f i p d := by
  have ⟨he, _, h0, h1, tm, geo⟩ := po
  --> he : pSide_f i p < 2;  left✝ : pFirst_f i p < 2;  h0 : 0 < pHalf_f i p;  h1 : pHalf_f i p < pRad_f i p
  --> tm : ∀ d < 3, pTerms_f i p d + 2 ≤ pDown_f i p ∧ pTerms_f i p d < ladTerms_f i (pSide_f i p) (d / 2)
  --> geo : ∀ q < 5, q < pFirst_f i p ∨ 0 < away q (pSide_f i p) (pMid_f i p) + locX q (wallX (pSide_f i p) (pMid_f i p)) ∧ (cols_f i (q / 4) ≤ 1 ∨ reach (pSide_f i p) (pRad_f i p) < away q (pSide_f i p) (pMid_f i p))
  have r0 := h0.trans h1
  --> r0 : 0 < pRad_f i p
  obtain ⟨t1, t2⟩ := tm d hd
  --> t1 : pTerms_f i p d + 2 ≤ pDown_f i p;  t2 : pTerms_f i p d < ladTerms_f i (pSide_f i p) (d / 2)
  have T := Trial.g_taylor ok.ok (first := pFirst_f i p) (x := (t - pMid_f i p) / pRad_f i p) he hd
    (fun q hq hf => (half_angle (by rw [← away_eq]; exact ((geo q (by omega)).resolve_left (by omega)).1)).1)
    (Trial.g_holo ok.ok (turn := 0) (line_holo (pMid_f i p) r0.le) (fun q hq hf => Trial.src_far ok.ok hq (line_holo _ r0.le) (by simp)
      ((geo q hq).resolve_left (by omega)).2) d) N (by rw [abs_div, abs_of_pos r0, div_lt_one r0]; /-> ⊢ |t - pMid_f i p| < pRad_f i p -/ linarith)
  rw [mul_div_cancel₀ _ r0.ne', add_sub_cancel] at T
  have H : ∀ x n k, horner_f i p d x k n = ∑ a ∈ range n, poly_f i p d (k + a) * x ^ a := fun x n => by
    --> x : ℝ;  n : ℕ  ⊢ ∀ (k : ℕ), horner_f i p d x k n = ∑ a ∈ range n, poly_f i p d (k + a) * x ^ a
    induction n with
    --> ⊢ ∀ (k : ℕ), horner_f i p d x k 0 = ∑ a ∈ range 0, poly_f i p d (k + a) * x ^ a
    | zero => intro k; rw [horner_f]; /-> k : ℕ  ⊢ (if 0 = 0 then 0 else poly_f i p d k + chop (x * horner_f i p d x (k + 1) (0 - 1)) (big_f i d)) = … -/ simp
    | succ n ih =>
      --> ih : ∀ (k : ℕ), horner_f i p d x k n = ∑ a ∈ range n, poly_f i p d (k + a) * x ^ a
      --> ⊢ ∀ (k : ℕ), horner_f i p d x k (n + 1) = ∑ a ∈ range (n + 1), poly_f i p d (k + a) * x ^ a
      intro k
      --> k : ℕ
      rw [horner_f, if_neg (by omega), chop_eq, Nat.add_sub_cancel, ih, sum_range_succ', mul_sum, add_comm]
      --> ⊢ ∑ i_1 ∈ range n, x * (poly_f i p d (k + 1 + i_1) * x ^ i_1) + poly_f i p d k = ∑ k_1 ∈ range n, poly_f i p d (k + (k_1 + 1)) * x ^ (k_1 + 1) + poly_f i p d (k + 0) * x ^ 0
      exact congrArg₂ _ (sum_congr rfl fun a _ => by ring_nf) (by simp)
  rw [pBound_f, if_pos hp]
  --> ⊢ … ≤ bound_f i (pFirst_f i p) (pSide_f i p) (pMid_f i p) (pRad_f i p) 0 * … + polyErr_f i p d
  refine (abs_sub_le _ _ _).trans (add_le_add T ?_)
  --> ⊢ |∑ k ∈ range N, (pRad_f i p ^ k * if d = 0 then 1 else if d = 1 then ↑k + 1 else sg (pSide_f i p) * (2 * (trial_f i).κ)) * (trial_f i).tk (pFirst_f i p) (pSide_f i p) (d / 2) (k + d % 2) (pMid_f i p) * ((t - pMid_f i p) / pRad_f i p) ^ k - …| ≤ polyErr_f i p d
  have j0 := (norm_nonneg _).trans (jet_ok ok hp po 0 (j := 0) (by omega))
  --> j0 : 0 ≤ jetErr_f i p
  rw [H, ← sum_sub_distrib, polyErr_f, mul_sum]
  --> ⊢ |∑ x ∈ range N, ((pRad_f i p ^ x * if d = 0 then 1 else if d = 1 then ↑x + 1 else …) * (trial_f i).tk (pFirst_f i p) (pSide_f i p) (d / 2) (x + d % 2) (pMid_f i p) * ((t - pMid_f i p) / pRad_f i p) ^ x - poly_f i p d (0 + x) * ((t - pMid_f i p) / pHalf_f i p) ^ x)| ≤ ∑ i_1 ∈ range (pTerms_f i p d), jetErr_f i p * (|factor_f i p d i_1| * ladSum_f i (pSide_f i p) (d / 2) (i_1 + d % 2))
  refine le_trans (abs_sum_le_of fun k hk => ?_) (sum_le_sum_of_subset_of_nonneg (range_mono hN) fun k _ _ => by unfold ladSum_f; /-> k : ℕ;  x✝¹ : k ∈ range (pTerms_f i p d);  x✝ : k ∉ range N  ⊢ 0 ≤ jetErr_f i p * (|factor_f i p d k| * ∑ j ∈ range (k + d % 2 + 2), |lad_f i (pSide_f i p) (d / 2) (k + d % 2) j|) -/ positivity)
  --> k : ℕ;  hk : k < N
  --> ⊢ |(pRad_f i p ^ k * if d = 0 then 1 else if d = 1 then ↑k + 1 else …) * (trial_f i).tk (pFirst_f i p) (pSide_f i p) (d / 2) (k + d % 2) (pMid_f i p) * ((t - pMid_f i p) / pRad_f i p) ^ k - poly_f i p d (0 + k) * ((t - pMid_f i p) / pHalf_f i p) ^ k| ≤ jetErr_f i p * (|factor_f i p d k| * ladSum_f i (pSide_f i p) (d / 2) (k + d % 2))
  have c : |(trial_f i).tk (pFirst_f i p) (pSide_f i p) (d / 2) (k + d % 2) (pMid_f i p) - taylor_f i p (d / 2) (k + d % 2)| ≤
      ladSum_f i (pSide_f i p) (d / 2) (k + d % 2) * jetErr_f i p := by
    rw [taylor_f, if_pos (by omega), Trial.tk, ← sum_sub_distrib, ladSum_f, sum_mul]
    --> ⊢ |∑ x ∈ range (k + d % 2 + 2), (ladR (trial_f i).κ (pSide_f i p) (d / 2) (k + d % 2) x * part (x + (k + d % 2)) ((trial_f i).W (pFirst_f i p) (pSide_f i p) (↑x) (pMid_f i p)) - lad_f i (pSide_f i p) (d / 2) (k + d % 2) x * jet_f i p (d / 2) x ((x + (k + d % 2)) % 2))| ≤ ∑ i_1 ∈ range (k + d % 2 + 2), |lad_f i (pSide_f i p) (d / 2) (k + d % 2) i_1| * jetErr_f i p
    refine abs_sum_le_of fun j hj => ?_
    --> j : ℕ;  hj : j < k + d % 2 + 2
    --> ⊢ |ladR (trial_f i).κ (pSide_f i p) (d / 2) (k + d % 2) j * part (j + (k + d % 2)) ((trial_f i).W (pFirst_f i p) (pSide_f i p) (↑j) (pMid_f i p)) - lad_f i (pSide_f i p) (d / 2) (k + d % 2) j * jet_f i p (d / 2) j ((j + (k + d % 2)) % 2)| ≤ |lad_f i (pSide_f i p) (d / 2) (k + d % 2) j| * jetErr_f i p
    rw [trial_kap_f, ← lad_eq (by omega) (by omega), ← mul_sub]
    --> ⊢ |… * (part (j + (k + d % 2)) ((trial_f i).W (pFirst_f i p) (pSide_f i p) (↑j) (pMid_f i p)) - …)| ≤ …
    refine abs_mul_le_of le_rfl (le_trans ?_ (jet_ok ok hp po (d / 2) (j := j) (by omega)))
    --> ⊢ |… - …| ≤ ‖(trial_f i).W (pFirst_f i p) (pSide_f i p) (↑j) (pMid_f i p) - cplx (jet_f i p (d / 2) j)‖
    rcases Nat.mod_two_eq_zero_or_one (j + (k + d % 2)) with h | h <;> rw [part, h]
    --> h : (j + (k + d % 2)) % 2 = 0
    --> ⊢ |(if 0 = 0 then ….re else ((trial_f i).W (pFirst_f i p) (pSide_f i p) (↑j) (pMid_f i p)).im) - jet_f i p (d / 2) j 0| ≤ …
    exacts [le_of_eq_of_le (by simp) (abs_re_le_norm _), le_of_eq_of_le (by simp) (abs_im_le_norm _)]
  have x : |((t - pMid_f i p) / pHalf_f i p) ^ k| ≤ 1 := by
    rw [abs_pow]; /-> ⊢ |(t - pMid_f i p) / pHalf_f i p| ^ k ≤ 1 -/ exact pow_le_one₀ (abs_nonneg _) (by rwa [abs_div, abs_of_pos h0, div_le_one h0])
  refine le_of_eq_of_le (congrArg _ ?_) ((abs_mul_le_of (abs_mul_le_of (le_refl |factor_f i p d k|) c) x).trans_eq (by ring))
  --> ⊢ … = factor_f i p d k * ((trial_f i).tk (pFirst_f i p) (pSide_f i p) (d / 2) (k + d % 2) (pMid_f i p) - taylor_f i p (d / 2) (k + d % 2)) * ((t - pMid_f i p) / pHalf_f i p) ^ k
  simp only [zero_add, poly_f, show k < pTerms_f i p d by omega, if_true, chop_eq, factor_f, trial_kap_f, div_pow]
  field_simp

lemma raw_ok (sh : Shared) (h : Checked_f i) (he : e < 2) {j : ℕ} (hj : j < 3) {y : ℂ} {r : ℝ} (hr : ‖y‖ = r) (r1 : r ≤ 1)
    (hy : y ^ 2 = (r ^ 2 : ℝ) + I * e * (r ^ 2 : ℝ) * y) :
    ‖((trial_f i).X 0).U (1 - j) (kap_f i * y) - ∑ l ∈ range (cols_f i 0), ∑ c ∈ range 4, log (kap_f i * y) ^ l / l.factorial * bas y c *
      (∑ k ∈ range (block_f * blocks_f i), nearRaw_f i e j l c k * (r ^ 2) ^ k : ℝ)‖ ≤ nearTail_f i j := by
  have k0 : 0 < kap_f i := h.ok.pos
  have xo := h.ok.ok 0 (by omega)
  --> xo : ((trial_f i).X 0).Ok
  have nz : ‖kap_f i * y‖ = kap_f i * r := by simp [hr, k0.le]
  have hz := nz.trans_le (mul_le_of_le_one_right k0.le r1)
  --> hz : ‖↑(kap_f i) * y‖ ≤ kap_f i
  refine le_of_eq_of_le (congrArg _ ?_) (Expn.S_le_two xo le_rfl hz (Expn.log_ok hz) (Expn.sq_ok hz hz) hj (nearTerms_f i j))
  --> ⊢ … = (↑(kap_f i) * y) ^ j * ((trial_f i).X 0).S (fun n m => fN (n + j) m (↑(kap_f i) * y * (starRingEnd ℂ) (↑(kap_f i) * y)) - ∑ a ∈ range (nearTerms_f i j), term (n + j) m a (↑(kap_f i) * y * (starRingEnd ℂ) (↑(kap_f i) * y))) (↑(kap_f i) * y) (log (↑(kap_f i) * y))
  rw [Expn.S_sub, mul_sub, ← Expn.U_nat, mul_conj', nz]
  --> ⊢ … = ((trial_f i).X 0).U (1 - ↑j) (↑(kap_f i) * y) - (↑(kap_f i) * y) ^ j * ((trial_f i).X 0).S (fun n m => ∑ a ∈ range (nearTerms_f i j), term (n + j) m a (↑(kap_f i * r) ^ 2)) (↑(kap_f i) * y) (log (↑(kap_f i) * y))
  congr 1
  --> ⊢ ∑ l ∈ range (cols_f i 0), ∑ c ∈ range 4, log (↑(kap_f i) * y) ^ l / ↑l.factorial * bas y c * ↑(∑ k ∈ range (block_f * blocks_f i), nearRaw_f i e j l c k * (r ^ 2) ^ k) = (↑(kap_f i) * y) ^ j * ((trial_f i).X 0).S (fun n m => ∑ a ∈ range (nearTerms_f i j), term (n + j) m a (↑(kap_f i * r) ^ 2)) (↑(kap_f i) * y) (log (↑(kap_f i) * y))
  generalize log (kap_f i * y) = L
  --> L : ℂ
  --> ⊢ ∑ l ∈ range (cols_f i 0), ∑ c ∈ range 4, L ^ l / ↑l.factorial * bas y c * … = (↑(kap_f i) * y) ^ j * ((trial_f i).X 0).S … (↑(kap_f i) * y) L
  have raw : ∀ l, ∀ c ∈ range 4, ∑ k ∈ range (block_f * blocks_f i), nearRaw_f i e j l c k * (r ^ 2) ^ k =
      ∑ n ∈ range (rows_f i 0), redP e (n + j) c (r ^ 2) * ∑ a ∈ range (nearTerms_f i j), nearRow_f i j l n a * (r ^ 2) ^ a := fun l c hc => by
    --> l c : ℕ;  hc : c ∈ range 4
    --> ⊢ ∑ k ∈ range (block_f * blocks_f i), nearRaw_f i e j l c k * (r ^ 2) ^ k = ∑ n ∈ range (rows_f i 0), redP e (n + j) c (r ^ 2) * ∑ a ∈ range (nearTerms_f i j), nearRow_f i j l n a * (r ^ 2) ^ a
    simp only [nearRaw_f, sum_mul]
    --> ⊢ ∑ k ∈ range (block_f * blocks_f i), ∑ i_1 ∈ range (rows_f i 0), nearConv_f i e j l c k i_1 * (r ^ 2) ^ k = …
    rw [sum_comm]
    --> ⊢ ∑ y ∈ range (rows_f i 0), ∑ x ∈ range (block_f * blocks_f i), nearConv_f i e j l c x y * (r ^ 2) ^ x = …
    refine sum_congr rfl fun n hn => ?_
    --> n : ℕ;  hn : n ∈ range (rows_f i 0)
    --> ⊢ ∑ x ∈ range (block_f * blocks_f i), nearConv_f i e j l c x n * (r ^ 2) ^ x = …
    rw [mem_range] at *
    --> hc : c < 4;  hn : n < rows_f i 0
    by_cases m : l < mult_f i 0 n
    --> m : l < mult_f i 0 n
    · simp only [nearConv_f, m, if_true]
      --> ⊢ ∑ x ∈ range (block_f * blocks_f i), (∑ a ∈ range (min (redEnd e (n + j) c) (x + 1) - max ((n + j) / 2) (x + 1 - nearTerms_f i j)), red e (n + j) c (max ((n + j) / 2) (x + 1 - nearTerms_f i j) + a) * nearRow_f i j l n (x - (max ((n + j) / 2) (x + 1 - nearTerms_f i j) + a))) * (r ^ 2) ^ x = …
      exact window_product _ (sh.window _ (by have := h.basic.2.2.2.2.1; omega) e he c hc) (by unfold redEnd; split_ifs <;> omega) (by have := h.room j hj; /-> this : rows_f i 0 + 2 + nearTerms_f i j ≤ block_f * blocks_f i  ⊢ n + j + nearTerms_f i j ≤ block_f * blocks_f i -/ omega)
    --> m : ¬l < mult_f i 0 n
    · simp [nearConv_f, nearRow_f, m]
  trans ∑ l ∈ range (cols_f i 0), ∑ n ∈ range (rows_f i 0), L ^ l / l.factorial * y ^ (n + j) * (∑ a ∈ range (nearTerms_f i j), nearRow_f i j l n a * (r ^ 2) ^ a : ℝ)
  --> ⊢ … = ∑ l ∈ range (cols_f i 0), ∑ n ∈ range (rows_f i 0), L ^ l / ↑l.factorial * y ^ (n + j) * ↑(∑ a ∈ range (nearTerms_f i j), nearRow_f i j l n a * (r ^ 2) ^ a)
  · refine sum_congr rfl fun l _ => ?_
    --> l : ℕ;  x✝ : l ∈ range (cols_f i 0)
    --> ⊢ ∑ c ∈ range 4, L ^ l / ↑l.factorial * bas y c * ↑(∑ k ∈ range (block_f * blocks_f i), nearRaw_f i e j l c k * (r ^ 2) ^ k) = ∑ n ∈ range (rows_f i 0), L ^ l / ↑l.factorial * y ^ (n + j) * ↑(∑ a ∈ range (nearTerms_f i j), nearRow_f i j l n a * (r ^ 2) ^ a)
    simp only [red_pow hy (_ + j), mul_sum, sum_mul]
    --> ⊢ … = ∑ x ∈ range (rows_f i 0), ∑ i_1 ∈ range 4, L ^ l / ↑l.factorial * (bas y i_1 * ↑(redP e (x + j) i_1 (r ^ 2))) * ↑(∑ a ∈ range (nearTerms_f i j), nearRow_f i j l x a * (r ^ 2) ^ a)
    rw [sum_comm]
    --> ⊢ … = ∑ y_1 ∈ range 4, ∑ x ∈ range (rows_f i 0), L ^ l / ↑l.factorial * (bas y y_1 * ↑(redP e (x + j) y_1 (r ^ 2))) * …
    refine sum_congr rfl fun c hc => ?_
    --> c : ℕ;  hc : c ∈ range 4
    --> ⊢ … = ∑ x ∈ range (rows_f i 0), L ^ l / ↑l.factorial * (bas y c * ↑(redP e (x + j) c (r ^ 2))) * …
    rw [raw l c hc, ofReal_sum, mul_sum]
    --> ⊢ ∑ i_1 ∈ range (rows_f i 0), L ^ l / ↑l.factorial * bas y c * ↑(redP e (i_1 + j) c (r ^ 2) * ∑ a ∈ range (nearTerms_f i j), nearRow_f i j l i_1 a * (r ^ 2) ^ a) = …
    exact sum_congr rfl fun n _ => by rw [ofReal_mul]; /-> n : ℕ;  x✝ : n ∈ range (rows_f i 0)  ⊢ L ^ l / ↑l.factorial * bas y c * (↑(redP e (n + j) c (r ^ 2)) * ↑(∑ a ∈ range (nearTerms_f i j), nearRow_f i j l n a * (r ^ 2) ^ a)) = L ^ l / ↑l.factorial * (bas y c * ↑(redP e (n + j) c (r ^ 2))) * ↑(∑ a ∈ range (nearTerms_f i j), nearRow_f i j l n a * (r ^ 2) ^ a) -/ ring
  --> ⊢ ∑ l ∈ range (cols_f i 0), ∑ n ∈ range (rows_f i 0), L ^ l / ↑l.factorial * y ^ (n + j) * ↑(∑ a ∈ range (nearTerms_f i j), nearRow_f i j l n a * (r ^ 2) ^ a) = …
  rw [sum_comm, Expn.S, mul_sum]
  --> ⊢ ∑ y_1 ∈ range (rows_f i 0), ∑ x ∈ range (cols_f i 0), L ^ x / ↑x.factorial * y ^ (y_1 + j) * ↑(∑ a ∈ range (nearTerms_f i j), nearRow_f i j x y_1 a * (r ^ 2) ^ a) = ∑ i_1 ∈ range ((trial_f i).X 0).rows, (↑(kap_f i) * y) ^ j * ∑ m ∈ range (((trial_f i).X 0).mult i_1), ↑(((trial_f i).X 0).c i_1 m) * ((↑(kap_f i) * y) ^ i_1 * cv (fun m => ∑ a ∈ range (nearTerms_f i j), term (i_1 + j) m a (↑(kap_f i * r) ^ 2)) L m)
  refine sum_congr rfl fun n hn => ?_
  --> n : ℕ;  hn : n ∈ range ((trial_f i).X 0).rows
  --> ⊢ ∑ x ∈ range (cols_f i 0), L ^ x / ↑x.factorial * y ^ (n + j) * ↑(∑ a ∈ range (nearTerms_f i j), nearRow_f i j x n a * (r ^ 2) ^ a) = (↑(kap_f i) * y) ^ j * ∑ m ∈ range (((trial_f i).X 0).mult n), ↑(((trial_f i).X 0).c n m) * ((↑(kap_f i) * y) ^ n * cv (fun m => ∑ a ∈ range (nearTerms_f i j), term (n + j) m a (↑(kap_f i * r) ^ 2)) L m)
  simp only [fun (a : ℝ) b => mul_left_comm (a : ℂ) ((kap_f i * y) ^ n) b, ← mul_sum]
  --> ⊢ … = (↑(kap_f i) * y) ^ j * ((↑(kap_f i) * y) ^ n * ∑ i_1 ∈ range (((trial_f i).X 0).mult n), ↑(((trial_f i).X 0).c n i_1) * cv … L i_1)
  rw [Expn.flip, ← sum_subset (range_mono (show mult_f i 0 n ≤ cols_f i 0 from (xo n (mem_range.1 hn)).2)) fun l _ m => by
    --> l : ℕ;  x✝ : l ∈ range (cols_f i 0);  m : l ∉ range (mult_f i 0 n)
    --> ⊢ L ^ l / ↑l.factorial * y ^ (n + j) * ↑(∑ a ∈ range (nearTerms_f i j), nearRow_f i j l n a * (r ^ 2) ^ a) = 0
    rw [mem_range] at m; simp [nearRow_f, m], mul_sum, mul_sum]
  --> ⊢ ∑ x ∈ range (mult_f i 0 n), … = ∑ i_1 ∈ range (((trial_f i).X 0).mult n), (↑(kap_f i) * y) ^ j * ((↑(kap_f i) * y) ^ n * ∑ m ∈ range (((trial_f i).X 0).mult n - i_1), ↑(((trial_f i).X 0).c n (i_1 + m)) * (L ^ i_1 / ↑i_1.factorial * …))
  refine sum_congr rfl fun l hl => ?_
  --> l : ℕ;  hl : l ∈ range (((trial_f i).X 0).mult n)
  --> ⊢ L ^ l / ↑l.factorial * y ^ (n + j) * ↑(∑ a ∈ range (nearTerms_f i j), nearRow_f i j l n a * (r ^ 2) ^ a) = (↑(kap_f i) * y) ^ j * ((↑(kap_f i) * y) ^ n * ∑ m ∈ range (((trial_f i).X 0).mult n - l), ↑(((trial_f i).X 0).c n (l + m)) * (L ^ l / ↑l.factorial * …))
  simp only [ofReal_sum, mul_sum]
  --> ⊢ ∑ i_1 ∈ range (nearTerms_f i j), L ^ l / ↑l.factorial * y ^ (n + j) * ↑(nearRow_f i j l n i_1 * (r ^ 2) ^ i_1) = ∑ x ∈ …, ∑ i_1 ∈ range (nearTerms_f i j), (↑(kap_f i) * y) ^ j * ((↑(kap_f i) * y) ^ n * (↑(((trial_f i).X 0).c n (l + x)) * (L ^ l / ↑l.factorial * term (n + j) x i_1 (↑(kap_f i * r) ^ 2))))
  rw [sum_comm]
  --> ⊢ … = ∑ y_1 ∈ range (nearTerms_f i j), ∑ x ∈ …, (↑(kap_f i) * y) ^ j * ((↑(kap_f i) * y) ^ n * (↑(((trial_f i).X 0).c n (l + x)) * (L ^ l / ↑l.factorial * term (n + j) x y_1 (↑(kap_f i * r) ^ 2))))
  refine sum_congr rfl fun a ha => ?_
  --> a : ℕ;  ha : a ∈ range (nearTerms_f i j)
  --> ⊢ L ^ l / ↑l.factorial * y ^ (n + j) * ↑(nearRow_f i j l n a * (r ^ 2) ^ a) = ∑ x ∈ …, (↑(kap_f i) * y) ^ j * ((↑(kap_f i) * y) ^ n * (↑(((trial_f i).X 0).c n (l + x)) * (L ^ l / ↑l.factorial * term (n + j) x a (↑(kap_f i * r) ^ 2))))
  rw [nearRow_f, if_pos ⟨mem_range.1 hl, mem_range.1 ha⟩]
  --> ⊢ L ^ l / ↑l.factorial * y ^ (n + j) * ↑(nearEntry_f i j l n a * (r ^ 2) ^ a) = …
  simp only [nearEntry_f, chop_eq, ofReal_sum, mul_sum, sum_mul]
  --> ⊢ ∑ i_1 ∈ range (mult_f i 0 n - l), L ^ l / ↑l.factorial * y ^ (n + j) * ↑(kapSeries_f i a * (nearCoef_f i j n (l + i_1) * gam (n + j + a) i_1) * (r ^ 2) ^ a) = …
  refine sum_congr rfl fun m _ => ?_
  --> m : ℕ;  x✝ : m ∈ range (((trial_f i).X 0).mult n - l)
  --> ⊢ L ^ l / ↑l.factorial * y ^ (n + j) * ↑(kapSeries_f i a * (nearCoef_f i j n (l + m) * gam (n + j + a) m) * (r ^ 2) ^ a) = (↑(kap_f i) * y) ^ j * ((↑(kap_f i) * y) ^ n * (↑(((trial_f i).X 0).c n (l + m)) * (L ^ l / ↑l.factorial * term (n + j) m a (↑(kap_f i * r) ^ 2))))
  simp only [kapSeries_f, nearCoef_f, kapPow_f, term, trial_f]; push_cast; /-> ⊢ L ^ l / ↑l.factorial * y ^ (n + j) * ((-↑(kap_f i) ^ 2) ^ a / ↑a.factorial * (↑(kap_f i) ^ (n + j) * ↑(coef_f i 0 n (l + m)) * ↑(gam (n + j + a) m)) * (↑r ^ 2) ^ a) = (↑(kap_f i) * y) ^ j * ((↑(kap_f i) * y) ^ n * (↑(coef_f i 0 n (l + m)) * (L ^ l / ↑l.factorial * ((-(↑(kap_f i) * ↑r) ^ 2) ^ a / ↑a.factorial * ↑(gam (n + j + a) m))))) -/ ring

lemma dir_ok (i e P k : ℕ) : dir e (nodeT_f i e P k) = cplx (nodeDir_f i e P k) := by
  apply Complex.ext <;> simp [dir_eq, nodeDir_f]

lemma near_ok (sh : Shared) (h : Checked_f i) (he : e < 2) (hd : d < 3) (nr : isNear_f i e P k ≠ 0) (h1 : hh = 1) (t0 : 0 < nodeT_f i e P k) (t1 : nodeT_f i e P k ≤ 1) :
    |(trial_f i).own d (kap_f i * loc 0 (wallPt hl e (nodeT_f i e P k))) - near_f i e P k d| ≤ nearErr_f i e P k d := by
  have k0 : 0 < kap_f i := h.ok.pos
  have pi := Real.pi_gt_three
  --> pi : 3 < Real.pi
  have hs : ∀ t, Real.sin t = 2 * Real.sin (t / 2) * Real.cos (t / 2) := fun t => by rw [← Real.sin_two_mul]; ring_nf
  have hc : ∀ t, Real.cos t = 1 - 2 * Real.sin (t / 2) ^ 2 := fun t => by rw [Real.sin_sq_eq_half_sub]; ring_nf
  have r0 : 0 < nodeR_f i e P k := by
    unfold nodeR_f; split_ifs; /-> h✝ : e = 0  ⊢ 0 < nodeT_f i e P k -/ exacts [t0, mul_pos two_pos (Real.sin_pos_of_pos_of_lt_pi (by linarith) (by linarith))]
  have r1 : nodeR_f i e P k ≤ 1 := by unfold nodeR_f; /-> ⊢ (if e = 0 then nodeT_f i e P k else 2 * Real.sin (nodeT_f i e P k / 2)) ≤ 1 -/ split_ifs <;> linarith [Real.sin_le (half_pos t0).le]
  have y1 : loc 0 (wallPt hl e (nodeT_f i e P k)) = cplx (nodeY_f i e P k) := by
    interval_cases e <;> simp [Complex.ext_iff, loc, locX, locY, flipX, flipY, wallPt, h1, nodeY_f, nodeDir_f, nodeR_f]
    --> he : 1 < 2;  nr : isNear_f i 1 P k ≠ 0;  t0 : 0 < nodeT_f i 1 P k;  t1 : nodeT_f i 1 P k ≤ 1
    --> r0 : 0 < nodeR_f i 1 P k;  r1 : nodeR_f i 1 P k ≤ 1
    --> ⊢ 1 + -Real.cos (nodeT_f i 1 P k) = (2 * Real.sin (nodeT_f i 1 P k / 2)) ^ 2 / 2
    rw [hc]; /-> ⊢ 1 + -(1 - 2 * Real.sin (nodeT_f i 1 P k / 2) ^ 2) = (2 * Real.sin (nodeT_f i 1 P k / 2)) ^ 2 / 2 -/ ring
  have y2 : cplx (nodeY_f i e P k) = nodeR_f i e P k * exp (nodeLog_f i e P k 1 * I) := by
    rw [Complex.ext_iff, re_ofReal_mul, im_ofReal_mul, exp_ofReal_mul_I_re, exp_ofReal_mul_I_im]
    --> ⊢ (cplx (nodeY_f i e P k)).re = nodeR_f i e P k * Real.cos (nodeLog_f i e P k 1) ∧ (cplx (nodeY_f i e P k)).im = nodeR_f i e P k * Real.sin (nodeLog_f i e P k 1)
    interval_cases e <;> simp [nodeY_f, nodeDir_f, nodeR_f, nodeLog_f]
    --> he : 1 < 2;  nr : isNear_f i 1 P k ≠ 0;  t0 : 0 < nodeT_f i 1 P k;  t1 : nodeT_f i 1 P k ≤ 1
    --> r0 : 0 < nodeR_f i 1 P k;  r1 : nodeR_f i 1 P k ≤ 1
    --> y1 : loc 0 (wallPt hl 1 (nodeT_f i 1 P k)) = cplx (nodeY_f i 1 P k)
    --> ⊢ Real.sin (nodeT_f i 1 P k) = 2 * Real.sin (nodeT_f i 1 P k / 2) * Real.cos (nodeT_f i 1 P k / 2) ∧ (2 * Real.sin (nodeT_f i 1 P k / 2)) ^ 2 / 2 = 2 * Real.sin (nodeT_f i 1 P k / 2) * Real.sin (nodeT_f i 1 P k / 2)
    exact ⟨hs _, by ring⟩
  have y3 : (cplx (nodeY_f i e P k)).im = e * nodeR_f i e P k ^ 2 / 2 := rfl
  have mix : ∀ l, ∀ c < 4, nodeMix_f i e P k d l c = pick d (cplx (nodeLogs_f i e P k l) * bas (cplx (nodeY_f i e P k)) c) := fun l c hc => by
    --> l c : ℕ;  hc : c < 4
    --> ⊢ nodeMix_f i e P k d l c = (pick d) (cplx (nodeLogs_f i e P k l) * bas (cplx (nodeY_f i e P k)) c)
    unfold nodeMix_f pick
    --> ⊢ (if d < 2 then nodeBase_f i e P k l (c / 2) (1 - c % 2) else sg c * nodeBase_f i e P k l (c / 2) (c % 2)) = (if d < 2 then imCLM else reCLM) …
    split_ifs <;> interval_cases c <;> simp [nodeBase_f, bas, sg] <;> ring
  rw [y1]
  --> ⊢ |(trial_f i).own d (↑(kap_f i) * cplx (nodeY_f i e P k)) - near_f i e P k d| ≤ nearErr_f i e P k d
  generalize cplx (nodeY_f i e P k) = y at *
  --> y : ℂ;  y1 : loc 0 (wallPt hl e (nodeT_f i e P k)) = y
  --> y2 : y = ↑(nodeR_f i e P k) * cexp (↑(nodeLog_f i e P k 1) * I)
  --> y3 : y.im = ↑e * nodeR_f i e P k ^ 2 / 2
  --> mix : ∀ (l c : ℕ), c < 4 → nodeMix_f i e P k d l c = (pick d) (cplx (nodeLogs_f i e P k l) * bas y c)
  --> ⊢ |(trial_f i).own d (↑(kap_f i) * y) - near_f i e P k d| ≤ nearErr_f i e P k d
  have ny : ‖y‖ = nodeR_f i e P k := by simp [y2, r0.le]
  have quad : y ^ 2 = (nodeR_f i e P k ^ 2 : ℝ) + I * e * (nodeR_f i e P k ^ 2 : ℝ) * y := by
    have a := mul_conj' y
    --> a : y * (starRingEnd ℂ) y = ↑‖y‖ ^ 2
    have b := sub_conj y
    --> b : y - (starRingEnd ℂ) y = ↑(2 * y.im) * I
    rw [ny] at a; rw [y3] at b
    --> a : y * (starRingEnd ℂ) y = ↑(nodeR_f i e P k) ^ 2
    --> b : y - (starRingEnd ℂ) y = ↑(2 * (↑e * nodeR_f i e P k ^ 2 / 2)) * I
    push_cast at b ⊢; /-> b : y - (starRingEnd ℂ) y = 2 * (↑e * ↑(nodeR_f i e P k) ^ 2 / 2) * I  ⊢ y ^ 2 = ↑(nodeR_f i e P k) ^ 2 + I * ↑e * ↑(nodeR_f i e P k) ^ 2 * y -/ linear_combination a + y * b
  have ls : ∀ l, log (kap_f i * y) ^ l / l.factorial = cplx (nodeLogs_f i e P k l) := fun l => by
    --> l : ℕ  ⊢ log (↑(kap_f i) * y) ^ l / ↑l.factorial = cplx (nodeLogs_f i e P k l)
    rw [log_powers (f := nodeLogs_f i e P k) (a := nodeLog_f i e P k 0) (b := nodeLog_f i e P k 1) fun l c => by rw [nodeLogs_f, if_neg nr]; /-> c : ℕ  ⊢ (if l + 1 = 0 then 1 - ↑c else (nodeLog_f i e P k 0 * nodeLogs_f i e P k (l + 1 - 1) c - sg c * nodeLog_f i e P k 1 * nodeLogs_f i e P k (l + 1 - 1) (1 - c)) / ↑(l + 1)) = (nodeLog_f i e P k 0 * nodeLogs_f i e P k l c - sg c * nodeLog_f i e P k 1 * nodeLogs_f i e P k l (1 - c)) / ↑(l + 1) -/ rfl,
      y2, ← mul_assoc, ← ofReal_mul, log_polar (mul_pos k0 r0), show cplx (nodeLogs_f i e P k 0) = 1 by simp [Complex.ext_iff, nodeLogs_f.eq_1 _ _ _ _ 0, nr], one_mul]
    --> ⊢ { re := Real.log (kap_f i * nodeR_f i e P k), im := nodeLog_f i e P k 1 } ^ l / ↑l.factorial = { re := nodeLog_f i e P k 0, im := nodeLog_f i e P k 1 } ^ l / ↑l.factorial
    · rfl
    --> ⊢ -Real.pi < nodeLog_f i e P k 1
    all_goals simp only [nodeLog_f, one_ne_zero, if_false]; split_ifs <;> linarith
  have raw := fun j hj => raw_ok (j := j) sh h he hj ny r1 quad
  --> raw : ∀ j < 3, ‖((trial_f i).X 0).U (1 - ↑j) (↑(kap_f i) * y) - ∑ l ∈ range (cols_f i 0), ∑ c ∈ range 4, log (↑(kap_f i) * y) ^ l / ↑l.factorial * bas y c * ↑(∑ k_1 ∈ range (block_f * blocks_f i), nearRaw_f i e j l c k_1 * (nodeR_f i e P k ^ 2) ^ k_1)‖ ≤ nearTail_f i j
  simp only [ls] at raw
  --> raw : ∀ j < 3, ‖… - ∑ x ∈ range (cols_f i 0), ∑ x_1 ∈ range 4, cplx (nodeLogs_f i e P k x) * bas y x_1 * ↑(∑ k_1 ∈ range (block_f * blocks_f i), nearRaw_f i e j x x_1 k_1 * (nodeR_f i e P k ^ 2) ^ k_1)‖ ≤ nearTail_f i j
  have main : |(trial_f i).own d (kap_f i * y) - nearSum_f i e P k d| ≤ nearErr_f i e P k d := by
    refine (abs_sub_le _ (pick d (∑ l ∈ range (cols_f i 0), ∑ c ∈ range 4, cplx (nodeLogs_f i e P k l) * bas y c *
      (∑ a ∈ range (block_f * blocks_f i), nearPoly_f i e d l c a * (nodeR_f i e P k ^ 2) ^ a : ℝ))) _).trans (add_le_add ?_ ?_)
    --> ⊢ |(trial_f i).own d (↑(kap_f i) * y) - (pick d) (∑ l ∈ range (cols_f i 0), ∑ c ∈ range 4, cplx (nodeLogs_f i e P k l) * bas y c * ↑(∑ a ∈ range (block_f * blocks_f i), nearPoly_f i e d l c a * (nodeR_f i e P k ^ 2) ^ a))| ≤ if d = 0 then nearTail_f i 1 else nearTail_f i 0 + nearTail_f i 2
    · rw [Trial.own, ← map_sub]
      --> ⊢ |(pick d) ((if d = 0 then ((trial_f i).X 0).U 0 (↑(kap_f i) * y) else ((trial_f i).X 0).U 1 (↑(kap_f i) * y) + ↑(sg d) * ((trial_f i).X 0).U (-1) (↑(kap_f i) * y)) - ∑ l ∈ range (cols_f i 0), …)| ≤ …
      refine (pick_le _ _).trans ?_
      --> ⊢ ‖(if d = 0 then ((trial_f i).X 0).U 0 (↑(kap_f i) * y) else ((trial_f i).X 0).U 1 (↑(kap_f i) * y) + ↑(sg d) * ((trial_f i).X 0).U (-1) (↑(kap_f i) * y)) - ∑ l ∈ range (cols_f i 0), ∑ c ∈ range 4, cplx (nodeLogs_f i e P k l) * bas y c * ↑(∑ a ∈ range (block_f * blocks_f i), nearPoly_f i e d l c a * (nodeR_f i e P k ^ 2) ^ a)‖ ≤ if d = 0 then nearTail_f i 1 else nearTail_f i 0 + nearTail_f i 2
      by_cases d0 : d = 0 <;> simp only [nearPoly_f, chop_eq, d0, if_true, if_false]
      --> d0 : d = 0
      --> ⊢ ‖… - ∑ x ∈ range (cols_f i 0), ∑ x_1 ∈ range 4, cplx (nodeLogs_f i e P k x) * bas y x_1 * ↑(∑ x_2 ∈ range (block_f * blocks_f i), nearRaw_f i e 1 x x_1 x_2 * (nodeR_f i e P k ^ 2) ^ x_2)‖ ≤ nearTail_f i 1
      · exact raw 1 (by omega)
      --> d0 : ¬d = 0
      --> ⊢ ‖… - ∑ x ∈ range (cols_f i 0), ∑ x_1 ∈ range 4, cplx (nodeLogs_f i e P k x) * bas y x_1 * ↑(∑ x_2 ∈ range (block_f * blocks_f i), (nearRaw_f i e 0 x x_1 x_2 + sg d * nearRaw_f i e 2 x x_1 x_2) * (nodeR_f i e P k ^ 2) ^ x_2)‖ ≤ nearTail_f i 0 + nearTail_f i 2
      refine le_of_eq_of_le (congrArg _ ?_) ((norm_add_le_of_le (raw 0 (by omega)) (norm_mul_le_of_le (le_refl ‖(sg d : ℂ)‖) (raw 2 (by omega)))).trans (by simp))
      rw [mul_sub, sub_add_sub_comm]
      congr 1
      --> ⊢ … = ∑ x ∈ range (cols_f i 0), ∑ x_1 ∈ range 4, cplx (nodeLogs_f i e P k x) * bas y x_1 * ↑(∑ k_1 ∈ range (block_f * blocks_f i), nearRaw_f i e 0 x x_1 k_1 * (nodeR_f i e P k ^ 2) ^ k_1) + ↑(sg d) * ∑ x ∈ range (cols_f i 0), ∑ x_1 ∈ range 4, cplx (nodeLogs_f i e P k x) * bas y x_1 * ↑(∑ k_1 ∈ range (block_f * blocks_f i), nearRaw_f i e 2 x x_1 k_1 * (nodeR_f i e P k ^ 2) ^ k_1)
      simp only [ofReal_sum, mul_sum, ← sum_add_distrib]
      --> ⊢ ∑ x ∈ range (cols_f i 0), ∑ x_1 ∈ range 4, ∑ i_1 ∈ range (block_f * blocks_f i), … * ↑((nearRaw_f i e 0 x x_1 i_1 + sg d * nearRaw_f i e 2 x x_1 i_1) * (nodeR_f i e P k ^ 2) ^ i_1) = ∑ x ∈ range (cols_f i 0), ∑ x_1 ∈ range 4, ∑ x_2 ∈ range (block_f * blocks_f i), (… * ↑(nearRaw_f i e 0 x x_1 x_2 * (nodeR_f i e P k ^ 2) ^ x_2) + ↑(sg d) * (… * ↑(nearRaw_f i e 2 x x_1 x_2 * (nodeR_f i e P k ^ 2) ^ x_2)))
      exact sum_congr rfl fun _ _ => sum_congr rfl fun _ _ => sum_congr rfl fun _ _ => by push_cast; ring
    --> ⊢ |(pick d) (∑ l ∈ range (cols_f i 0), ∑ c ∈ range 4, cplx (nodeLogs_f i e P k l) * bas y c * ↑(∑ a ∈ range (block_f * blocks_f i), nearPoly_f i e d l c a * (nodeR_f i e P k ^ 2) ^ a)) - nearSum_f i e P k d| ≤ (∑ l ∈ range (cols_f i 0), (|nodeLogs_f i e P k l 0| + |nodeLogs_f i e P k l 1|)) * (↑(blocks_f i) * tol_f i d)
    simp only [nearSum_f, chop_eq, map_sum, pick_mul, sum_blocks]
    have s0 := pow_pos r0 2
    --> s0 : 0 < nodeR_f i e P k ^ 2  ⊢ (long)
    have s1 := pow_le_one₀ (n := 2) r0.le r1
    --> s1 : nodeR_f i e P k ^ 2 ≤ 1  ⊢ (long)
    generalize nodeR_f i e P k ^ 2 = s at s0 s1 ⊢
    --> s : ℝ;  s0 : 0 < s;  s1 : s ≤ 1  ⊢ (long)
    rw [← sum_sub_distrib, sum_mul]
    refine abs_sum_le_of fun l _ => ?_
    --> l : ℕ;  x✝ : l < cols_f i 0  ⊢ (long)
    have tl : 0 < tol_f i d := two_gt _
    simp only [mul_sum]
    rw [sum_comm, ← sum_sub_distrib]
    refine (abs_sum_le_of (g := fun _ => (|nodeLogs_f i e P k l 0| + |nodeLogs_f i e P k l 1|) * tol_f i d) fun b _ => ?_).trans_eq (by rw [sum_const, card_range, nsmul_eq_mul]; /-> ⊢ ↑(blocks_f i) * (… * tol_f i d) = (|nodeLogs_f i e P k l 0| + |nodeLogs_f i e P k l 1|) * (↑(blocks_f i) * tol_f i d) -/ ring)
    --> b : ℕ;  x✝ : b < blocks_f i
    --> ⊢ |∑ x ∈ range 4, ∑ i_1 ∈ range block_f, (pick d) (cplx (nodeLogs_f i e P k l) * bas y x) * (nearPoly_f i e d l x (block_f * b + i_1) * s ^ (block_f * b + i_1)) - if nearSize_f i e d l b < tol_f i d / (s ^ block_f) ^ b then 0 else ∑ x ∈ range 4, ∑ i_1 ∈ range block_f, (s ^ block_f) ^ b * (nodeMix_f i e P k d l x * (nearPoly_f i e d l x (block_f * b + i_1) * s ^ i_1))| ≤ … * tol_f i d
    split_ifs with sm
    --> sm : nearSize_f i e d l b < tol_f i d / (s ^ block_f) ^ b
    --> ⊢ |∑ x ∈ range 4, ∑ i_1 ∈ range block_f, (pick d) (cplx (nodeLogs_f i e P k l) * bas y x) * (nearPoly_f i e d l x (block_f * b + i_1) * s ^ (block_f * b + i_1)) - 0| ≤ (|nodeLogs_f i e P k l 0| + |nodeLogs_f i e P k l 1|) * tol_f i d
    · rw [lt_div_iff₀ (by positivity)] at sm
      --> sm : nearSize_f i e d l b * (s ^ block_f) ^ b < tol_f i d
      refine le_trans ?_ (mul_le_mul_of_nonneg_left sm.le (by positivity))
      --> ⊢ … ≤ … * (nearSize_f i e d l b * (s ^ block_f) ^ b)
      simp only [sub_zero, nearSize_f, sum_mul, mul_sum]
      --> ⊢ |…| ≤ ∑ x ∈ range 4, ∑ i_1 ∈ range block_f, … * (|nearPoly_f i e d l x (block_f * b + i_1)| * (s ^ block_f) ^ b)
      refine abs_sum_le_of fun c _ => abs_sum_le_of fun r _ => abs_mul_le_of ((pick_le _ _).trans ?_) (abs_mul_le_of le_rfl ?_)
      --> c : ℕ;  x✝¹ : c < 4;  r : ℕ;  x✝ : r < block_f
      --> ⊢ ‖cplx (nodeLogs_f i e P k l) * bas y c‖ ≤ |nodeLogs_f i e P k l 0| + |nodeLogs_f i e P k l 1|
      · exact (norm_mul_le_of_le (norm_le_abs_re_add_abs_im _) (show _ ≤ (1 : ℝ) by simpa [bas, ny] using pow_le_one₀ r0.le r1)).trans_eq (mul_one _)
      --> c : ℕ;  x✝¹ : c < 4;  r : ℕ;  x✝ : r < block_f  ⊢ |s ^ (block_f * b + r)| ≤ (s ^ block_f) ^ b
      · rw [abs_of_pos (by positivity), ← pow_mul]; /-> ⊢ s ^ (block_f * b + r) ≤ s ^ (block_f * b) -/ exact pow_le_pow_of_le_one s0.le s1 (by omega)
    --> sm : ¬nearSize_f i e d l b < tol_f i d / (s ^ block_f) ^ b
    --> ⊢ |∑ x ∈ range 4, ∑ i_1 ∈ range block_f, (pick d) (cplx (nodeLogs_f i e P k l) * bas y x) * (nearPoly_f i e d l x (block_f * b + i_1) * s ^ (block_f * b + i_1)) - ∑ x ∈ range 4, ∑ i_1 ∈ range block_f, (s ^ block_f) ^ b * (nodeMix_f i e P k d l x * (nearPoly_f i e d l x (block_f * b + i_1) * s ^ i_1))| ≤ (|nodeLogs_f i e P k l 0| + |nodeLogs_f i e P k l 1|) * tol_f i d
    · rw [sub_eq_zero.2 (sum_congr rfl fun c hc => sum_congr rfl fun r _ => by rw [mix l c (mem_range.1 hc)]; ring), abs_zero]
      --> ⊢ 0 ≤ (|nodeLogs_f i e P k l 0| + |nodeLogs_f i e P k l 1|) * tol_f i d
      exact mul_nonneg (add_nonneg (abs_nonneg _) (abs_nonneg _)) tl.le
  unfold near_f
  --> ⊢ |(trial_f i).own d (↑(kap_f i) * y) - if isNear_f i e P k = 0 ∨ e = 0 ∧ d < 2 then 0 else nearSum_f i e P k d| ≤ nearErr_f i e P k d
  split_ifs with z
  --> z : isNear_f i e P k = 0 ∨ e = 0 ∧ d < 2
  --> ⊢ |(trial_f i).own d (↑(kap_f i) * y) - 0| ≤ nearErr_f i e P k d
  · obtain ⟨rfl, d2⟩ := z.resolve_left nr
    --> d2 : d < 2;  he : 0 < 2;  nr : isNear_f i 0 P k ≠ 0;  t0 : 0 < nodeT_f i 0 P k
    --> t1 : nodeT_f i 0 P k ≤ 1;  r0 : 0 < nodeR_f i 0 P k;  r1 : nodeR_f i 0 P k ≤ 1
    --> y1 : loc 0 (wallPt hl 0 (nodeT_f i 0 P k)) = y
    --> y2 : y = ↑(nodeR_f i 0 P k) * cexp (↑(nodeLog_f i 0 P k 1) * I)
    --> y3 : y.im = ↑0 * nodeR_f i 0 P k ^ 2 / 2
    --> mix : ∀ (l c : ℕ), c < 4 → nodeMix_f i 0 P k d l c = (pick d) (cplx (nodeLogs_f i 0 P k l) * bas y c)
    --> ny : ‖y‖ = nodeR_f i 0 P k
    --> quad : y ^ 2 = ↑(nodeR_f i 0 P k ^ 2) + I * ↑0 * ↑(nodeR_f i 0 P k ^ 2) * y
    --> ls : ∀ (l : ℕ), log (↑(kap_f i) * y) ^ l / ↑l.factorial = cplx (nodeLogs_f i 0 P k l)
    --> raw : ∀ j < 3, ‖… - ∑ x ∈ range (cols_f i 0), ∑ x_1 ∈ range 4, cplx (nodeLogs_f i 0 P k x) * bas y x_1 * ↑(∑ k_1 ∈ range (block_f * blocks_f i), nearRaw_f i 0 j x x_1 k_1 * (nodeR_f i 0 P k ^ 2) ^ k_1)‖ ≤ nearTail_f i j
    --> main : |(trial_f i).own d (↑(kap_f i) * y) - nearSum_f i 0 P k d| ≤ nearErr_f i 0 P k d
    --> z : isNear_f i 0 P k = 0 ∨ 0 = 0 ∧ d < 2
    --> ⊢ |(trial_f i).own d (↑(kap_f i) * y) - 0| ≤ nearErr_f i 0 P k d
    rw [show kap_f i * y = (kap_f i * nodeR_f i 0 P k : ℝ) by simp [y2, nodeLog_f], Trial.own_flat _ d2 (by positivity), sub_zero, abs_zero]
    --> ⊢ 0 ≤ nearErr_f i 0 P k d
    exact (abs_nonneg _).trans main
  --> z : ¬(isNear_f i e P k = 0 ∨ e = 0 ∧ d < 2)
  --> ⊢ |(trial_f i).own d (↑(kap_f i) * y) - nearSum_f i e P k d| ≤ nearErr_f i e P k d
  · exact main

lemma val_ok (sh : Shared) (h : Checked_f i) (he : e < 2) (hP : P < panels_f i e) (hk : k < nodes_f i e P) (hd : d < 3) :
    |(trial_f i).g 0 e d (nodeT_f i e P k) - val_f i e P k d| ≤ err_f i e P k d := by
  obtain ⟨hp, side, ht, hN, nr⟩ := h.node e he P hP k hk
  --> hp : patch_f i e P k < patches_f i;  side : pSide_f i (patch_f i e P k) = e
  --> ht : |nodeT_f i e P k - pMid_f i (patch_f i e P k)| ≤ pHalf_f i (patch_f i e P k)
  --> hN : ∀ d < 3, terms_f i e P k d ≤ pTerms_f i (patch_f i e P k) d
  --> nr : pFirst_f i (patch_f i e P k) = 0 ∨ hh = 1 ∧ 0 < nodeT_f i e P k ∧ nodeT_f i e P k ≤ 1
  have far := far_ok h hp (h.patch _ hp) hd ht (hN d hd)
  have is : isNear_f i e P k = pFirst_f i (patch_f i e P k) := if_pos hk
  rw [side] at far
  by_cases f : pFirst_f i (patch_f i e P k) = 0
  --> f : pFirst_f i (patch_f i e P k) = 0
  · simpa [val_f, err_f, near_f, is, f] using far
  --> f : ¬pFirst_f i (patch_f i e P k) = 0
  obtain ⟨h1, t0, t1⟩ := nr.resolve_left f
  --> h1 : hh = 1;  t0 : 0 < nodeT_f i e P k;  t1 : nodeT_f i e P k ≤ 1
  rw [show pFirst_f i (patch_f i e P k) = 1 by have := (h.patch _ hp).2.1; omega] at far
  rw [← is] at f
  --> f : ¬isNear_f i e P k = 0
  have n := fun d hd => near_ok (d := d) sh h he hd f h1 t0 t1
  --> n : ∀ d < 3, |(trial_f i).own d (↑(kap_f i) * loc 0 (wallPt hl e (nodeT_f i e P k))) - near_f i e P k d| ≤ nearErr_f i e P k d
  simp only [Trial.g_split _ e d _ rfl, val_f, err_f, add_sub_add_comm, f, if_false, trial_kap_f]
  refine (abs_add_le _ _).trans (add_le_add far ?_)
  have a := (abs_re_le_norm _).trans (norm_dir e (nodeT_f i e P k)).le
  --> a : |(dir e (nodeT_f i e P k)).re| ≤ 1  ⊢ (long)
  have b := (abs_im_le_norm _).trans (norm_dir e (nodeT_f i e P k)).le
  --> b : |(dir e (nodeT_f i e P k)).im| ≤ 1  ⊢ (long)
  simp only [dir_ok, cplx_re, cplx_im] at a b ⊢
  --> a : |nodeDir_f i e P k 0| ≤ 1;  b : |nodeDir_f i e P k 1| ≤ 1  ⊢ (long)
  have k0 : |-kap_f i| ≤ kap_f i := by rw [abs_neg]; /-> ⊢ |kap_f i| ≤ kap_f i -/ exact (abs_of_pos h.ok.pos).le
  split_ifs
  --> h✝ : d = 0
  --> ⊢ |(trial_f i).own 0 (↑(kap_f i) * loc 0 (wallPt hl e (nodeT_f i e P k))) - near_f i e P k 0| ≤ nearErr_f i e P k 0
  · exact n 0 (by omega)
  --> h✝¹ : ¬d = 0;  h✝ : d = 1
  --> ⊢ |-kap_f i * (nodeDir_f i e P k 0 * (trial_f i).own 1 (↑(kap_f i) * loc 0 (wallPt hl e (nodeT_f i e P k))) + nodeDir_f i e P k 1 * (trial_f i).own 2 (↑(kap_f i) * loc 0 (wallPt hl e (nodeT_f i e P k)))) - -kap_f i * (nodeDir_f i e P k 0 * near_f i e P k 1 + nodeDir_f i e P k 1 * near_f i e P k 2)| ≤ kap_f i * (nearErr_f i e P k 1 + nearErr_f i e P k 2)
  · exact le_of_eq_of_le (congrArg _ (by ring)) ((abs_mul_le_of k0 ((abs_add_le _ _).trans
      (add_le_add (abs_mul_le_of a (n 1 (by omega))) (abs_mul_le_of b (n 2 (by omega)))))).trans_eq (by ring))
  --> h✝¹ : ¬d = 0;  h✝ : ¬d = 1
  --> ⊢ |-kap_f i * (sg e * (nodeDir_f i e P k 1 * (trial_f i).own 1 (↑(kap_f i) * loc 0 (wallPt hl e (nodeT_f i e P k))) - nodeDir_f i e P k 0 * (trial_f i).own 2 (↑(kap_f i) * loc 0 (wallPt hl e (nodeT_f i e P k))))) - -kap_f i * (sg e * (nodeDir_f i e P k 1 * near_f i e P k 1 - nodeDir_f i e P k 0 * near_f i e P k 2))| ≤ kap_f i * (nearErr_f i e P k 1 + nearErr_f i e P k 2)
  · exact le_of_eq_of_le (congrArg _ (by ring)) ((abs_mul_le_of (abs_mul_le_of k0 (abs_sg e).le) ((abs_sub _ _).trans
      (add_le_add (abs_mul_le_of b (n 1 (by omega))) (abs_mul_le_of a (n 2 (by omega)))))).trans_eq (by ring))

lemma panel_ok (sh : Shared) (h : Checked_f i) (he : e < 2) (hP : P < panels_f i e) (w a b : ℕ) :
    |(∫ t in brk_f i e P..brk_f i e (P + 1), (trial_f i).den w a b e t) -
      ∑ k ∈ range (nodes_f i e P), nodeW_f i e P k * (trial_f i).den w a b e (nodeT_f i e P k)| ≤ panelErr_f i e P := by
  obtain ⟨hr, lt, geo⟩ := (h.panel e he).2 P hP
  --> hr : rule_f i e P < rules;  lt : brk_f i e P < brk_f i e (P + 1)
  --> geo : ∀ q < 5, cols_f i (q / 4) ≤ 1 ∨ q = 0 ∧ 1 < pole_f i e P ∧ hh = 1 ∧ (e = 0 ∨ qRad_f i e P < 1) ∨ reach e (qRad_f i e P) < away q e (qMid_f i e P)
  by_cases s : 1 < pole_f i e P <;> simp only [nodes_f, nodeW_f, nodeT_f, path_f, nodeZ_f, panelErr_f, qMid_f, s, hP, if_true, if_false,
    true_and, false_and, and_false, false_or] at geo ⊢
  --> s : 1 < pole_f i e P
  --> geo : ∀ q < 5, cols_f i (q / 4) ≤ 1 ∨ q = 0 ∧ hh = 1 ∧ (e = 0 ∨ qRad_f i e P < 1) ∨ reach e (qRad_f i e P) < away q e 0
  --> ⊢ (long)
  · exact Trial.singular h.ok (B := steep_f i e P) (ρ := qRad_f i e P) (sh.rule _ hr) (by rw [brk_f, if_pos hP]; positivity) lt s (if_pos s) (if_pos s) geo w a b
  --> s : ¬1 < pole_f i e P
  --> geo : ∀ q < 5, cols_f i (q / 4) ≤ 1 ∨ reach e (qRad_f i e P) < away q e ((brk_f i e (P + 1) + brk_f i e P) / 2)
  --> ⊢ |… - ∑ x ∈ range (2 * ruleHalf (rule_f i e P)), ruleW (rule_f i e P) (x / 2) * qRad_f i e P * (trial_f i).den w a b e ((brk_f i e (P + 1) + brk_f i e P) / 2 + qRad_f i e P * (sg x * ruleX (rule_f i e P) (x / 2)))| ≤ density_f i e ((brk_f i e (P + 1) + brk_f i e P) / 2) (qRad_f i e P) 0 * qRad_f i e P * ruleErr (rule_f i e P)
  · exact Trial.regular h.ok (ρ := qRad_f i e P) (sh.rule _ hr) lt rfl (if_neg s) geo w a b

lemma quad_ok (sh : Shared) (h : Checked_f i) (w a : ℕ) (ha : a < 3) (b : ℕ) (hb : b < 3) :
    |Wall hl (dens hl (trial_f i).u w a b) - quad_f i w a b| ≤ quadErr_f i w a b := by
  rw [show Wall hl (dens hl (trial_f i).u w a b) = ∑ e ∈ range 2, ∫ t in 0..sideLen e, dens hl (trial_f i).u w a b e t by simp [Wall, sum_range_succ, sideLen],
    quad_f, ← sum_sub_distrib]
  --> ⊢ |∑ x ∈ range 2, ((∫ (t : ℝ) in 0..sideLen x, _root_.dens hl (trial_f i).u w a b x t) - ∑ P ∈ range (panels_f i x), ∑ k ∈ range (nodes_f i x P), nodeW_f i x P k * lever_f i x P k w * (val_f i x P k a * val_f i x P k b))| ≤ quadErr_f i w a b
  refine abs_sum_le_of fun e he => ?_
  --> e : ℕ;  he : e < 2
  --> ⊢ |(∫ (t : ℝ) in 0..sideLen e, _root_.dens hl (trial_f i).u w a b e t) - ∑ P ∈ range (panels_f i e), ∑ k ∈ range (nodes_f i e P), nodeW_f i e P k * lever_f i e P k w * (val_f i e P k a * val_f i e P k b)| ≤ sideErr_f i e + ∑ P ∈ range (panels_f i e), ∑ k ∈ range (nodes_f i e P), |nodeW_f i e P k * lever_f i e P k w| * (err_f i e P k a * (|val_f i e P k b| + err_f i e P k b) + |val_f i e P k a| * err_f i e P k b)
  have l0 : 0 ≤ sideLen e := by unfold sideLen; split_ifs; exacts [hl_pos, by positivity]
  have last : brk_f i e (panels_f i e) = sideLen e := if_neg (by omega)
  have mem : ∀ P ≤ panels_f i e, brk_f i e P ∈ Set.Icc 0 (sideLen e) := fun P hP => by
    --> P : ℕ;  hP : P ≤ panels_f i e  ⊢ brk_f i e P ∈ Set.Icc 0 (sideLen e)
    induction hP using Nat.decreasingInduction with
    --> ⊢ brk_f i e (panels_f i e) ∈ Set.Icc 0 (sideLen e)
    | self => rw [last]; exact ⟨l0, le_rfl⟩
    --> hP : P < panels_f i e;  ih : brk_f i e (P + 1) ∈ Set.Icc 0 (sideLen e)
    | of_succ P hP ih => exact ⟨by rw [brk_f, if_pos hP]; positivity, ((h.panel e he).2 P hP).2.1.le.trans ih.2⟩
  have eq : Set.EqOn (dens hl (trial_f i).u w a b e) ((trial_f i).den w a b e) (Set.Icc 0 (sideLen e)) := fun t ht => by
    --> t : ℝ;  ht : t ∈ Set.Icc 0 (sideLen e)
    --> ⊢ _root_.dens hl (trial_f i).u w a b e t = (trial_f i).den w a b e t
    simp only [_root_.dens, Trial.den, Trial.g_eq h.ok he ht]
  have int := fun {x y : ℝ} hx hy => (((dens_cont hl_pos ⟨_, Trial.u_nice h.ok⟩ w a b e).congr eq.symm).mono (Set.uIcc_subset_Icc (a₁ := x) (b₁ := y) hx hy)).intervalIntegrable (μ := MeasureTheory.volume)
  --> int : ∀ {x y : ℝ}, x ∈ Set.Icc 0 (if e = 0 then hl else Real.pi / 2) → y ∈ Set.Icc 0 (if e = 0 then hl else Real.pi / 2) → IntervalIntegrable ((trial_f i).den w a b e) volume x y
  rw [intervalIntegral.integral_congr (Set.uIcc_of_le l0 ▸ eq), ← last,
    ← intervalIntegral.integral_add_adjacent_intervals (int ⟨le_rfl, l0⟩ (mem 0 (by omega))) (int (mem 0 (by omega)) (mem _ le_rfl)),
    ← intervalIntegral.sum_integral_adjacent_intervals fun P hP => int (mem P hP.le) (mem _ hP), add_sub_assoc, ← sum_sub_distrib, sideErr_f, add_assoc, ← sum_add_distrib]
  refine (abs_add_le _ _).trans (add_le_add (Trial.skipped h.ok w a b e (mem 0 (by omega)).1 (h.panel e he).1) (abs_sum_le_of fun P hP =>
    (abs_sub_le _ _ _).trans (add_le_add (panel_ok sh h he hP w a b) ?_)))
  --> P : ℕ;  hP : P < panels_f i e
  --> ⊢ |∑ k ∈ range (nodes_f i e P), nodeW_f i e P k * (trial_f i).den w a b e (nodeT_f i e P k) - …| ≤ …
  rw [← sum_sub_distrib]
  --> ⊢ |∑ x ∈ range (nodes_f i e P), (nodeW_f i e P x * (trial_f i).den w a b e (nodeT_f i e P x) - nodeW_f i e P x * lever_f i e P x w * (val_f i e P x a * val_f i e P x b))| ≤ …
  refine abs_sum_le_of fun k hk => ?_
  --> k : ℕ;  hk : k < nodes_f i e P
  --> ⊢ |nodeW_f i e P k * (trial_f i).den w a b e (nodeT_f i e P k) - nodeW_f i e P k * lever_f i e P k w * (val_f i e P k a * val_f i e P k b)| ≤ …
  have lv : arm hl e w (nodeT_f i e P k) = lever_f i e P k w := by
    interval_cases e <;> simp [arm, lever_f, nX, nodeDir_f, neg_add_eq_sub]
  rw [Trial.den, lv, ← mul_assoc, ← mul_sub]
  --> ⊢ |nodeW_f i e P k * lever_f i e P k w * ((trial_f i).g 0 e a (nodeT_f i e P k) * (trial_f i).g 0 e b (nodeT_f i e P k) - val_f i e P k a * val_f i e P k b)| ≤ …
  have A := val_ok sh h he hP hk ha
  --> A : |(trial_f i).g 0 e a (nodeT_f i e P k) - val_f i e P k a| ≤ err_f i e P k a
  have B := val_ok sh h he hP hk hb
  --> B : |(trial_f i).g 0 e b (nodeT_f i e P k) - val_f i e P k b| ≤ err_f i e P k b
  exact abs_mul_le_of le_rfl (le_of_eq_of_le (congrArg _ (by ring)) ((abs_add_le _ _).trans
    (add_le_add (abs_mul_le_of A ((abs_add_le _ _).trans (add_le_add le_rfl B))) (abs_mul_le_of le_rfl B))))

theorem mode (sh : Shared) (h : Checked_f i) (R : ℕ → ℝ) (hR : R = result_f i) {eb : ℝ} (he : eb = R 2 + R 5 * (2 * √(R 1 + R 2) + R 5)) (lt : eb < R 1) :
    ∃ v : Nice hl, Par ((-1) ^ parX_f i) ((-1) ^ parY_f i) v ∧ (forms hl).Mode (States hl) v (R 0 - R 3 / R 1)
      ((R 4 + R 0 * R 5 ^ 2 + |R 3 / R 1| * eb) / (R 1 - eb)) (R 0 * R 5 / √(R 1 - eb) + |R 3 / R 1|) := by
  subst hR
  --> he : eb = result_f i 2 + result_f i 5 * (2 * √(result_f i 1 + result_f i 2) + result_f i 5)
  --> lt : eb < result_f i 1
  --> ⊢ ∃ v, … ∧ (forms hl).Mode (States hl) v (result_f i 0 - result_f i 3 / result_f i 1) ((result_f i 4 + result_f i 0 * result_f i 5 ^ 2 + |result_f i 3 / result_f i 1| * eb) / (result_f i 1 - eb)) (result_f i 0 * result_f i 5 / √(result_f i 1 - eb) + |result_f i 3 / result_f i 1|)
  exact exists_mode (l := 4 * kap_f i ^ 2) hl_pos ⟨_, Trial.u_nice h.ok⟩ (Trial.u_sol h.ok) (by have := h.basic.1; nlinarith) (by simp [← mul_pow]) (by simp [← mul_pow])
    (Trial.u_par h.ok) (quad_f i) (quadErr_f i) (quad_ok sh h) (δ := tol_f i 0) (two_gt _) (by simp [result_f]) (by simp [result_f]) (by simp [result_f])
    (by simp [result_f]) (by simp [result_f]) he lt

end Checked_f
end Group_f

/-! ## The rough bound on a higher level, from means over square cells -/
noncomputable section Rough
open Finset MeasureTheory Numerics

lemma calibrate {Φ φ G : ℝ → ℝ} {a b : ℝ} (ab : a ≤ b) (c : Continuous G) (d : ∀ x ∈ Set.Icc a b, HasDerivAt Φ (φ x) x)
    (le : ∀ x, φ x ≤ G x) : Φ b - Φ a ≤ ∫ x in a..b, G x :=
  intervalIntegral.sub_le_integral_of_hasDeriv_right_of_le ab (fun x hx => (d x hx).continuousAt.continuousWithinAt)
    (fun x hx => (d x (Set.Ioo_subset_Icc_self hx)).hasDerivWithinAt) c.integrableOn_Icc fun x _ => le x

lemma line_cs {g : ℝ → ℝ} (c : Continuous g) (a : ℝ) {h : ℝ} (h0 : 0 < h) : (∫ x in a..a + h, g x) ^ 2 ≤ h * ∫ x in a..a + h, g x ^ 2 := by
  obtain ⟨m, hm⟩ : ∃ m, ∫ x in a..a + h, g x = m * h := ⟨_, (div_mul_cancel₀ _ h0.ne').symm⟩
  have := calibrate (G := fun x => g x ^ 2) (le_add_of_nonneg_right (a := a) h0.le) (by fun_prop)
    (fun x _ => (((c.integral_hasStrictDerivAt a x).hasDerivAt).const_mul (2 * m)).fun_sub (hasDerivAt_const_mul (m ^ 2))) fun x => by linarith [sq_nonneg (g x - m)]
  --> this : (2 * m * ∫ (x : ℝ) in a..a + h, g x) - m ^ 2 * (a + h) - ((2 * m * ∫ (x : ℝ) in a..a, g x) - m ^ 2 * a) ≤ ∫ (x : ℝ) in a..a + h, g x ^ 2
  simp only [hm, intervalIntegral.integral_same] at this ⊢
  --> this : 2 * m * (m * h) - m ^ 2 * (a + h) - (2 * m * 0 - m ^ 2 * a) ≤ ∫ (x : ℝ) in a..a + h, g x ^ 2
  --> ⊢ (m * h) ^ 2 ≤ h * ∫ (x : ℝ) in a..a + h, g x ^ 2
  linear_combination h * this

lemma line_edges {f g : ℝ → ℝ} (c : Continuous g) (d : ∀ x, HasDerivAt f (g x) x) {a h m : ℝ} (h0 : 0 < h) (hm : ∫ x in a..a + h, f x = m * h) :
    2 * (f (a + h) - m) ^ 2 + 2 * (f a - m) ^ 2 ≤ h * ∫ x in a..a + h, g x ^ 2 := by
  have cf : Continuous f := continuous_iff_continuousAt.2 fun x => (d x).continuousAt
  obtain ⟨p, hp⟩ : ∃ p, f a = m - p * h / 2 := ⟨2 * (m - f a) / h, by field_simp; /-> ⊢ f a = m - (m - f a) -/ ring⟩
  obtain ⟨s, hs⟩ : ∃ s, f (a + h) = m + (p + s * h) * h / 2 := ⟨(2 * (f (a + h) - m) / h - p) / h, by field_simp; /-> ⊢ f (a + h) * 2 = m * 2 + (h * p + (2 * (f (a + h) - m) - h * p)) -/ ring⟩
  have u := fun x => (hasDerivAt_id' x).sub_const a
  --> u : ∀ (x : ℝ), HasDerivAt (fun x => x - a) 1 x
  have := calibrate (G := fun x => g x ^ 2) (le_add_of_nonneg_right (a := a) h0.le) (by fun_prop)
    (fun x _ => ((((((u x).const_mul s).const_add p).fun_mul (d x)).fun_sub ((cf.integral_hasStrictDerivAt a x).hasDerivAt.const_mul s)).const_mul 2).fun_sub
      ((((u x).const_mul (p ^ 2)).fun_add (((u x).fun_pow 2).const_mul (p * s))).fun_add (((u x).fun_pow 3).const_mul (s ^ 2 / 3))))
    fun x => by norm_num; /-> x : ℝ  ⊢ 2 * ((p + s * (x - a)) * g x) ≤ g x ^ 2 + (p ^ 2 + p * s * (2 * (x - a)) + s ^ 2 / 3 * (3 * (x - a) ^ 2)) -/ linarith [sq_nonneg (g x - p - s * (x - a))]
  --> this : 2 * ((p + s * (a + h - a)) * f (a + h) - s * ∫ (x : ℝ) in a..a + h, f x) - (p ^ 2 * (a + h - a) + p * s * (a + h - a) ^ 2 + s ^ 2 / 3 * (a + h - a) ^ 3) - (2 * ((p + s * (a - a)) * f a - s * ∫ (x : ℝ) in a..a, f x) - (p ^ 2 * (a - a) + p * s * (a - a) ^ 2 + s ^ 2 / 3 * (a - a) ^ 3)) ≤ ∫ (x : ℝ) in a..a + h, g x ^ 2
  simp only [hm, intervalIntegral.integral_same, hp, hs] at this ⊢
  --> this : 2 * ((p + s * (a + h - a)) * (m + (p + s * h) * h / 2) - s * (m * h)) - … - (2 * ((p + s * (a - a)) * (m - p * h / 2) - s * 0) - …) ≤ ∫ (x : ℝ) in a..a + h, g x ^ 2
  --> ⊢ 2 * (m + (p + s * h) * h / 2 - m) ^ 2 + 2 * (m - p * h / 2 - m) ^ 2 ≤ h * ∫ (x : ℝ) in a..a + h, g x ^ 2
  linear_combination h * this + (1 / 6) * sq_nonneg (s * h ^ 2)

lemma line_poincare {f g : ℝ → ℝ} (c : Continuous g) (d : ∀ x, HasDerivAt f (g x) x) (a : ℝ) {h : ℝ} (h0 : 0 < h) :
    ∫ x in a..a + h, f x ^ 2 ≤ h⁻¹ * (∫ x in a..a + h, f x) ^ 2 + h ^ 2 / 9 * ∫ x in a..a + h, g x ^ 2 := by
  have cf : Continuous f := continuous_iff_continuousAt.2 fun x => (d x).continuousAt
  obtain ⟨m, hm⟩ : ∃ m, ∫ x in a..a + h, f x = m * h := ⟨_, (div_mul_cancel₀ _ h0.ne').symm⟩
  have u := fun x => (hasDerivAt_id' x).sub_const a
  --> u : ∀ (x : ℝ), HasDerivAt (fun x => x - a) 1 x
  have F := fun x => (cf.integral_hasStrictDerivAt a x).hasDerivAt.fun_sub ((u x).const_mul m)
  --> F : ∀ (x : ℝ), HasDerivAt (fun i => (∫ (x : ℝ) in a..i, f x) - m * (i - a)) (f x - m * 1) x
  have T : ∀ x ∈ Set.Icc a (a + h), HasDerivAt (fun x => Real.tan (3 / h * (x - a) - 3 / 2)) ((1 + Real.tan (3 / h * (x - a) - 3 / 2) ^ 2) * (3 / h)) x := fun x hx => by
    --> x : ℝ;  hx : x ∈ Set.Icc a (a + h)
    --> ⊢ HasDerivAt (fun x => Real.tan (3 / h * (x - a) - 3 / 2)) ((1 + Real.tan (3 / h * (x - a) - 3 / 2) ^ 2) * (3 / h)) x
    have l : 0 ≤ 3 / h * (x - a) := mul_nonneg (by positivity) (sub_nonneg.2 hx.1)
    have r : 3 / h * (x - a) ≤ 3 := by rw [div_mul_eq_mul_div, div_le_iff₀ h0]; /-> ⊢ 3 * (x - a) ≤ 3 * h -/ linarith [hx.2]
    have n := (Real.cos_pos_of_mem_Ioo (x := 3 / h * (x - a) - 3 / 2) (by constructor <;> linarith [Real.pi_gt_three])).ne'
    --> n : Real.cos (3 / h * (x - a) - 3 / 2) ≠ 0
    have := (Real.hasDerivAt_tan n).comp x (((u x).const_mul (3 / h)).sub_const (3 / 2))
    --> this : HasDerivAt (Real.tan ∘ fun x => 3 / h * (x - a) - 3 / 2) (1 / Real.cos (3 / h * (x - a) - 3 / 2) ^ 2 * (3 / h * 1)) x
    refine this.congr_deriv ?_
    --> ⊢ 1 / Real.cos (3 / h * (x - a) - 3 / 2) ^ 2 * (3 / h * 1) = … * (3 / h)
    rw [← Real.inv_one_add_tan_sq n]; /-> ⊢ 1 / …⁻¹ * (3 / h * 1) = (1 + Real.tan (3 / h * (x - a) - 3 / 2) ^ 2) * (3 / h) -/ simp
  have := calibrate (G := fun x => h ^ 2 / 9 * g x ^ 2 - f x ^ 2) (le_add_of_nonneg_right (a := a) h0.le) (by fun_prop)
    (fun x hx => ((((d x).fun_mul (F x)).const_mul (-2)).fun_sub (((T x hx).fun_mul ((F x).fun_mul (F x))).const_mul (3 / h))).fun_sub ((u x).const_mul (m ^ 2)))
    fun x => by
      --> x : ℝ  ⊢ (long)
      generalize Real.tan _ = t
      --> t : ℝ
      --> ⊢ -2 * (g x * ((∫ (x : ℝ) in a..x, f x) - m * (x - a)) + f x * (f x - m * 1)) - 3 / h * ((1 + t ^ 2) * (3 / h) * (((∫ (x : ℝ) in a..x, f x) - m * (x - a)) * ((∫ (x : ℝ) in a..x, f x) - m * (x - a))) + t * ((f x - m * 1) * ((∫ (x : ℝ) in a..x, f x) - m * (x - a)) + ((∫ (x : ℝ) in a..x, f x) - m * (x - a)) * (f x - m * 1))) - m ^ 2 * 1 ≤ h ^ 2 / 9 * g x ^ 2 - f x ^ 2
      generalize (∫ y in a..x, f y) - m * (x - a) = F
      --> F : ℝ
      --> ⊢ -2 * (g x * F + f x * (f x - m * 1)) - 3 / h * ((1 + t ^ 2) * (3 / h) * (F * F) + t * ((f x - m * 1) * F + F * (f x - m * 1))) - m ^ 2 * 1 ≤ h ^ 2 / 9 * g x ^ 2 - f x ^ 2
      refine sub_nonneg.1 (le_of_le_of_eq (add_nonneg (sq_nonneg (h / 3 * g x + 3 / h * F)) (sq_nonneg (f x - m + 3 / h * t * F))) ?_)
      --> ⊢ (h / 3 * g x + 3 / h * F) ^ 2 + (f x - m + 3 / h * t * F) ^ 2 = h ^ 2 / 9 * g x ^ 2 - f x ^ 2 - (… - m ^ 2 * 1)
      field_simp; /-> ⊢ ((h ^ 2 * g x + 3 ^ 2 * F) ^ 2 + 3 ^ 2 * (h * (f x - m) + 3 * F * t) ^ 2) * 9 = 3 ^ 2 * (h ^ 2 * (h ^ 2 * g x ^ 2 - f x ^ 2 * 9) - 9 * (-(h ^ 2 * 2 * (g x * F + f x * (f x - m))) - 3 * F * (3 * F * (1 + t ^ 2) + h * (f x - m) * t * (1 + 1)) - h ^ 2 * m ^ 2)) -/ ring
  rw [intervalIntegral.integral_sub (Continuous.intervalIntegrable (by fun_prop) _ _) (Continuous.intervalIntegrable (by fun_prop) _ _),
    intervalIntegral.integral_const_mul] at this
  simp only [hm, intervalIntegral.integral_same] at this ⊢
  --> this : -2 * (f (a + h) * (m * h - m * (a + h - a))) - 3 / h * (Real.tan (3 / h * (a + h - a) - 3 / 2) * ((m * h - m * (a + h - a)) * (m * h - m * (a + h - a)))) - m ^ 2 * (a + h - a) - (-2 * (f a * (0 - m * (a - a))) - 3 / h * (Real.tan (3 / h * (a - a) - 3 / 2) * ((0 - m * (a - a)) * (0 - m * (a - a)))) - m ^ 2 * (a - a)) ≤ (h ^ 2 / 9 * ∫ (x : ℝ) in a..a + h, g x ^ 2) - ∫ (x : ℝ) in a..a + h, f x ^ 2
  --> ⊢ ∫ (x : ℝ) in a..a + h, f x ^ 2 ≤ h⁻¹ * (m * h) ^ 2 + h ^ 2 / 9 * ∫ (x : ℝ) in a..a + h, g x ^ 2
  rw [show h⁻¹ * (m * h) ^ 2 = m ^ 2 * h by field_simp]
  --> ⊢ ∫ (x : ℝ) in a..a + h, f x ^ 2 ≤ m ^ 2 * h + h ^ 2 / 9 * ∫ (x : ℝ) in a..a + h, g x ^ 2
  linear_combination this

def cell (h a b : ℝ) (f : Pt → ℝ) : ℝ := ∫ x in a..a + h, ∫ y in b..b + h, f (x, y)
lemma slab_cont {f : Pt → ℝ} (c : Continuous f) (a b : ℝ) : Continuous fun x => ∫ y in a..b, f (x, y) :=
  intervalIntegral.continuous_parametric_intervalIntegral_of_continuous' (f := fun x y => f (x, y)) c _ _
lemma slab_swap {f : Pt → ℝ} (c : Continuous f) (a a' : ℝ) {b b' : ℝ} (hb : b ≤ b') :
    ∫ x in a..a', ∫ y in b..b', f (x, y) = ∫ y in b..b', ∫ x in a..a', f (x, y) := by
  wlog ha : a ≤ a'
  --> this : ∀ {f : Pt → ℝ}, Continuous f → ∀ (a a' : ℝ) {b b' : ℝ}, b ≤ b' → a ≤ a' → ∫ (x : ℝ) in a..a', ∫ (y : ℝ) in b..b', f (x, y) = ∫ (y : ℝ) in b..b', ∫ (x : ℝ) in a..a', f (x, y)
  --> ha : ¬a ≤ a'
  · simp only [intervalIntegral.integral_symm a' a, intervalIntegral.integral_neg, this c a' a hb (le_of_not_ge ha)]
  --> ha : a ≤ a'
  simp only [intervalIntegral.integral_of_le ha, intervalIntegral.integral_of_le hb]
  --> ⊢ ∫ (x : ℝ) in Set.Ioc a a', ∫ (y : ℝ) in Set.Ioc b b', f (x, y) ∂volume ∂volume = ∫ (y : ℝ) in Set.Ioc b b', ∫ (x : ℝ) in Set.Ioc a a', f (x, y) ∂volume ∂volume
  apply integral_integral_swap
  --> ⊢ Integrable (Function.uncurry fun x y => f (x, y)) ((volume.restrict (Set.Ioc a a')).prod (volume.restrict (Set.Ioc b b')))
  rw [Measure.prod_restrict]
  --> ⊢ Integrable … ((volume.prod volume).restrict (Set.Ioc a a' ×ˢ Set.Ioc b b'))
  exact (c.continuousOn.integrableOn_compact (isCompact_Icc.prod isCompact_Icc)).mono_set (Set.prod_mono Set.Ioc_subset_Icc_self Set.Ioc_subset_Icc_self)

lemma slab {f g : Pt → ℝ} (cf : Continuous f) (cg : Continuous g) (d : ∀ x y, HasDerivAt (fun x => f (x, y)) (g (x, y)) x) (a b : ℝ) {h : ℝ} (h0 : 0 < h) :
    2 * ((∫ y in b..b + h, f (a + h, y)) / h - cell h a b f / h ^ 2) ^ 2 + 2 * ((∫ y in b..b + h, f (a, y)) / h - cell h a b f / h ^ 2) ^ 2 ≤ cell h a b (g · ^ 2) ∧
    ∫ x in a..a + h, (∫ y in b..b + h, f (x, y)) ^ 2 ≤ h⁻¹ * cell h a b f ^ 2 + h ^ 2 / 9 * (h * cell h a b (g · ^ 2)) := by
  have c := slab_cont cg b (b + h)
  --> c : Continuous fun x => ∫ (y : ℝ) in b..b + h, g (x, y)
  have D : ∀ x, HasDerivAt (fun x => ∫ y in b..b + h, f (x, y)) (∫ y in b..b + h, g (x, y)) x := fun x => by
    --> x : ℝ  ⊢ HasDerivAt (fun x => ∫ (y : ℝ) in b..b + h, f (x, y)) (∫ (y : ℝ) in b..b + h, g (x, y)) x
    refine ((c.integral_hasStrictDerivAt 0 x).hasDerivAt.add_const (∫ y in b..b + h, f (0, y))).congr_of_eventuallyEq (.of_forall fun x => ?_)
    --> ⊢ … x = (fun x => (∫ (x : ℝ) in 0..x, ∫ (y : ℝ) in b..b + h, g (x, y)) + ∫ (y : ℝ) in b..b + h, f (0, y)) x
    have : ∀ y, ∫ t in 0..x, g (t, y) = f (x, y) - f (0, y) := fun y =>
      intervalIntegral.integral_eq_sub_of_hasDerivAt (fun t _ => d t y) (Continuous.intervalIntegrable (by fun_prop) _ _)
    simp only [slab_swap cg 0 x (le_add_of_nonneg_right h0.le), this]
    --> ⊢ ∫ (y : ℝ) in b..b + h, f (x, y) = (∫ (y : ℝ) in b..b + h, f (x, y) - f (0, y)) + ∫ (y : ℝ) in b..b + h, f (0, y)
    rw [intervalIntegral.integral_sub (Continuous.intervalIntegrable (by fun_prop) _ _) (Continuous.intervalIntegrable (by fun_prop) _ _), sub_add_cancel]
  have cs : ∫ x in a..a + h, (∫ y in b..b + h, g (x, y)) ^ 2 ≤ h * cell h a b (g · ^ 2) := by
    rw [cell, ← intervalIntegral.integral_const_mul]
    --> ⊢ … ≤ ∫ (x : ℝ) in a..a + h, h * ∫ (y : ℝ) in b..b + h, g (x, y) ^ 2
    exact intervalIntegral.integral_mono (by linarith) ((c.pow 2).intervalIntegrable _ _) (((slab_cont (cg.pow 2) _ _).const_mul h).intervalIntegrable _ _)
      fun x => line_cs (by fun_prop) b h0
  refine ⟨le_of_mul_le_mul_left (a := h * h) ?_ (by positivity), (line_poincare c D a h0).trans (add_le_add le_rfl (by gcongr))⟩
  --> ⊢ h * h * (… + …) ≤ h * h * cell h a b fun x => g x ^ 2
  rw [mul_assoc h h (cell _ _ _ _)]
  --> ⊢ … ≤ h * (h * cell h a b fun x => g x ^ 2)
  refine le_of_eq_of_le ?_ ((line_edges (m := cell h a b f / h) c D h0 (div_mul_cancel₀ _ h0.ne').symm).trans (mul_le_mul_of_nonneg_left cs h0.le))
  --> ⊢ … = 2 * ((∫ (y : ℝ) in b..b + h, f (a + h, y)) - cell h a b f / h) ^ 2 + 2 * ((∫ (y : ℝ) in b..b + h, f (a, y)) - cell h a b f / h) ^ 2
  field_simp

lemma cell_poincare {f : Pt → ℝ} (cf : Differentiable ℝ f) (cx : Continuous (dx f)) (cy : Continuous (dy f)) (a b : ℝ) {h : ℝ} (h0 : 0 < h) :
    cell h a b (f · ^ 2) ≤ h ^ 2 * (cell h a b f / h ^ 2) ^ 2 + h ^ 2 / 9 * (cell h a b (dx f · ^ 2) + cell h a b (dy f · ^ 2)) := by
  have c := cf.continuous
  --> c : Continuous f
  have i1 := (((slab_cont c b (b + h)).fun_pow 2).const_mul h⁻¹).intervalIntegrable (μ := volume) a (a + h)
  --> i1 : IntervalIntegrable (fun x => h⁻¹ * (∫ (y : ℝ) in b..b + h, f (x, y)) ^ 2) volume a (a + h)
  have i2 := ((slab_cont (cy.fun_pow 2) b (b + h)).const_mul (h ^ 2 / 9)).intervalIntegrable (μ := volume) a (a + h)
  --> i2 : IntervalIntegrable (fun x => h ^ 2 / 9 * ∫ (y : ℝ) in b..b + h, dy f (x, y) ^ 2) volume a (a + h)
  refine (intervalIntegral.integral_mono (by linarith) ((slab_cont (c.fun_pow 2) _ _).intervalIntegrable _ _) (i1.add i2)
    fun x => line_poincare (g := fun y => dy f (x, y)) (by fun_prop) (fun y => has_dy (cf _)) b h0).trans ?_
  --> ⊢ ∫ (u : ℝ) in a..a + h, h⁻¹ * (∫ (y : ℝ) in b..b + h, f (u, y)) ^ 2 + h ^ 2 / 9 * ∫ (y : ℝ) in b..b + h, dy f (u, y) ^ 2 ≤ …
  rw [intervalIntegral.integral_add i1 i2, intervalIntegral.integral_const_mul, intervalIntegral.integral_const_mul]
  --> ⊢ (h⁻¹ * ∫ (x : ℝ) in a..a + h, (∫ (y : ℝ) in b..b + h, f (x, y)) ^ 2) + h ^ 2 / 9 * ∫ (x : ℝ) in a..a + h, ∫ (y : ℝ) in b..b + h, dy f (x, y) ^ 2 ≤ …
  refine (add_le_add (mul_le_mul_of_nonneg_left (slab c cx (fun x y => has_dx (cf _)) a b h0).2 (by positivity)) (le_refl (h ^ 2 / 9 * cell h a b (dy f · ^ 2)))).trans_eq ?_
  --> ⊢ (h⁻¹ * (h⁻¹ * cell h a b f ^ 2 + h ^ 2 / 9 * (h * cell h a b fun x => dx f x ^ 2)) + h ^ 2 / 9 * cell h a b fun x => dy f x ^ 2) = …
  field_simp; /-> ⊢ ((cell h a b f ^ 2 * 9 + h ^ 4 * cell h a b fun x => dx f x ^ 2) + h ^ 4 * cell h a b fun x => dy f x ^ 2) = cell h a b f ^ 2 * 9 + h ^ 4 * … -/ ring

namespace Grid
def h : ℝ := (grid : ℝ)⁻¹
def X (a : ℕ) : ℝ := (a - (gridFlat + grid + 1)) * h
def Y (b : ℕ) : ℝ := (b - (grid + 1)) * h
def box (k : ℕ) : (Pt → ℝ) → ℝ := cell h (X (k / gridY)) (Y (k % gridY))
def In (k : ℕ) : Prop := gridDist k < grid ^ 2
lemma X_succ (a : ℕ) : X (a + 1) = X a + h := by unfold X; push_cast; /-> ⊢ (↑a + 1 - (↑gridFlat + ↑grid + 1)) * h = (↑a - (↑gridFlat + ↑grid + 1)) * h + h -/ ring
lemma Y_succ (a : ℕ) : Y (a + 1) = Y a + h := by unfold Y; push_cast; /-> ⊢ (↑a + 1 - (↑grid + 1)) * h = (↑a - (↑grid + 1)) * h + h -/ ring
lemma ny : gridY = 2 * grid + 2 := rfl
lemma ny_pos : 0 < gridY := by rw [ny]; /-> ⊢ 0 < 2 * grid + 2 -/ omega
lemma split (a : ℕ) {b : ℕ} (hb : b < gridY) : (gridY * a + b) / gridY = a ∧ (gridY * a + b) % gridY = b := by
  simp [Nat.mul_add_div ny_pos, Nat.div_eq_of_lt hb, Nat.mod_eq_of_lt hb]
lemma In.range {k : ℕ} (i : In k) : gridY ≤ k ∧ k < gridN ∧ 0 < k % gridY ∧ k % gridY + 1 < gridY := by
  have a := lt_of_pow_lt_pow_left₀ 2 (Nat.zero_le _) (Nat.lt_of_add_right_lt i)
  --> a : k / gridY - (2 * gridFlat + grid + 1) + (grid - k / gridY) < grid
  have b := lt_of_pow_lt_pow_left₀ 2 (Nat.zero_le _) (Nat.lt_of_add_left_lt i)
  --> b : k % gridY - (grid + 1) + (grid - k % gridY) < grid
  have := ny
  --> this : gridY = 2 * grid + 2
  exact ⟨(Nat.one_le_div_iff ny_pos).1 (by omega), (Nat.div_lt_iff_lt_mul ny_pos).1 (by omega), by omega, by omega⟩
lemma shift {t : ℕ → ℝ} (z : ∀ k, ¬In k → t k = 0) {s : ℕ} (hs : s ≤ gridY) : ∑ k ∈ range gridN, t (k + s) = ∑ k ∈ range gridN, t k := by
  have a := sum_range_add t s gridN
  --> a : ∑ x ∈ range (s + gridN), t x = ∑ x ∈ range s, t x + ∑ x ∈ range gridN, t (s + x)
  rw [add_comm s, sum_range_add, sum_eq_zero (s := range s) fun k _ => z _ fun i => by have := i.range; /-> a : ∑ x ∈ range gridN, t x + ∑ x ∈ range s, t (gridN + x) = ∑ x ∈ range s, t x + ∑ x ∈ range gridN, t (s + x);  k : ℕ;  x✝ : k ∈ range s;  i : In (gridN + k);  this : gridY ≤ gridN + k ∧ gridN + k < gridN ∧ 0 < (gridN + k) % gridY ∧ (gridN + k) % gridY + 1 < gridY  ⊢ False -/ omega,
    sum_eq_zero (s := range s) fun k hk => z _ fun i => by have := i.range; have := mem_range.1 hk; omega] at a
  --> a : ∑ x ∈ range gridN, t x + 0 = 0 + ∑ x ∈ range gridN, t (s + x)
  simpa [add_comm s] using a.symm

lemma outside (g0 : 0 < grid) (fl : hl * grid ≤ gridFlat) {k : ℕ} (o : ¬In k) {x y : ℝ}
    (hx : x ∈ Set.uIcc (X (k / gridY)) (X (k / gridY) + h)) (hy : y ∈ Set.uIcc (Y (k % gridY)) (Y (k % gridY) + h)) : (x, y) ∉ Om hl := by
  have g : (0 : ℝ) < grid := by positivity
  have key : ∀ (F a : ℕ) (x r : ℝ), x ∈ Set.uIcc ((a - (F + grid + 1)) * h) ((a - (F + grid + 1)) * h + h) → 0 ≤ r → |x| * grid - F ≤ r →
      (((a - (2 * F + grid + 1)) + (grid - a) : ℕ) : ℝ) ^ 2 ≤ r ^ 2 := fun F a x r hx r0 hr => by
    --> hx✝ : x✝ ∈ Set.uIcc (X (k / gridY)) (X (k / gridY) + h);  F a : ℕ;  r : ℝ
    --> hx : x ∈ Set.uIcc ((↑a - (↑F + ↑grid + 1)) * h) ((↑a - (↑F + ↑grid + 1)) * h + h);  r0 : 0 ≤ r
    --> hr : |x| * ↑grid - ↑F ≤ r  ⊢ ↑(a - (2 * F + grid + 1) + (grid - a)) ^ 2 ≤ r ^ 2
    rw [Set.uIcc_of_le (by simp [h]), ← add_one_mul, h, Set.mem_Icc, mul_inv_le_iff₀ g, le_mul_inv_iff₀ g] at hx
    --> hx : ↑a - (↑F + ↑grid + 1) ≤ x * ↑grid ∧ x * ↑grid ≤ ↑a - (↑F + ↑grid + 1) + 1
    gcongr
    --> ⊢ ↑(a - (2 * F + grid + 1) + (grid - a)) ≤ r
    rcases le_total a grid with l | l
    --> l : a ≤ grid
    · rw [Nat.sub_eq_zero_of_le (by omega), zero_add, Nat.cast_sub l]; /-> ⊢ ↑grid - ↑a ≤ r -/ nlinarith [neg_abs_le x]
    --> l : grid ≤ a
    rw [Nat.sub_eq_zero_of_le l, add_zero]
    --> ⊢ ↑(a - (2 * F + grid + 1)) ≤ r
    rcases le_total a (2 * F + grid + 1) with l | l
    --> l : a ≤ 2 * F + grid + 1
    · simpa [Nat.sub_eq_zero_of_le l]
    --> l : 2 * F + grid + 1 ≤ a
    · push_cast [Nat.cast_sub l]; /-> ⊢ ↑a - (2 * ↑F + ↑grid + 1) ≤ r -/ nlinarith [le_abs_self x]
  have a := key _ _ x (past hl x * grid) hx (mul_nonneg (past_pos _ _) g.le) (by have : |x| - hl ≤ past hl x := le_max_left _ _; /-> ⊢ |x| * ↑grid - ↑gridFlat ≤ past hl x * ↑grid -/ nlinarith)
  --> a : ↑(k / gridY - (2 * gridFlat + grid + 1) + (grid - k / gridY)) ^ 2 ≤ (past hl x * ↑grid) ^ 2
  have b := key 0 (k % gridY) y (|y| * grid) (by simpa [Y] using hy) (by positivity) (by simp)
  --> b : ↑(k % gridY - (2 * 0 + grid + 1) + (grid - k % gridY)) ^ 2 ≤ (|y| * ↑grid) ^ 2
  intro (m : past hl x ^ 2 + y ^ 2 < 1)
  --> m : past hl x ^ 2 + y ^ 2 < 1  ⊢ False
  apply o
  --> ⊢ In k
  rw [In, gridDist, ← Nat.cast_lt (α := ℝ), Nat.cast_add, Nat.cast_pow, Nat.cast_pow, Nat.cast_pow]
  --> ⊢ ↑(k / gridY - (2 * gridFlat + grid + 1) + (grid - k / gridY)) ^ 2 + ↑(k % gridY - (grid + 1) + (grid - k % gridY)) ^ 2 < ↑grid ^ 2
  rw [Nat.mul_zero, Nat.zero_add, mul_pow, sq_abs] at b
  --> b : ↑(k % gridY - (grid + 1) + (grid - k % gridY)) ^ 2 ≤ y ^ 2 * ↑grid ^ 2
  linarith [mul_lt_mul_of_pos_left m (pow_pos g 2)]

lemma tile (g0 : 0 < grid) (fl : hl * grid ≤ gridFlat) {f : Pt → ℝ} (c : Continuous f) (z : ∀ p ∉ Om hl, f p = 0) :
    ∑ k ∈ range gridN, box k f = ∫ p in Om hl, f p := by
  have g : (0 : ℝ) < grid := by positivity
  have a : ∀ a, ∑ b ∈ range gridY, box (gridY * a + b) f = ∫ x in X a..X (a + 1), ∫ y in Y 0..Y gridY, f (x, y) := fun a => by
    --> a : ℕ
    --> ⊢ ∑ b ∈ range gridY, box (gridY * a + b) f = ∫ (x : ℝ) in X a..X (a + 1), ∫ (y : ℝ) in Y 0..Y gridY, f (x, y)
    have : ∀ x, ∫ y in Y 0..Y gridY, f (x, y) = ∑ b ∈ range gridY, ∫ y in Y b..Y (b + 1), f (x, y) := fun x =>
      (intervalIntegral.sum_integral_adjacent_intervals fun _ _ => Continuous.intervalIntegrable (by fun_prop) _ _).symm
    simp only [this]
    --> ⊢ … = ∫ (x : ℝ) in X a..X (a + 1), ∑ b ∈ range gridY, ∫ (y : ℝ) in Y b..Y (b + 1), f (x, y)
    rw [intervalIntegral.integral_finsetSum fun _ _ => (slab_cont c _ _).intervalIntegrable _ _]
    --> ⊢ … = ∑ i ∈ range gridY, ∫ (x : ℝ) in X a..X (a + 1), ∫ (y : ℝ) in Y i..Y (i + 1), f (x, y)
    exact sum_congr rfl fun b hb => by simp only [box, split a (mem_range.1 hb), X_succ, Y_succ, cell]
  rw [gridN, mul_comm, sum_blocks]
  --> ⊢ ∑ b ∈ range (2 * gridFlat + gridY), ∑ r ∈ range gridY, box (gridY * b + r) f = ∫ (p : Pt) in Om hl, f p
  simp only [a]
  --> ⊢ ∑ x ∈ range (2 * gridFlat + gridY), ∫ (x : ℝ) in X x..X (x + 1), ∫ (y : ℝ) in Y 0..Y gridY, f (x, y) = ∫ (p : Pt) in Om hl, f p
  rw [intervalIntegral.sum_integral_adjacent_intervals fun _ _ => (slab_cont c _ _).intervalIntegrable _ _, setIntegral_eq_integral_of_forall_compl_eq_zero z,
    Measure.volume_eq_prod, integral_prod _ ((Om_int c.continuousOn).integrable_of_forall_notMem_eq_zero z)]
  --> ⊢ ∫ (x : ℝ) in X 0..X (2 * gridFlat + gridY), ∫ (y : ℝ) in Y 0..Y gridY, f (x, y) = ∫ (x : ℝ) (y : ℝ), f (x, y)
  have m : ∀ x y, f (x, y) ≠ 0 → x ∈ Set.Ioc (X 0) (X (2 * gridFlat + gridY)) ∧ y ∈ Set.Ioc (Y 0) (Y gridY) := fun x y n => by
    --> x y : ℝ;  n : f (x, y) ≠ 0
    --> ⊢ x ∈ Set.Ioc (X 0) (X (2 * gridFlat + gridY)) ∧ y ∈ Set.Ioc (Y 0) (Y gridY)
    obtain ⟨a, b⟩ := Cl_box hl (Om_sub hl (not_not.1 (mt (z _) n)))
    --> a : |(x, y).1| ≤ hl + 1;  b : |(x, y).2| ≤ 1
    simp only [abs_le] at a b
    --> a : -(hl + 1) ≤ x ∧ x ≤ hl + 1;  b : -1 ≤ y ∧ y ≤ 1
    simp only [Set.mem_Ioc, X, Y, h, ny, mul_inv_lt_iff₀ g, le_mul_inv_iff₀ g]
    --> ⊢ (↑0 - (↑gridFlat + ↑grid + 1) < x * ↑grid ∧ x * ↑grid ≤ ↑(2 * gridFlat + (2 * grid + 2)) - (↑gridFlat + ↑grid + 1)) ∧ ↑0 - (↑grid + 1) < y * ↑grid ∧ y * ↑grid ≤ ↑(2 * grid + 2) - (↑grid + 1)
    push_cast
    --> ⊢ (0 - (↑gridFlat + ↑grid + 1) < x * ↑grid ∧ x * ↑grid ≤ 2 * ↑gridFlat + (2 * ↑grid + 2) - (↑gridFlat + ↑grid + 1)) ∧ 0 - (↑grid + 1) < y * ↑grid ∧ y * ↑grid ≤ 2 * ↑grid + 2 - (↑grid + 1)
    refine ⟨⟨?_, ?_⟩, ?_, ?_⟩ <;> nlinarith
  have : ∀ x, ∫ y in Y 0..Y gridY, f (x, y) = ∫ y, f (x, y) := fun x => intervalIntegral.integral_eq_integral_of_support_subset fun y n => (m x y n).2
  simp only [this]
  --> ⊢ ∫ (x : ℝ) in X 0..X (2 * gridFlat + gridY), ∫ (y : ℝ), f (x, y) = ∫ (x : ℝ) (y : ℝ), f (x, y)
  refine intervalIntegral.integral_eq_integral_of_support_subset fun x n => ?_
  --> x : ℝ;  n : x ∈ Function.support fun x => ∫ (y : ℝ), f (x, y)
  --> ⊢ x ∈ Set.Ioc (X 0) (X (2 * gridFlat + gridY))
  obtain ⟨y, hy⟩ := exists_ne_zero_of_integral_ne_zero n
  --> y : ℝ;  hy : f (x, y) ≠ 0
  exact (m x y hy).1

lemma chain {m l r E : ℕ → ℝ} {s : ℕ} (hs : s ≤ gridY) (c : ∀ k, 2 * (r k - m k) ^ 2 + 2 * (l k - m k) ^ 2 ≤ E k)
    (z : ∀ k, ¬In k → m k = 0 ∧ l k = 0 ∧ r k = 0) (e : ∀ k, In k ∨ In (k + s) → r k = l (k + s)) :
    ∑ k ∈ range gridN, ((gridEdge (k - s) + gridEdge (k + s)) * m k ^ 2 - 2 * m k * m (k + s)) ≤ ∑ k ∈ range gridN, E k := by
  have := shift (t := fun k => 2 * (l k - m k) ^ 2 - gridEdge (k - s) * m k ^ 2) (fun k o => by simp [z k o]) hs
  --> this : ∑ k ∈ range gridN, (2 * (l (k + s) - m (k + s)) ^ 2 - gridEdge (k + s - s) * m (k + s) ^ 2) = ∑ k ∈ range gridN, (2 * (l k - m k) ^ 2 - gridEdge (k - s) * m k ^ 2)
  refine le_of_add_le_add_right (le_of_le_of_eq ?_ (congrArg _ this))
  --> ⊢ … + ∑ k ∈ range gridN, (2 * (l k - m k) ^ 2 - gridEdge (k - s) * m k ^ 2) ≤ ∑ k ∈ range gridN, E k + ∑ k ∈ range gridN, (2 * (l (k + s) - m (k + s)) ^ 2 - gridEdge (k + s - s) * m (k + s) ^ 2)
  rw [← sum_add_distrib, ← sum_add_distrib]
  --> ⊢ ∑ x ∈ range gridN, ((gridEdge (x - s) + gridEdge (x + s)) * m x ^ 2 - 2 * m x * m (x + s) + (2 * (l x - m x) ^ 2 - gridEdge (x - s) * m x ^ 2)) ≤ ∑ x ∈ range gridN, (E x + (2 * (l (x + s) - m (x + s)) ^ 2 - gridEdge (x + s - s) * m (x + s) ^ 2))
  refine sum_le_sum fun k _ => ?_
  --> k : ℕ;  x✝ : k ∈ range gridN
  --> ⊢ (gridEdge (k - s) + gridEdge (k + s)) * m k ^ 2 - 2 * m k * m (k + s) + (2 * (l k - m k) ^ 2 - gridEdge (k - s) * m k ^ 2) ≤ E k + (2 * (l (k + s) - m (k + s)) ^ 2 - gridEdge (k + s - s) * m (k + s) ^ 2)
  have c := c k
  --> c : 2 * (r k - m k) ^ 2 + 2 * (l k - m k) ^ 2 ≤ E k
  have e := e k
  --> e : In k ∨ In (k + s) → r k = l (k + s)
  have w1 : ∀ {k}, In k → gridEdge k = 1 := fun h => if_pos h
  have w2 : ∀ {k}, ¬In k → gridEdge k = 2 := fun h => if_neg h
  rw [Nat.add_sub_cancel]
  --> ⊢ … ≤ E k + (2 * (l (k + s) - m (k + s)) ^ 2 - gridEdge k * m (k + s) ^ 2)
  by_cases a : In k <;> by_cases b : In (k + s)
  --> a : In k;  b : In (k + s)
  · rw [w1 a, w1 b, ← e (.inl a)]; /-> ⊢ (gridEdge (k - s) + 1) * m k ^ 2 - 2 * m k * m (k + s) + … ≤ E k + (2 * (r k - m (k + s)) ^ 2 - 1 * m (k + s) ^ 2) -/ linarith [sq_nonneg (2 * r k - m k - m (k + s))]
  --> a : In k;  b : ¬In (k + s)
  · simp only [w1 a, w2 b, e (.inl a), z _ b] at c ⊢; /-> c : 2 * (0 - m k) ^ 2 + 2 * (l k - m k) ^ 2 ≤ E k  ⊢ (gridEdge (k - s) + 2) * m k ^ 2 - 2 * m k * 0 + … ≤ E k + (2 * (0 - 0) ^ 2 - 1 * 0 ^ 2) -/ linarith
  --> a : ¬In k;  b : In (k + s)
  · simp only [w2 a, w1 b, ← e (.inr b), z _ a] at c ⊢; /-> c : 2 * (0 - 0) ^ 2 + 2 * (0 - 0) ^ 2 ≤ E k  ⊢ (gridEdge (k - s) + 1) * 0 ^ 2 - 2 * 0 * m (k + s) + (2 * (0 - 0) ^ 2 - gridEdge (k - s) * 0 ^ 2) ≤ E k + (2 * (0 - m (k + s)) ^ 2 - 2 * m (k + s) ^ 2) -/ linarith
  --> a : ¬In k;  b : ¬In (k + s)
  · simp only [z _ a, z _ b] at c ⊢; /-> c : 2 * (0 - 0) ^ 2 + 2 * (0 - 0) ^ 2 ≤ E k  ⊢ … * 0 ^ 2 - 2 * 0 * 0 + (2 * (0 - 0) ^ 2 - gridEdge (k - s) * 0 ^ 2) ≤ E k + (2 * (0 - 0) ^ 2 - gridEdge k * 0 ^ 2) -/ linarith

lemma squares {m : ℕ → ℝ} (z : ∀ k, ¬In k → m k = 0) : ∑ k ∈ range gridN, ∑ d ∈ range (gridY + 1), gridSquares k d * (m k * m (k + d)) =
    ∑ k ∈ range gridN, gridSign k * (∑ d ∈ range (gridY + 1), gridFactor k d * m (k + d)) ^ 2 := by
  have sq : ∀ (a : ℕ → ℝ) W, (∑ d ∈ range W, a d) ^ 2 = ∑ d ∈ range W, ∑ s ∈ range (W - d), (if d = 0 then 1 else 2) * (a s * a (s + d)) := fun a W => by
    --> a : ℕ → ℝ;  W : ℕ
    --> ⊢ (∑ d ∈ range W, a d) ^ 2 = ∑ d ∈ range W, ∑ s ∈ range (W - d), (if d = 0 then 1 else 2) * (a s * a (s + d))
    rw [sum_comm' (t' := range W) (s' := fun m => range (W - m)) (by simp only [mem_range]; omega), ← sum_range_diag_flip]
    --> ⊢ (∑ d ∈ range W, a d) ^ 2 = ∑ m ∈ range W, ∑ k ∈ range (m + 1), (if m - k = 0 then 1 else 2) * (a k * a (k + (m - k)))
    induction W with
    --> ⊢ (∑ d ∈ range 0, a d) ^ 2 = ∑ m ∈ range 0, …
    | zero => simp
    | succ W ih =>
      --> ih : (∑ d ∈ range W, a d) ^ 2 = ∑ m ∈ range W, ∑ k ∈ range (m + 1), (if m - k = 0 then 1 else 2) * (a k * a (k + (m - k)))
      --> ⊢ (∑ d ∈ range (W + 1), a d) ^ 2 = ∑ m ∈ range (W + 1), …
      have : ∑ k ∈ range W, (if W - k = 0 then 1 else 2) * (a k * a (k + (W - k))) = 2 * ((∑ k ∈ range W, a k) * a W) := by
        rw [sum_mul, mul_sum]
        --> ⊢ ∑ k ∈ range W, (if W - k = 0 then 1 else 2) * (a k * a (k + (W - k))) = ∑ i ∈ range W, 2 * (a i * a W)
        exact sum_congr rfl fun k hk => by rw [mem_range] at hk; /-> k : ℕ;  hk : k < W  ⊢ (if W - k = 0 then 1 else 2) * (a k * a (k + (W - k))) = 2 * (a k * a W) -/ rw [if_neg (by omega), Nat.add_sub_cancel' hk.le]
      rw [sum_range_succ, sum_range_succ, ← ih, sum_range_succ, this]; simp; /-> ⊢ (∑ x ∈ range W, a x + a W) ^ 2 = (∑ x ∈ range W, a x) ^ 2 + (2 * ((∑ x ∈ range W, a x) * a W) + a W * a W) -/ ring
  simp only [sq, gridSquares, mul_sum, sum_mul]
  --> ⊢ ∑ x ∈ range gridN, ∑ x_1 ∈ range (gridY + 1), ∑ i ∈ range (gridY + 1 - x_1), (if x_1 = 0 then 1 else 2) * (gridSign (x - i) * gridFactor (x - i) i * gridFactor (x - i) (i + x_1)) * (m x * m (x + x_1)) = ∑ x ∈ range gridN, ∑ x_1 ∈ range (gridY + 1), ∑ i ∈ range (gridY + 1 - x_1), gridSign x * ((if x_1 = 0 then 1 else 2) * (gridFactor x i * m (x + i) * (gridFactor x (i + x_1) * m (x + (i + x_1)))))
  rw [sum_comm, sum_comm (s := range gridN)]
  --> ⊢ ∑ y ∈ range (gridY + 1), ∑ x ∈ range gridN, ∑ i ∈ range (gridY + 1 - y), (if y = 0 then 1 else 2) * (… * gridFactor (x - i) (i + y)) * (m x * m (x + y)) = ∑ y ∈ range (gridY + 1), ∑ x ∈ range gridN, ∑ i ∈ range (gridY + 1 - y), gridSign x * ((if y = 0 then 1 else 2) * (gridFactor x i * m (x + i) * (gridFactor x (i + y) * m (x + (i + y)))))
  refine sum_congr rfl fun d _ => ?_
  --> d : ℕ;  x✝ : d ∈ range (gridY + 1)
  --> ⊢ ∑ x ∈ range gridN, ∑ i ∈ range (gridY + 1 - d), (if d = 0 then 1 else 2) * (… * gridFactor (x - i) (i + d)) * (m x * m (x + d)) = ∑ x ∈ range gridN, ∑ i ∈ range (gridY + 1 - d), gridSign x * ((if d = 0 then 1 else 2) * (gridFactor x i * m (x + i) * (gridFactor x (i + d) * m (x + (i + d)))))
  rw [sum_comm, sum_comm (s := range gridN)]
  --> ⊢ ∑ y ∈ range (gridY + 1 - d), ∑ x ∈ range gridN, (if d = 0 then 1 else 2) * (gridSign (x - y) * gridFactor (x - y) y * gridFactor (x - y) (y + d)) * (m x * m (x + d)) = ∑ y ∈ range (gridY + 1 - d), ∑ x ∈ range gridN, gridSign x * ((if d = 0 then 1 else 2) * (gridFactor x y * m (x + y) * (gridFactor x (y + d) * m (x + (y + d)))))
  refine sum_congr rfl fun s hs => ?_
  --> s : ℕ;  hs : s ∈ range (gridY + 1 - d)
  --> ⊢ ∑ x ∈ range gridN, (if d = 0 then 1 else 2) * (gridSign (x - s) * gridFactor (x - s) s * gridFactor (x - s) (s + d)) * (m x * m (x + d)) = ∑ x ∈ range gridN, gridSign x * ((if d = 0 then 1 else 2) * (gridFactor x s * m (x + s) * (gridFactor x (s + d) * m (x + (s + d)))))
  rw [← shift (fun k o => by simp [z k o]) (show s ≤ gridY by have := mem_range.1 hs; /-> this : s < gridY + 1 - d -/ omega)]
  --> ⊢ ∑ k ∈ range gridN, (if d = 0 then 1 else 2) * (gridSign (k + s - s) * gridFactor (k + s - s) s * gridFactor (k + s - s) (s + d)) * (m (k + s) * m (k + s + d)) = …
  exact sum_congr rfl fun k _ => by rw [Nat.add_sub_cancel, add_assoc]; /-> k : ℕ;  x✝ : k ∈ range gridN  ⊢ (if d = 0 then 1 else 2) * (gridSign k * gridFactor k s * gridFactor k (s + d)) * (m (k + s) * m (k + (s + d))) = gridSign k * ((if d = 0 then 1 else 2) * (gridFactor k s * m (k + s) * (gridFactor k (s + d) * m (k + (s + d))))) -/ ring

theorem rough (basic : 0 < grid ∧ hl * grid ≤ gridFlat ∧ 0 ≤ gridSlack ∧ 0 < gridLevel)
    (signs : ∀ k < gridN, 0 ≤ gridSign k ∨ ¬∑ j ∈ range Numerics.total, (if gridNegative j = k then 1 else 0 : ℕ) = 0)
    (fit : ∀ k < gridN, ∀ d < gridY + 1, grid ^ 2 ≤ gridDist k ∨ grid ^ 2 ≤ gridDist (k + d) ∨ |gridForm k d - gridSquares k d| ≤ gridSlack) :
    ∃ ℓ : Fin Numerics.total → Nice hl →ₗ[ℝ] ℝ, ∀ φ ∈ States hl, (∀ j, ℓ j φ = 0) → 0 ≤ (forms hl).Q rho φ φ := by
  obtain ⟨g0, fl, s0, l0⟩ := basic
  --> g0 : 0 < grid;  fl : hl * ↑grid ≤ ↑gridFlat;  s0 : 0 ≤ gridSlack;  l0 : 0 < gridLevel
  have h0 : 0 < h := by unfold h; /-> ⊢ 0 < (↑grid)⁻¹ -/ positivity
  have lin : ∀ k, ∃ ℓ : Nice hl →ₗ[ℝ] ℝ, ∀ φ ∈ States hl, ℓ φ = box k φ := fun k => by
    --> k : ℕ  ⊢ ∃ ℓ, ∀ φ ∈ States hl, ℓ φ = box k ↑φ
    obtain ⟨ℓ, e⟩ := LinearMap.exists_extend (p := States hl) (V' := ℝ) ⟨⟨fun φ => box k φ, fun φ ψ => by
      --> φ ψ : ↥(States hl)  ⊢ box k ↑↑(φ + ψ) = box k ↑↑φ + box k ↑↑ψ
      have a := φ.2.1.continuous
      --> a : Continuous ↑↑φ
      have b := ψ.2.1.continuous
      --> b : Continuous ↑↑ψ
      refine Eq.trans (intervalIntegral.integral_congr fun x _ => ?_) (intervalIntegral.integral_add ((slab_cont a _ _).intervalIntegrable _ _) ((slab_cont b _ _).intervalIntegrable _ _))
      --> x : ℝ;  x✝ : x ∈ Set.uIcc (X (k / gridY)) (X (k / gridY) + h)
      --> ⊢ ∫ (y : ℝ) in Y (k % gridY)..Y (k % gridY) + h, ↑↑(φ + ψ) (x, y) = (∫ (y : ℝ) in Y (k % gridY)..Y (k % gridY) + h, ↑↑φ (x, y)) + ∫ (y : ℝ) in Y (k % gridY)..Y (k % gridY) + h, ↑↑ψ (x, y)
      exact intervalIntegral.integral_add ((a.comp (.prodMk_right x)).intervalIntegrable _ _) ((b.comp (.prodMk_right x)).intervalIntegrable _ _)⟩,
      by simp [box, cell]⟩
    --> ℓ : ↥(Nice hl) →ₗ[ℝ] ℝ
    --> e : ℓ ∘ₗ (States hl).subtype = { toFun := fun φ => box k ↑↑φ, map_add' := ⋯, map_smul' := ⋯ }
    exact ⟨ℓ, fun φ h => LinearMap.congr_fun e ⟨φ, h⟩⟩
  choose ℓ hℓ using lin
  --> ℓ : ℕ → ↥(Nice hl) →ₗ[ℝ] ℝ;  hℓ : ∀ (k : ℕ), ∀ φ ∈ States hl, (ℓ k) φ = box k ↑φ
  refine ⟨fun j => ∑ d ∈ range (gridY + 1), gridFactor (gridNegative j) d • ℓ (gridNegative j + d), fun φ st ker => ?_⟩
  --> φ : ↥(Nice hl);  st : φ ∈ States hl
  --> ker : ∀ (j : Fin total), ((fun j => ∑ d ∈ range (gridY + 1), gridFactor (gridNegative ↑j) d • ℓ (gridNegative ↑j + d)) j) φ = 0
  simp only [LinearMap.sum_apply, LinearMap.smul_apply, smul_eq_mul, hℓ _ φ st] at ker
  --> ker : ∀ (j : Fin total), ∑ x ∈ range (gridY + 1), gridFactor (gridNegative ↑j) x * box (gridNegative ↑j + x) ↑φ = 0
  obtain ⟨f, nice⟩ := φ
  --> f : Pt → ℝ;  nice : f ∈ Nice hl;  st : ⟨f, nice⟩ ∈ States hl
  --> ker : ∀ (j : Fin total), ∑ x ∈ range (gridY + 1), gridFactor (gridNegative ↑j) x * box (gridNegative ↑j + x) ↑⟨f, nice⟩ = 0
  --> ⊢ 0 ≤ (((forms hl).Q rho) ⟨f, nice⟩) ⟨f, nice⟩
  have st : State hl f := st
  have df := st.c1.differentiable one_ne_zero
  --> df : Differentiable ℝ f
  have cf := df.continuous
  --> cf : Continuous f
  have cx : Continuous (dx f) := continuous_iff_continuousAt.2 fun _ => cont_dx st.c1.contDiffAt
  have cy : Continuous (dy f) := continuous_iff_continuousAt.2 fun _ => cont_dy st.c1.contDiffAt
  have zd : ∀ p ∉ Om hl, fderiv ℝ f p = 0 := fun p hp => fderiv_of_notMem_tsupport _ fun k => hp (st.2 k)
  have zi : ∀ {g : ℝ → ℝ} {a b : ℝ}, (∀ x ∈ Set.uIcc a b, g x = 0) → ∫ x in a..b, g x = 0 := fun h => (intervalIntegral.integral_congr h).trans (by simp)
  have zq : ∀ {a b : ℝ}, a = 0 → a / b = 0 := fun h => by simp [h]
  have out := fun {k} (o : ¬In k) {x y} hx hy => st.zero (outside (x := x) (y := y) g0 fl o hx hy)
  --> out : ∀ {k : ℕ}, ¬In k → ∀ {x y : ℝ}, x ∈ Set.uIcc (X (k / gridY)) (X (k / gridY) + h) → y ∈ Set.uIcc (Y (k % gridY)) (Y (k % gridY) + h) → f (x, y) = 0
  let m : ℕ → ℝ := fun k => box k f / h ^ 2
  have z : ∀ k, ¬In k → m k = 0 := fun k o => zq (zi fun x hx => zi fun y hy => out o hx hy)
  have ex := chain (m := m) (E := fun k => box k (dx f · ^ 2)) le_rfl (fun k => (slab cf cx (fun x y => has_dx (df _)) (X (k / gridY)) (Y (k % gridY)) h0).1)
    (fun k o => ⟨z k o, zq (zi fun y hy => out o Set.left_mem_uIcc hy), zq (zi fun y hy => out o Set.right_mem_uIcc hy)⟩)
    fun k _ => by simp [Nat.add_div_right _ ny_pos, X_succ]
  --> ex : ∑ k ∈ range gridN, ((gridEdge (k - gridY) + gridEdge (k + gridY)) * m k ^ 2 - 2 * m k * m (k + gridY)) ≤ ∑ k ∈ range gridN, box k fun x => dx f x ^ 2
  have ey := chain (s := 1) (m := m) (E := fun k => box k (dy f · ^ 2)) (l := fun k => (∫ x in X (k / gridY)..X (k / gridY) + h, f (x, Y (k % gridY))) / h)
    (r := fun k => (∫ x in X (k / gridY)..X (k / gridY) + h, f (x, Y (k % gridY) + h)) / h) ny_pos (fun k => by
      --> k : ℕ
      --> ⊢ 2 * ((∫ (x : ℝ) in X (k / gridY)..X (k / gridY) + h, f (x, Y (k % gridY) + h)) / h - m k) ^ 2 + 2 * ((∫ (x : ℝ) in X (k / gridY)..X (k / gridY) + h, f (x, Y (k % gridY))) / h - m k) ^ 2 ≤ box k fun x => dy f x ^ 2
      simp only [m, box, cell]
      --> ⊢ 2 * (… - (∫ (x : ℝ) in X (k / gridY)..X (k / gridY) + h, ∫ (y : ℝ) in Y (k % gridY)..Y (k % gridY) + h, f (x, y)) / h ^ 2) ^ 2 + 2 * (… - (∫ (x : ℝ) in X (k / gridY)..X (k / gridY) + h, ∫ (y : ℝ) in Y (k % gridY)..Y (k % gridY) + h, f (x, y)) / h ^ 2) ^ 2 ≤ ∫ (x : ℝ) in X (k / gridY)..X (k / gridY) + h, ∫ (y : ℝ) in Y (k % gridY)..Y (k % gridY) + h, dy f (x, y) ^ 2
      rw [slab_swap cf _ _ (by linarith), slab_swap (cy.fun_pow 2) _ _ (by linarith)]
      --> ⊢ 2 * (… - (∫ (y : ℝ) in Y (k % gridY)..Y (k % gridY) + h, ∫ (x : ℝ) in X (k / gridY)..X (k / gridY) + h, f (x, y)) / h ^ 2) ^ 2 + 2 * (… - (∫ (y : ℝ) in Y (k % gridY)..Y (k % gridY) + h, ∫ (x : ℝ) in X (k / gridY)..X (k / gridY) + h, f (x, y)) / h ^ 2) ^ 2 ≤ ∫ (y : ℝ) in Y (k % gridY)..Y (k % gridY) + h, ∫ (x : ℝ) in X (k / gridY)..X (k / gridY) + h, dy f (x, y) ^ 2
      exact (slab (cf.comp continuous_swap) (cy.comp continuous_swap) (fun x y => has_dy (df _)) _ _ h0).1)
    (fun k o => ⟨z k o, zq (zi fun x hx => out o hx Set.left_mem_uIcc), zq (zi fun x hx => out o hx Set.right_mem_uIcc)⟩) fun k i => by
      --> k : ℕ;  i : In k ∨ In (k + 1)
      --> ⊢ (∫ (x : ℝ) in X (k / gridY)..X (k / gridY) + h, f (x, Y (k % gridY) + h)) / h = (∫ (x : ℝ) in X ((k + 1) / gridY)..X ((k + 1) / gridY) + h, f (x, Y ((k + 1) % gridY))) / h
      have : k % gridY + 1 < gridY := i.elim (fun i => i.range.2.2.2) fun i =>
        lt_of_le_of_ne (Nat.mod_lt _ ny_pos) fun e => i.range.2.2.1.ne' (by rw [← Nat.mod_add_mod, e, Nat.mod_self])
      have := split (k / gridY) this
      --> this : (gridY * (k / gridY) + (k % gridY + 1)) / gridY = k / gridY ∧ (gridY * (k / gridY) + (k % gridY + 1)) % gridY = k % gridY + 1
      rw [← add_assoc, Nat.div_add_mod] at this
      --> this : (k + 1) / gridY = k / gridY ∧ (k + 1) % gridY = k % gridY + 1
      simp only [this, Y_succ]
  --> ey : ∑ k ∈ range gridN, ((gridEdge (k - 1) + gridEdge (k + 1)) * m k ^ 2 - 2 * m k * m (k + 1)) ≤ ∑ k ∈ range gridN, box k fun x => dy f x ^ 2
  have pc : ∑ k ∈ range gridN, box k (f · ^ 2) ≤ ∑ k ∈ range gridN, (h ^ 2 * m k ^ 2 + h ^ 2 / 9 * (box k (dx f · ^ 2) + box k (dy f · ^ 2))) :=
    sum_le_sum fun k _ => cell_poincare df cx cy _ _ h0
  have pos : 0 ≤ ∑ k ∈ range gridN, ∑ d ∈ range (gridY + 1), gridSquares k d * (m k * m (k + d)) := by
    rw [squares z]
    --> ⊢ 0 ≤ ∑ k ∈ range gridN, gridSign k * (∑ d ∈ range (gridY + 1), gridFactor k d * m (k + d)) ^ 2
    refine sum_nonneg fun k hk => (signs k (mem_range.1 hk)).elim (fun _ => by positivity) fun n => ?_
    --> k : ℕ;  hk : k ∈ range gridN;  n : ¬(∑ j ∈ range total, if gridNegative j = k then 1 else 0) = 0
    --> ⊢ 0 ≤ gridSign k * (∑ d ∈ range (gridY + 1), gridFactor k d * m (k + d)) ^ 2
    obtain ⟨j, hj, e⟩ := exists_ne_zero_of_sum_ne_zero n
    --> j : ℕ;  hj : j ∈ range total;  e : (if gridNegative j = k then 1 else 0) ≠ 0
    obtain rfl : gridNegative j = k := by simpa using e
    --> ⊢ 0 ≤ gridSign (gridNegative j) * (∑ d ∈ range (gridY + 1), gridFactor (gridNegative j) d * m (gridNegative j + d)) ^ 2
    simp [m, mul_div_assoc', ← sum_div, ker ⟨j, mem_range.1 hj⟩]
  clear_value m
  have near : ∑ k ∈ range gridN, ∑ d ∈ range (gridY + 1), gridSquares k d * (m k * m (k + d)) ≤
      ∑ k ∈ range gridN, ∑ d ∈ range (gridY + 1), (gridForm k d * (m k * m (k + d)) + gridSlack / 2 * (m k ^ 2 + m (k + d) ^ 2)) := by
    refine sum_le_sum fun k hk => sum_le_sum fun d hd => ?_
    --> k : ℕ;  hk : k ∈ range gridN;  d : ℕ;  hd : d ∈ range (gridY + 1)
    --> ⊢ gridSquares k d * (m k * m (k + d)) ≤ gridForm k d * (m k * m (k + d)) + …
    rcases fit k (mem_range.1 hk) d (mem_range.1 hd) with o | o | o
    --> o : grid ^ 2 ≤ gridDist k
    · simp [z _ o.not_gt]; /-> ⊢ 0 ≤ gridSlack / 2 * m (k + d) ^ 2 -/ positivity
    --> o : grid ^ 2 ≤ gridDist (k + d)
    · simp [z _ o.not_gt]; /-> ⊢ 0 ≤ gridSlack / 2 * m k ^ 2 -/ positivity
    --> o : |gridForm k d - gridSquares k d| ≤ gridSlack
    · obtain ⟨a, b⟩ := abs_le.1 o
      --> a : -gridSlack ≤ gridForm k d - gridSquares k d;  b : gridForm k d - gridSquares k d ≤ gridSlack
      linarith [mul_le_mul_of_nonneg_right a (sq_nonneg (m k + m (k + d))), mul_le_mul_of_nonneg_right b (sq_nonneg (m k - m (k + d)))]
  have e1 : ∑ k ∈ range gridN, ∑ d ∈ range (gridY + 1), m (k + d) ^ 2 = (gridY + 1) * ∑ k ∈ range gridN, m k ^ 2 := by
    rw [sum_comm, sum_congr rfl fun d hd => shift (t := fun k => m k ^ 2) (fun k o => by simp [z k o]) (mem_range_succ_iff.1 hd)]; /-> ⊢ ∑ d ∈ range gridY.succ, ∑ k ∈ range gridN, m k ^ 2 = (↑gridY + 1) * ∑ k ∈ range gridN, m k ^ 2 -/ simp
  have e2 : ∑ k ∈ range gridN, ∑ d ∈ range (gridY + 1), gridForm k d * (m k * m (k + d)) + gridShift * ∑ k ∈ range gridN, m k ^ 2 ≤ _ := le_of_eq_of_le (by
    --> ⊢ ∑ k ∈ range gridN, ∑ d ∈ range (gridY + 1), gridForm k d * (m k * m (k + d)) + gridShift * ∑ k ∈ range gridN, m k ^ 2 = ∑ k ∈ range gridN, ((gridEdge (k - gridY) + gridEdge (k + gridY)) * m k ^ 2 - 2 * m k * m (k + gridY)) + ∑ k ∈ range gridN, ((gridEdge (k - 1) + gridEdge (k + 1)) * m k ^ 2 - 2 * m k * m (k + 1))
    rw [mul_sum, ← sum_add_distrib, ← sum_add_distrib]
    --> ⊢ ∑ x ∈ range gridN, (∑ d ∈ range (gridY + 1), gridForm x d * (m x * m (x + d)) + gridShift * m x ^ 2) = ∑ x ∈ range gridN, ((gridEdge (x - gridY) + gridEdge (x + gridY)) * m x ^ 2 - 2 * m x * m (x + gridY) + ((gridEdge (x - 1) + gridEdge (x + 1)) * m x ^ 2 - 2 * m x * m (x + 1)))
    refine sum_congr rfl fun k _ => ?_
    --> k : ℕ;  x✝ : k ∈ range gridN
    --> ⊢ ∑ d ∈ range (gridY + 1), gridForm k d * (m k * m (k + d)) + gridShift * m k ^ 2 = (gridEdge (k - gridY) + gridEdge (k + gridY)) * m k ^ 2 - 2 * m k * m (k + gridY) + ((gridEdge (k - 1) + gridEdge (k + 1)) * m k ^ 2 - 2 * m k * m (k + 1))
    simp [gridForm, sub_mul _ _ (m k * _), ny_pos]; ring) (add_le_add ex ey)
  --> e2 : ∑ k ∈ range gridN, ∑ d ∈ range (gridY + 1), gridForm k d * (m k * m (k + d)) + gridShift * ∑ k ∈ range gridN, m k ^ 2 ≤ (∑ k ∈ range gridN, box k fun x => dx f x ^ 2) + ∑ k ∈ range gridN, box k fun x => dy f x ^ 2
  simp only [sum_add_distrib, ← mul_sum, e1, sum_const, card_range, nsmul_eq_mul, Nat.cast_succ] at near pc
  --> near : … ≤ ∑ x ∈ range gridN, ∑ x_1 ∈ range (gridY + 1), gridForm x x_1 * (m x * m (x + x_1)) + gridSlack / 2 * ((↑gridY + 1) * ∑ i ∈ range gridN, m i ^ 2 + (↑gridY + 1) * ∑ i ∈ range gridN, m i ^ 2)
  --> pc : … ≤ h ^ 2 * ∑ i ∈ range gridN, m i ^ 2 + h ^ 2 / 9 * ((∑ x ∈ range gridN, box x fun x => dx f x ^ 2) + ∑ x ∈ range gridN, box x fun x => dy f x ^ 2)
  have ea : (forms hl).a ⟨f, nice⟩ ⟨f, nice⟩ = ∑ k ∈ range gridN, box k (dx f · ^ 2) + ∑ k ∈ range gridN, box k (dy f · ^ 2) := by
    rw [tile g0 fl (cx.fun_pow 2) fun p hp => by simp [dx, zd p hp], tile g0 fl (cy.fun_pow 2) fun p hp => by simp [dy, zd p hp],
      ← integral_add (Om_int (by fun_prop)) (Om_int (by fun_prop))]
    --> ⊢ ((forms hl).a ⟨f, nice⟩) ⟨f, nice⟩ = ∫ (a : Pt) in Om hl, dx f a ^ 2 + dy f a ^ 2
    simp [forms_a, pairing, dot3, jet3, sq]
  have eb : (forms hl).b ⟨f, nice⟩ ⟨f, nice⟩ = ∑ k ∈ range gridN, box k (f · ^ 2) := by
    rw [tile g0 fl (cf.fun_pow 2) fun p hp => by simp [st.zero hp]]
    --> ⊢ ((forms hl).b ⟨f, nice⟩) ⟨f, nice⟩ = ∫ (p : Pt) in Om hl, f p ^ 2
    simp [forms_b, pairing, dot3, jet3, sq]
  rw [← ea] at e2 pc
  --> e2 : … ≤ ((forms hl).a ⟨f, nice⟩) ⟨f, nice⟩
  --> pc : … ≤ h ^ 2 * ∑ i ∈ range gridN, m i ^ 2 + h ^ 2 / 9 * ((forms hl).a ⟨f, nice⟩) ⟨f, nice⟩
  have lv : ∑ k ∈ range gridN, m k ^ 2 ≤ (forms hl).a ⟨f, nice⟩ ⟨f, nice⟩ / gridLevel := by rw [le_div_iff₀ l0, gridLevel]; /-> ⊢ (∑ k ∈ range gridN, m k ^ 2) * (gridShift - gridSlack * (↑gridY + 1)) ≤ ((forms hl).a ⟨f, nice⟩) ⟨f, nice⟩ -/ linarith
  rw [Forms.Q_apply, sub_nonneg, eb, rho]
  --> ⊢ (↑grid ^ 2 / (1 / gridLevel + 1 / 9) * ∑ k ∈ range gridN, box k fun x => f x ^ 2) ≤ ((forms hl).a ⟨f, nice⟩) ⟨f, nice⟩
  refine (mul_le_mul_of_nonneg_left (pc.trans (add_le_add (mul_le_mul_of_nonneg_left lv (sq_nonneg h)) le_rfl)) (by positivity)).trans_eq ?_
  --> ⊢ ↑grid ^ 2 / (1 / gridLevel + 1 / 9) * (h ^ 2 * (((forms hl).a ⟨f, nice⟩) ⟨f, nice⟩ / gridLevel) + h ^ 2 / 9 * ((forms hl).a ⟨f, nice⟩) ⟨f, nice⟩) = ((forms hl).a ⟨f, nice⟩) ⟨f, nice⟩
  unfold h; /-> ⊢ ↑grid ^ 2 / (1 / gridLevel + 1 / 9) * ((↑grid)⁻¹ ^ 2 * … + (↑grid)⁻¹ ^ 2 / 9 * ((forms hl).a ⟨f, nice⟩) ⟨f, nice⟩) = ((forms hl).a ⟨f, nice⟩) ⟨f, nice⟩ -/ field_simp

end Grid
end Rough

/-! ## The two bounds -/
noncomputable section Final
open Finset MeasureTheory Numerics

def toPt : Space ≃L[ℝ] Pt := (EuclideanSpace.equiv (Fin 2) ℝ).trans (ContinuousLinearEquiv.finTwoArrow ℝ ℝ)
lemma hl_eq : halfLength = hl := by norm_num [halfLength, hl]
lemma state_iff (f : Pt → ℝ) : IsState stadium (f ∘ toPt) ↔ State hl f := by
  have s : stadium = toPt ⁻¹' Om hl := by rw [← hl_eq]; /-> ⊢ stadium = ⇑toPt ⁻¹' Om halfLength -/ rfl
  have t : tsupport (f ∘ toPt) ⊆ stadium ↔ tsupport f ⊆ Om hl := by
    rw [s, show tsupport (f ∘ toPt) = toPt ⁻¹' tsupport f from tsupport_comp_eq_preimage f toPt.toHomeomorph]
    --> ⊢ ⇑toPt ⁻¹' tsupport f ⊆ ⇑toPt ⁻¹' Om hl ↔ tsupport f ⊆ Om hl
    exact toPt.surjective.preimage_subset_preimage_iff
  rw [IsState, t, toPt.contDiff_comp_iff]
  --> ⊢ ContDiff ℝ (↑⊤) f ∧ HasCompactSupport (f ∘ ⇑toPt) ∧ tsupport f ⊆ Om hl ↔ State hl f
  exact ⟨fun h => ⟨h.1, h.2.2⟩, fun h => ⟨h.1, (compact_of h.2).comp_homeomorph toPt.toHomeomorph, h.2⟩⟩

lemma energy_iff (μ : ℝ) {f : Nice hl} (st : State hl f) {ψ : Space → ℝ} (e : ψ = f.1 ∘ toPt) :
    μ * ∫ x, ψ x ^ 2 ≤ ∫ x, gradSq ψ x ↔ 0 ≤ (forms hl).Q μ f f := by
  have mp : MeasurePreserving toPt := (volume_preserving_finTwoArrow ℝ).comp (PiLp.volume_preserving_ofLp (Fin 2))
  have k : ∀ α β, pairing α β f f = ∫ x, dot3 α β (jet3 f (toPt x)) (jet3 f (toPt x)) := fun α β => by
    --> α β : ℝ  ⊢ pairing α β f f = ∫ (x : Space), dot3 α β (jet3 (↑f) (toPt x)) (jet3 (↑f) (toPt x))
    rw [pairing, setIntegral_eq_integral_of_forall_compl_eq_zero, ← mp.integral_comp toPt.toHomeomorph.measurableEmbedding]
    --> ⊢ ∀ x ∉ Om hl, dot3 α β (jet3 (↑f) x) (jet3 (↑f) x) = 0
    intro p hp
    --> p : Pt;  hp : p ∉ Om hl  ⊢ dot3 α β (jet3 (↑f) p) (jet3 (↑f) p) = 0
    simp [dot3, jet3, dx, dy, st.zero hp, fderiv_of_notMem_tsupport ℝ fun k => hp (st.2 k)]
  have a : toPt (EuclideanSpace.single 0 1) = (1, 0) := by simp [toPt]
  have b : toPt (EuclideanSpace.single 1 1) = (0, 1) := by simp [toPt]
  rw [Forms.Q_apply, sub_nonneg, forms_a, forms_b, k, k, e]
  --> ⊢ μ * ∫ (x : Space), (↑f ∘ ⇑toPt) x ^ 2 ≤ ∫ (x : Space), gradSq (↑f ∘ ⇑toPt) x ↔ μ * ∫ (x : Space), dot3 0 1 (jet3 (↑f) (toPt x)) (jet3 (↑f) (toPt x)) ≤ ∫ (x : Space), dot3 1 0 (jet3 (↑f) (toPt x)) (jet3 (↑f) (toPt x))
  simp [dot3, jet3, gradSq, toPt.comp_right_fderiv, a, b, dx, dy, sq]

lemma claim_iff (μ : ℝ) : Claim μ ↔ ∀ φ : Fin level → Nice hl, (∀ i, φ i ∈ States hl) →
    ∃ c : Fin level → ℝ, c ≠ 0 ∧ 0 ≤ (forms hl).Q μ (∑ i, c i • φ i) (∑ i, c i • φ i) := by
  have key := fun (φ : Fin level → Nice hl) (h : ∀ i, φ i ∈ States hl) (c : Fin level → ℝ) =>
    energy_iff μ (f := ∑ i, c i • φ i) (ψ := fun x => ∑ i, c i * (φ i).1 (toPt x)) ((States hl).sum_mem fun i _ => (States hl).smul_mem _ (h i)) (by ext; /-> φ : Fin level → ↥(Nice hl);  h : ∀ (i : Fin level), φ i ∈ States hl;  c : Fin level → ℝ;  x✝ : Space  ⊢ ∑ i, c i * ↑(φ i) (toPt x✝) = (↑(∑ i, c i • φ i) ∘ ⇑toPt) x✝ -/ simp)
  --> key : ∀ (φ : Fin level → ↥(Nice hl)), (∀ (i : Fin level), φ i ∈ States hl) → ∀ (c : Fin level → ℝ), μ * ∫ (x : Space), (∑ i, c i * ↑(φ i) (toPt x)) ^ 2 ≤ ∫ (x : Space), gradSq (fun x => ∑ i, c i * ↑(φ i) (toPt x)) x ↔ 0 ≤ (((forms hl).Q μ) (∑ i, c i • φ i)) (∑ i, c i • φ i)
  refine ⟨fun H φ h => ?_, fun H φ h => ?_⟩
  --> H : Claim μ;  φ : Fin level → ↥(Nice hl);  h : ∀ (i : Fin level), φ i ∈ States hl
  · obtain ⟨c, n, e⟩ := H (fun i => (φ i).1 ∘ toPt) fun i => (state_iff _).2 (h i)
    --> c : Fin level → ℝ;  n : c ≠ 0
    --> e : have ψ := fun x => ∑ i, c i * (↑(φ i) ∘ ⇑toPt) x; μ * ∫ (x : Space), ψ x ^ 2 ≤ ∫ (x : Space), gradSq ψ x
    exact ⟨c, n, (key φ h c).1 e⟩
  --> H : ∀ (φ : Fin level → ↥(Nice hl)), (∀ (i : Fin level), φ i ∈ States hl) → ∃ c, c ≠ 0 ∧ 0 ≤ (((forms hl).Q μ) (∑ i, c i • φ i)) (∑ i, c i • φ i)
  --> φ : Fin level → Space → ℝ;  h : ∀ (i : Fin level), IsState stadium (φ i)
  --> ⊢ ∃ c, c ≠ 0 ∧ have ψ := fun x => ∑ i, c i * φ i x; μ * ∫ (x : Space), ψ x ^ 2 ≤ ∫ (x : Space), gradSq ψ x
  · obtain ⟨f, rfl⟩ : ∃ f : Fin level → Pt → ℝ, φ = fun i => f i ∘ toPt := ⟨fun i => φ i ∘ toPt.symm, by ext; /-> x✝¹ : Fin level;  x✝ : Space  ⊢ φ x✝¹ x✝ = ((fun i => φ i ∘ ⇑toPt.symm) x✝¹ ∘ ⇑toPt) x✝ -/ simp⟩
    --> ⊢ ∃ c, c ≠ 0 ∧ have ψ := fun x => ∑ i, c i * (fun i => f i ∘ ⇑toPt) i x; …
    have st := fun i => (state_iff _).1 (h i)
    --> st : ∀ (i : Fin level), State hl (f i)
    obtain ⟨c, n, e⟩ := H (fun i => ⟨f i, (st i).nice⟩) st
    --> c : Fin level → ℝ;  n : c ≠ 0;  e : 0 ≤ (((forms hl).Q μ) (∑ i, c i • ⟨f i, ⋯⟩)) (∑ i, c i • ⟨f i, ⋯⟩)
    exact ⟨c, n, (key _ st c).2 e⟩

lemma psd_fin {n : ℕ} {M : ℕ → ℕ → ℝ} (h : psd n M) (x : Fin n → ℝ) : 0 ≤ ∑ i : Fin n, ∑ j : Fin n, x i * M i j * x j := by
  simpa [sum_range] using h fun i => if h : i < n then x ⟨i, h⟩ else 0

theorem bounds (facts : Facts) : Claim Numerics.lower ∧ ¬Claim Numerics.upper := by
  obtain ⟨s1, s2, r1, r2, r3, r4, r5, r6, f1, f2, f3, f4, f5, f6, g1, g2, g3, pl, ne, apart, ⟨wt, t0, t1, g0⟩, pL, pR, -⟩ := facts
  --> s1 : ∀ r < rules, 0 < ruleA r ∧ ruleA r < 1 ∧ ∀ k < ruleHalf r, |ruleX r k| ≤ ruleA r
  --> s2 : ∀ n < redRows, ∀ e < 2, ∀ c < 4, ∀ d < n + 1, red e n c d = 0 ∨ n / 2 ≤ d ∧ d < redEnd e n c
  --> r1 : ∀ i < count_r, 0.5 < kap_r i ∧ parX_r i < 2 ∧ parY_r i < 2 ∧ cols_r i 1 ≤ 1 ∧ rows_r i 0 + 2 ≤ redRows ∧ (∀ s < 2, ∀ n < rows_r i s, mult_r i s n ≤ n + 1 ∧ mult_r i s n ≤ cols_r i s) ∧ ∀ n < rows_r i 1, mult_r i 1 n = 0 ∨ (n + parX_r i + parY_r i) % 2 = 1
  --> r3 : ∀ i < count_r, ∀ e < 2, brk_r i e 0 ≤ 1e-3 ∧ ∀ P < panels_r i e, rule_r i e P < rules ∧ brk_r i e P < brk_r i e (P + 1) ∧ ∀ q < 5, cols_r i (q / 4) ≤ 1 ∨ q = 0 ∧ 1 < pole_r i e P ∧ hh = 1 ∧ (e = 0 ∨ qRad_r i e P < 1) ∨ reach e (qRad_r i e P) < away q e (qMid_r i e P)
  --> r4 : ∀ i < count_r, ∀ e < 2, ∀ P < panels_r i e, ∀ k < nodes_r i e P, patch_r i e P k < patches_r i ∧ pSide_r i (patch_r i e P k) = e ∧ |nodeT_r i e P k - pMid_r i (patch_r i e P k)| ≤ pHalf_r i (patch_r i e P k) ∧ (∀ d < 3, terms_r i e P k d ≤ pTerms_r i (patch_r i e P k) d) ∧ (pFirst_r i (patch_r i e P k) = 0 ∨ hh = 1 ∧ 0 < nodeT_r i e P k ∧ nodeT_r i e P k ≤ 1)
  --> r5 : ∀ i < count_r, 0 < span_r ∧ 0 < scheme_r 3 0 0 ∧ (∀ s < span_r, ∀ r < span_r, ∀ u < 2 * span_r - 1, ∑ e ∈ range (2 * span_r - 1), scheme_r 2 e s * scheme_r 0 e r * scheme_r 1 e u = if u = s + r then scheme_r 3 0 0 else 0) ∧ ∀ s < 2, rows_r i s % span_r = 0 ∧ restRows_r i s ≤ rows_r i s ∧ ∀ n < rows_r i s, n < restRows_r i s ∨ mult_r i s n ≤ spanMult_r i s ((rows_r i s - 1 - n) / span_r)
  --> r6 : ∀ i < count_r, ∀ j < 3, rows_r i 0 + 2 + nearTerms_r i j ≤ block_r * blocks_r i
  --> f1 : ∀ i < count_f, 0.5 < kap_f i ∧ parX_f i < 2 ∧ parY_f i < 2 ∧ cols_f i 1 ≤ 1 ∧ rows_f i 0 + 2 ≤ redRows ∧ (∀ s < 2, ∀ n < rows_f i s, mult_f i s n ≤ n + 1 ∧ mult_f i s n ≤ cols_f i s) ∧ ∀ n < rows_f i 1, mult_f i 1 n = 0 ∨ (n + parX_f i + parY_f i) % 2 = 1
  --> f3 : ∀ i < count_f, ∀ e < 2, brk_f i e 0 ≤ 1e-3 ∧ ∀ P < panels_f i e, rule_f i e P < rules ∧ brk_f i e P < brk_f i e (P + 1) ∧ ∀ q < 5, cols_f i (q / 4) ≤ 1 ∨ q = 0 ∧ 1 < pole_f i e P ∧ hh = 1 ∧ (e = 0 ∨ qRad_f i e P < 1) ∨ reach e (qRad_f i e P) < away q e (qMid_f i e P)
  --> f4 : ∀ i < count_f, ∀ e < 2, ∀ P < panels_f i e, ∀ k < nodes_f i e P, patch_f i e P k < patches_f i ∧ pSide_f i (patch_f i e P k) = e ∧ |nodeT_f i e P k - pMid_f i (patch_f i e P k)| ≤ pHalf_f i (patch_f i e P k) ∧ (∀ d < 3, terms_f i e P k d ≤ pTerms_f i (patch_f i e P k) d) ∧ (pFirst_f i (patch_f i e P k) = 0 ∨ hh = 1 ∧ 0 < nodeT_f i e P k ∧ nodeT_f i e P k ≤ 1)
  --> f5 : ∀ i < count_f, 0 < span_f ∧ 0 < scheme_f 3 0 0 ∧ (∀ s < span_f, ∀ r < span_f, ∀ u < 2 * span_f - 1, ∑ e ∈ range (2 * span_f - 1), scheme_f 2 e s * scheme_f 0 e r * scheme_f 1 e u = if u = s + r then scheme_f 3 0 0 else 0) ∧ ∀ s < 2, rows_f i s % span_f = 0 ∧ restRows_f i s ≤ rows_f i s ∧ ∀ n < rows_f i s, n < restRows_f i s ∨ mult_f i s n ≤ spanMult_f i s ((rows_f i s - 1 - n) / span_f)
  --> f6 : ∀ i < count_f, ∀ j < 3, rows_f i 0 + 2 + nearTerms_f i j ≤ block_f * blocks_f i
  --> g1 : 0 < grid ∧ hl * ↑grid ≤ ↑gridFlat ∧ 0 ≤ gridSlack ∧ 0 < gridLevel
  --> g2 : ∀ k < gridN, 0 ≤ gridSign k ∨ ¬(∑ j ∈ range total, if gridNegative j = k then 1 else 0) = 0
  --> g3 : ∀ k < gridN, ∀ d < gridY + 1, grid ^ 2 ≤ gridDist k ∨ grid ^ 2 ≤ gridDist (k + d) ∨ |gridForm k d - gridSquares k d| ≤ gridSlack
  --> pl : ∀ a < total, place a < if isFine a = 0 then count_r else count_f
  --> ne : ∀ a < total, normErr a < result a 1 ∧ 0 < energyErr a
  --> apart : ∀ a < total, ∀ b < total, a = b ∨ kind a ≠ kind b ∨ energy a ≠ energy b;  wt : wanted ≤ total
  --> t0 : 0 < share;  t1 : share < 1;  g0 : 0 < gap
  --> pL : psd cluster fun a b => lehmann (wanted - 1 + a) (wanted - 1 + b)
  --> pR : psd wanted fun a b => ritz a b
  have sh : Shared := ⟨s1, s2⟩
  have lv : level = wanted := rfl
  have : ∀ a < Numerics.total, ∃ v : Nice hl, (∃ x < 2, ∃ y < 2, kind a = x + 2 * y ∧ Par ((-1) ^ x) ((-1) ^ y) v) ∧
      (forms hl).Mode (States hl) v (energy a) (energyErr a) (Numerics.residual a) := fun a ha => by
    --> a : ℕ;  ha : a < total
    --> ⊢ ∃ v, (∃ x < 2, ∃ y < 2, kind a = x + 2 * y ∧ Par ((-1) ^ x) ((-1) ^ y) ↑v) ∧ (forms hl).Mode (States hl) v (energy a) (energyErr a) (Numerics.residual a)
    have hi := pl a ha
    --> hi : place a < if isFine a = 0 then count_r else count_f
    split_ifs at hi with f
    --> f : isFine a = 0;  hi : place a < count_r
    · have c : Checked_r (place a) := ⟨r1 _ hi, r2 _ hi, r3 _ hi, r4 _ hi, r5 _ hi, r6 _ hi⟩
      obtain ⟨v, p, m⟩ := c.mode sh (result a) (funext fun _ => if_pos f) (eb := normErr a) rfl (ne a ha).1
      --> v : ↥(Nice hl);  p : Par ((-1) ^ parX_r (place a)) ((-1) ^ parY_r (place a)) ↑v
      --> m : (forms hl).Mode (States hl) v (result a 0 - result a 3 / result a 1) ((result a 4 + result a 0 * result a 5 ^ 2 + |result a 3 / result a 1| * normErr a) / (result a 1 - normErr a)) (result a 0 * result a 5 / √(result a 1 - normErr a) + |result a 3 / result a 1|)
      exact ⟨v, ⟨_, c.basic.2.1, _, c.basic.2.2.1, if_pos f, p⟩, m⟩
    --> f : ¬isFine a = 0;  hi : place a < count_f
    · have c : Checked_f (place a) := ⟨f1 _ hi, f2 _ hi, f3 _ hi, f4 _ hi, f5 _ hi, f6 _ hi⟩
      obtain ⟨v, p, m⟩ := c.mode sh (result a) (funext fun _ => if_neg f) (eb := normErr a) rfl (ne a ha).1
      --> v : ↥(Nice hl);  p : Par ((-1) ^ parX_f (place a)) ((-1) ^ parY_f (place a)) ↑v
      --> m : (forms hl).Mode (States hl) v (result a 0 - result a 3 / result a 1) ((result a 4 + result a 0 * result a 5 ^ 2 + |result a 3 / result a 1| * normErr a) / (result a 1 - normErr a)) (result a 0 * result a 5 / √(result a 1 - normErr a) + |result a 3 / result a 1|)
      exact ⟨v, ⟨_, c.basic.2.1, _, c.basic.2.2.1, if_neg f, p⟩, m⟩
  choose! v par mode using this
  --> v : ℕ → ↥(Nice hl)
  --> par : ∀ a < total, ∃ x < 2, ∃ y < 2, kind a = x + 2 * y ∧ Par ((-1) ^ x) ((-1) ^ y) ↑(v a)
  --> mode : ∀ a < total, (forms hl).Mode (States hl) (v a) (energy a) (energyErr a) (Numerics.residual a)
  have off : ∀ a < Numerics.total, ∀ b < Numerics.total, a ≠ b →
      |(forms hl).b (v a) (v b)| ≤ overlap a b ∧ ∀ μ, |(forms hl).Q μ (v a) (v b)| ≤ coupling μ a b := fun a ha b hb n => by
    --> a : ℕ;  ha : a < total;  b : ℕ;  hb : b < total;  n : a ≠ b
    --> ⊢ |((forms hl).b (v a)) (v b)| ≤ overlap a b ∧ ∀ (μ : ℝ), |(((forms hl).Q μ) (v a)) (v b)| ≤ coupling μ a b
    by_cases k : kind a = kind b
    --> k : kind a = kind b
    · have c1 : _ ≤ cross a b := (mode a ha).cross (mode b hb)
      --> c1 : |(((forms hl).Q (energy a)) (v a)) (v b)| ≤ cross a b
      have c2 : _ ≤ cross b a := (mode b hb).cross (mode a ha)
      --> c2 : |(((forms hl).Q (energy b)) (v b)) (v a)| ≤ cross b a
      rw [Forms.Q_symm] at c2
      --> c2 : |(((forms hl).Q (energy b)) (v a)) (v b)| ≤ cross b a
      have o : |(forms hl).b (v a) (v b)| ≤ overlap a b := by
        rw [overlap, if_pos k, le_div_iff₀ (abs_sub_pos.2 (((apart a ha b hb).resolve_left n).neg_resolve_left k)), ← abs_mul, add_comm]
        --> ⊢ |((forms hl).b (v a)) (v b) * (energy a - energy b)| ≤ cross b a + cross a b
        exact le_of_eq_of_le (congrArg _ (by simp only [Forms.Q_apply]; ring)) ((abs_sub _ _).trans (add_le_add c2 c1))
      have q : ∀ μ θ c, |(forms hl).Q θ (v a) (v b)| ≤ c → |(forms hl).Q μ (v a) (v b)| ≤ |θ - μ| * overlap a b + c := fun μ θ c h =>
        le_of_eq_of_le (congrArg _ (by simp only [Forms.Q_apply]; ring)) ((abs_add_le _ _).trans (add_le_add (abs_mul_le_of le_rfl o) h))
      exact ⟨o, fun μ => by rw [coupling, if_pos k]; /-> μ : ℝ  ⊢ |(((forms hl).Q μ) (v a)) (v b)| ≤ min (|energy a - μ| * overlap a b + cross a b) (|energy b - μ| * overlap a b + cross b a) -/ exact le_min (q _ _ _ c1) (q _ _ _ c2)⟩
    --> k : ¬kind a = kind b
    obtain ⟨x, hx, y, hy, e, p⟩ := par a ha
    --> x : ℕ;  hx : x < 2;  y : ℕ;  hy : y < 2;  e : kind a = x + 2 * y
    --> p : Par ((-1) ^ x) ((-1) ^ y) ↑(v a)
    obtain ⟨x', hx', y', hy', e', p'⟩ := par b hb
    --> x' : ℕ;  hx' : x' < 2;  y' : ℕ;  hy' : y' < 2;  e' : kind b = x' + 2 * y'
    --> p' : Par ((-1) ^ x') ((-1) ^ y') ↑(v b)
    have := pairing_par p p' (by rcases show x + x' = 1 ∨ y + y' = 1 by omega with h | h <;> simp [← pow_add, h])
    --> this : ∀ (α β : ℝ), pairing α β (v a) (v b) = 0
    simp [forms_b, forms_Q, this, overlap, coupling, k]
  rw [claim_iff, claim_iff]
  --> ⊢ (∀ (φ : Fin level → ↥(Nice hl)), (∀ (i : Fin level), φ i ∈ States hl) → ∃ c, c ≠ 0 ∧ 0 ≤ (((forms hl).Q lower) (∑ i, c i • φ i)) (∑ i, c i • φ i)) ∧ ¬∀ (φ : Fin level → ↥(Nice hl)), (∀ (i : Fin level), φ i ∈ States hl) → ∃ c, c ≠ 0 ∧ 0 ≤ (((forms hl).Q upper) (∑ i, c i • φ i)) (∑ i, c i • φ i)
  constructor
  --> ⊢ ∀ (φ : Fin level → ↥(Nice hl)), …
  · obtain ⟨ℓ, rough⟩ := Grid.rough g1 g2 g3
    --> ℓ : Fin total → ↥(Nice hl) →ₗ[ℝ] ℝ
    --> rough : ∀ φ ∈ States hl, (∀ (j : Fin total), (ℓ j) φ = 0) → 0 ≤ (((forms hl).Q rho) φ) φ
    have cl : cluster = Numerics.total - (wanted - 1) := rfl
    have w0 : 0 < level := by norm_num
    have lt : ∀ i : Fin cluster, wanted - 1 + i < Numerics.total := fun i => by omega
    refine Forms.lehmann (k := cluster) (g := gap) (by omega) ℓ rough t0 t1 rfl g0 _ _ _ _ (fun i => mode _ (lt i))
      (comparison _ _ (psd_fin pL) (fun i => ?_) fun i j n => ?_)
    --> i : Fin cluster
    --> ⊢ lehmann (wanted - 1 + ↑i) (wanted - 1 + ↑i) < (((forms hl).Q lower) (v (wanted - 1 + ↑i))) (v (wanted - 1 + ↑i)) - (energy (wanted - 1 + ↑i) - lower) * (energy (wanted - 1 + ↑i) - lower) * ((forms hl).b (v (wanted - 1 + ↑i))) (v (wanted - 1 + ↑i)) / gap - if i = i then ↑cluster * Numerics.residual (wanted - 1 + ↑i) ^ 2 / share else 0
    · have m := mode _ (lt i)
      --> m : (forms hl).Mode (States hl) (v (wanted - 1 + ↑i)) (energy (wanted - 1 + ↑i)) (energyErr (wanted - 1 + ↑i)) (Numerics.residual (wanted - 1 + ↑i))
      simp only [Numerics.lehmann, if_true, Forms.Q_apply, m.unit, mul_one, ← sq]
      --> ⊢ energy (wanted - 1 + ↑i) - lower - 2 * energyErr (wanted - 1 + ↑i) - (energy (wanted - 1 + ↑i) - lower) ^ 2 / gap - … < ((forms hl).a (v (wanted - 1 + ↑i))) (v (wanted - 1 + ↑i)) - lower - (energy (wanted - 1 + ↑i) - lower) ^ 2 / gap - ↑cluster * Numerics.residual (wanted - 1 + ↑i) ^ 2 / share
      linarith [(abs_le.1 m.energy).1, (ne _ (lt i)).2]
    --> i j : Fin cluster;  n : i ≠ j
    --> ⊢ |(((forms hl).Q lower) (v (wanted - 1 + ↑i))) (v (wanted - 1 + ↑j)) - (energy (wanted - 1 + ↑i) - lower) * (energy (wanted - 1 + ↑j) - lower) * ((forms hl).b (v (wanted - 1 + ↑i))) (v (wanted - 1 + ↑j)) / gap - if i = j then ↑cluster * Numerics.residual (wanted - 1 + ↑i) ^ 2 / share else 0| ≤ -lehmann (wanted - 1 + ↑i) (wanted - 1 + ↑j)
    · have n' : wanted - 1 + i ≠ wanted - 1 + j := by omega
      obtain ⟨o, c⟩ := off _ (lt i) _ (lt j) n'
      --> o : |((forms hl).b (v (wanted - 1 + ↑i))) (v (wanted - 1 + ↑j))| ≤ overlap (wanted - 1 + ↑i) (wanted - 1 + ↑j)
      --> c : ∀ (μ : ℝ), |(((forms hl).Q μ) (v (wanted - 1 + ↑i))) (v (wanted - 1 + ↑j))| ≤ coupling μ (wanted - 1 + ↑i) (wanted - 1 + ↑j)
      simp only [Numerics.lehmann, n, n', if_false, sub_zero, neg_neg]
      --> ⊢ |…| ≤ coupling lower (wanted - 1 + ↑i) (wanted - 1 + ↑j) + |energy (wanted - 1 + ↑i) - lower| * |energy (wanted - 1 + ↑j) - lower| * overlap (wanted - 1 + ↑i) (wanted - 1 + ↑j) / gap
      refine (abs_sub _ _).trans (add_le_add (c _) ?_)
      --> ⊢ |(energy (wanted - 1 + ↑i) - lower) * (energy (wanted - 1 + ↑j) - lower) * ((forms hl).b (v (wanted - 1 + ↑i))) (v (wanted - 1 + ↑j)) / gap| ≤ |energy (wanted - 1 + ↑i) - lower| * |energy (wanted - 1 + ↑j) - lower| * overlap (wanted - 1 + ↑i) (wanted - 1 + ↑j) / gap
      rw [abs_div, abs_mul, abs_mul, abs_of_pos g0]; /-> ⊢ … * |((forms hl).b (v (wanted - 1 + ↑i))) (v (wanted - 1 + ↑j))| / gap ≤ |energy (wanted - 1 + ↑i) - lower| * |energy (wanted - 1 + ↑j) - lower| * … / gap -/ gcongr
  --> ⊢ ¬∀ (φ : Fin level → ↥(Nice hl)), (∀ (i : Fin level), φ i ∈ States hl) → ∃ c, c ≠ 0 ∧ 0 ≤ (((forms hl).Q upper) (∑ i, c i • φ i)) (∑ i, c i • φ i)
  · intro H
    --> H : ∀ (φ : Fin level → ↥(Nice hl)), (∀ (i : Fin level), φ i ∈ States hl) → ∃ c, c ≠ 0 ∧ 0 ≤ (((forms hl).Q upper) (∑ i, c i • φ i)) (∑ i, c i • φ i)
    --> ⊢ False
    have lt : ∀ i : Fin level, i < Numerics.total := fun i => by omega
    obtain ⟨c, n, e⟩ := H (fun i => v i) fun i => (mode _ (lt i)).mem
    --> c : Fin level → ℝ;  n : c ≠ 0;  e : 0 ≤ (((forms hl).Q upper) (∑ i, c i • v ↑i)) (∑ i, c i • v ↑i)
    have := comparison (n := level) (fun i j => -(forms hl).Q Numerics.upper (v i) (v j)) _ (psd_fin (lv ▸ pR)) (fun i => by
      --> i : Fin level  ⊢ ritz ↑i ↑i < -(((forms hl).Q upper) (v ↑i)) (v ↑i)
      have m := mode _ (lt i)
      --> m : (forms hl).Mode (States hl) (v ↑i) (energy ↑i) (energyErr ↑i) (Numerics.residual ↑i)
      simp only [ritz, if_true, Forms.Q_apply, m.unit]
      --> ⊢ upper - energy ↑i - 2 * energyErr ↑i < -(((forms hl).a (v ↑i)) (v ↑i) - upper * 1)
      linarith [(abs_le.1 m.energy).2, (ne _ (lt i)).2]) (fun i j n => by
      --> i j : Fin level;  n : i ≠ j  ⊢ |(-(((forms hl).Q upper) (v ↑i)) (v ↑j))| ≤ -ritz ↑i ↑j
      have n' := Fin.val_injective.ne n
      --> n' : ↑i ≠ ↑j
      simpa only [ritz, n', if_false, neg_neg, abs_neg] using (off _ (lt i) _ (lt j) n').2 _) c n
    --> this : 0 < ∑ i, ∑ j, c i * -(((forms hl).Q upper) (v ↑i)) (v ↑j) * c j
    simp only [mul_neg, neg_mul, sum_neg_distrib, ← form_sum] at this
    --> this : 0 < -(((forms hl).Q upper) (∑ i, c i • v ↑i)) (∑ i, c i • v ↑i)
    linarith

end Final

theorem main : Facts → Claim (34.535992572283009097408000947297229043294383439282340310159852143084345965060246303279877662881107701750268825701806788370287787199273045300328015652886168952393600632905724162746488080916081841560877013224785695305894700544904267257191268470492045416153651468365602599763197994113188213846979156815733431990229723379241075647154020352383643694404167234682311418016117376682731273792762557085930333961787585825978701144741120544036465072306527775455905557277071110164920369816209068599696348987991913258757790588107059419022430782043215643265054004799172353052890282187602874982627174083085753746959570279720601130672844530210421319414291917787821700490293616380569795935192520086041139058670723260247525460809329334601412506869989204549209568273431777418050450274101034781102516984626812631270662914264625179597132552863292729263370128641431644938148722159867842727555485813366295671388799433218814890529579912838596300912133580035578716186133537814125133758730990491073558125501288117439140146052825023815515590156847615887935472476198058500845650094097075552011532625654391538507313499163840172512164447222010790365528683363558954743365258238259626289620047469354832684949709350518061228224603644339001486259761110281504878506203630094623444034845150406750444155247983719489041102812946303858054708607586273462359431037364815810410115298304637389532934961126800253865783371820416181998657424747434907387661866368592479168375519786860647251291092532375940499493745020069398430231310181578811259656817718855779702559834828309528667815683101088646993389090841053402525548076314113784711220343985615210835135130775993126189662014090478500880040830150500420130876215376851241989528959444503177527571605447761277280914344658988716466679629257285759654682437684426719426684288808678442672898525313981884590567226593201669474133799089842816353422907672523074976254583567873118177359023650377152113101437865297471117559414672354453215626217130747320865054497932869064874499215409567665038929303891902415863800753664121040004938899495591137722702458498657569745765468514258617872280927080786007262252422478487514950196883137936438310466510305669357505110148664903976376504299544921250232793473606418386) ∧ ¬Claim (34.535992572283009097408000947297229043294383439282340310159852143084345965060246303279877662881107701750268825701806788370287787199273045300328015652886168952393600632905724162746488080916081841560877013224785695305894700544904267257191268470492045416153651468365602599763197994113188213846979156815733431990229723379241075647154020352383643694404167234682311418016117376682731273792762557085930333961787585825978701144741120544036465072306527775455905557277071110164920369816209068599696348987991913258757790588107059419022430782043215643265054004799172353052890282187602874982627174083085753746959570279720601130672844530210421319414291917787821700490293616380569795935192520086041139058670723260247525460809329334601412506869989204549209568273431777418050450274101034781102516984626812631270662914264625179597132552863292729263370128641431644938148722159867842727555485813366295671388799433218814890529579912838596300912133580035578716186133537814125133758730990491073558125501288117439140146052825023815515590156847615887935472476198058500845650094097075552011532625654391538507313499163840172512164447222010790365528683363558954743365258238259626289620047469354832684949709350518061228224603644339001486259761110281504878506203630094623444034845150406750444155247983719489041102812946303858054708607586273462359431037364815810410115298304637389532934961126800253865783371820416181998657424747434907387661866368592479168375519786860647251291092532375940499493745020069398430231310181578811259656817718855779702559834828309528667815683101088646993389090841053402525548076314113784711220343985615210835135130775993126189662014090478500880040830150500420130876215376851241989528959444503177527571605447761277280914344658988716466679629257285759654682437684426719426684288808678442672898525313981884590567226593201669474133799089842816353422907672523074976254583567873118177359023650377152113101437865297471117559414672354453215626217130747320865054497932869064874499215409567665038929303891902415863800753664121040004938899495591137722702458498657569745765468514258617872280927080786007262252422478487514950196883137936438310466510305669357505110148664903976376504299544921250232793473606418943) :=
  bounds
```
